# A biexciton in an electron–hole bilayer: bounds proved in Lean

## Problem

I want a rigorous lower bound on the ground-state energy of two electrons in one plane and two holes in a parallel plane, as in a pair of coupled quantum wells. All four particles move, with parabolic bands and Coulomb forces, and like particles have opposite spins. In units in which ħ, the screened elementary charge and the electron's effective mass are 1, the hole's mass is 2 and the planes are 0.3 apart. The known value, from my own variational calculation with explicitly correlated Gaussians, is -1.365278. Two excitons far apart have -1.3507175, so they bind, although their parallel dipoles repel at long range. Such binding competes with the excitons' Bose condensation.

## Result

The exact value is between -1.36527756800 and -1.36527755518. The bounds differ by 9.4e-9 of the size of the lower one. The known value quoted above is only approximate.

## The claim in Lean 4

```lean
import Mathlib

open MeasureTheory

abbrev Plane := EuclideanSpace ℝ (Fin 2)

/-- The hole's mass, in units of the electron's. -/
noncomputable def holeMass : ℝ := 2

/-- The distance between the two planes. -/
noncomputable def separation : ℝ := 0.3

noncomputable def kinetic {N : ℕ} (mass : Fin N → ℝ) (ψ : (Fin N → Plane) → ℝ)
    (x : Fin N → Plane) : ℝ :=
  ∑ i, ∑ k, fderiv ℝ ψ x (Pi.single i (EuclideanSpace.single k 1)) ^ 2 / (2 * mass i)

/-- Every state of `N` moving particles with potential energy `V` has energy at least `E`. -/
def EnergyAtLeast (N : ℕ) (mass : Fin N → ℝ) (V : (Fin N → Plane) → ℝ) (E : ℝ) : Prop :=
  ∀ ψ : (Fin N → Plane) → ℝ, ContDiff ℝ (⊤ : ℕ∞) ψ → HasCompactSupport ψ →
    E * ∫ x, ψ x ^ 2 ≤ ∫ x, (kinetic mass ψ x + V x * ψ x ^ 2)

/-- The attraction of an electron and a hole whose positions within their planes differ by `r`. -/
noncomputable def attraction (r : Plane) : ℝ :=
  1 / Real.sqrt (‖r‖ ^ 2 + separation ^ 2)

/-- Particles 0 and 1 are the electrons, and 2 and 3 are the holes. -/
noncomputable def potential (x : Fin 4 → Plane) : ℝ :=
  1 / ‖x 0 - x 1‖ + 1 / ‖x 2 - x 3‖ - attraction (x 0 - x 2) - attraction (x 0 - x 3)
    - attraction (x 1 - x 2) - attraction (x 1 - x 3)

def Claim (bound : ℝ) : Prop :=
  EnergyAtLeast 4 ![1, 1, holeMass, holeMass] potential bound
```

## Numerical facts

These assertions were checked in ball arithmetic. The proof assumes them, as the proposition `Facts` about exact real numbers, with their definitions in the namespace `Numerics`. A body of `...` stands for an array in the certificate.

```python
bits = 64

# ---- Parameters. README.md explains the argument, and Solution.lean says what each function means. ----
mass = real(2)
sep = real(0.3)
low = real(-1.36527756800)
upp = real(-1.36527755518)
def par(i: Nat) -> Real: ...
def cnt(i: Nat) -> Nat: ...
reg = par(0)      # The repulsion 1/r is lowered to 1/sqrt(r^2 + reg^2).
rho = par(1)      # The level below which only finitely many states are allowed.
bL = par(2)       # Shares of the kinetic energy that are kept in reserve, at all momenta ...
bH = par(3)       # ... and at high momenta,
kU = par(4)       # with this crossover.
bR = par(5)       # A further reserve bR exp(-bW r12^2) of the holes' kinetic energy.
bW = par(6)
kP = par(7)       # The probe exp(-kP r12^2 - kS S^2).
kS = par(8)
kV = 2.000001 * kU
kap = (1 + 1 / mass) / 2
theta = mass / (1 + mass)
assert 0 < mass and 0 < sep and 0 < reg and 0 <= bL and 0 < bH and 0 < kU and 0 < bR and 0 <= bW and bW < 2 * kP and 0 < kS and low < rho and low < 0

# ---- Cells of radii. An interval is (a, b, t): from a to b if t = 1, and from a to infinity if t = 0. ----
def edge(l: Nat) -> Real: ...
nc = cnt(0)
assert edge(0) == 0
def fin(l: Nat) -> Real:
    return real(1) if l < nc else real(0)
def part(a: Real, b: Real, n: Nat, j: Nat) -> Real:
    return a + (b - a) * j / (n + 1)
def soft(d: Real, r: Real) -> Real:
    return 1 / sqrt(r * r + d * d)

# ---- Radial sums of Gaussians. ----
def gN(g: Nat) -> Nat: ...
def gW(g: Nat, k: Nat) -> Real: ...
def gS(g: Nat, k: Nat) -> Real: ...
def gC(g: Nat) -> Real: ...
def gLo(g: Nat, a: Real, b: Real, t: Real) -> Real:
    return sum(gW(g, k) * (t * exp(-abs(gS(g, k)) * b * b) if 0 < gW(g, k) else exp(-abs(gS(g, k)) * a * a)) for k in range(gN(g)))
def gHi(g: Nat, a: Real, b: Real, t: Real) -> Real:
    return sum(gW(g, k) * (exp(-abs(gS(g, k)) * a * a) if 0 < gW(g, k) else t * exp(-abs(gS(g, k)) * b * b)) for k in range(gN(g)))

# ---- One centre: cK p^2 - cZ (sum f) has at most cN levels below cE, by piecewise linear Riccati functions. ----
def cK(f: Nat) -> Real: ...
def cZ(f: Nat) -> Real: ...
def cE(f: Nat) -> Real: ...
def cN(f: Nat) -> Nat: ...
def cM(f: Nat) -> Nat: ...
def cNode(f: Nat, j: Nat) -> Real: ...
def cSub(f: Nat) -> Nat: ...
def rN(f: Nat, h: Nat) -> Nat: ...
def rO(f: Nat, h: Nat) -> Nat: ...
def rR(i: Nat) -> Real: ...
def rA(i: Nat) -> Real: ...
def rB(i: Nat) -> Real: ...
def rJ(i: Nat) -> Nat: ...
nrec = cnt(1)
def ricc(f: Nat, m: Nat, i: Nat, a: Real, b: Real) -> Nat:
    s = (rB(i + 1) - rA(i)) / (rR(i + 1) - rR(i))
    ya = rA(i) + s * (a - rR(i))
    yb = rA(i) + s * (b - rR(i))
    u = cZ(f) * gHi(f, a, b, 1) + cE(f)
    c = cK(f) * m * m
    return 1 if a * s + ya * ya / cK(f) + a * a * u <= c and b * s + yb * yb / cK(f) + b * b * u <= c and (a + b) / 2 * s + ya * yb / cK(f) + a * b * u <= c else 0
assert all(0 < cK(f) and 0 <= cZ(f) and 0 < cM(f) for f in range(nrec))
assert all(rR(rO(f, h)) == 0 and rB(rO(f, h)) == 0 and 0 <= rB(rO(f, h) + rN(f, h)) and cZ(f) * gHi(f, rR(rO(f, h) + rN(f, h)), 0, 0) + cE(f) <= 0
    and all(rR(rO(f, h) + i) < rR(rO(f, h) + i + 1)
        and (rA(rO(f, h) + i) <= rB(rO(f, h) + i) or (h == 1 and i == 0) or (h == 0 and rJ(rO(f, h) + i) < cN(f) and rR(rO(f, h) + i) == cNode(f, rJ(rO(f, h) + i))))
        and all(ricc(f, h * cM(f), rO(f, h) + i, part(rR(rO(f, h) + i), rR(rO(f, h) + i + 1), cSub(f), j), part(rR(rO(f, h) + i), rR(rO(f, h) + i + 1), cSub(f), j + 1)) == 1 for j in range(cSub(f) + 1))
        for i in range(rN(f, h))) for f in range(nrec) for h in range(2))

# ---- One particle, two centres: Temple-Lehmann inequalities with explicit finite-rank terms. h is the parity. ----
def fR(f: Nat) -> Real: ...
def fK(f: Nat) -> Real: ...
def fG(f: Nat) -> Real: ...
def fL(f: Nat) -> Real: ...
def fEps(f: Nat) -> Real: ...
def one(f: Nat, h: Nat) -> Nat: ...
def oN(f: Nat, h: Nat, w: Nat) -> Nat: ...
def oA(f: Nat, h: Nat, w: Nat, a: Nat) -> Real: ...
def oX(f: Nat, h: Nat, w: Nat, a: Nat) -> Real: ...
def oO(f: Nat, h: Nat, w: Nat) -> Nat: ...
def oC(i: Nat, a: Nat) -> Real: ...
def fE(f: Nat) -> Real:
    return cE(f) - 2 * fL(f) - cK(f) * fG(f) * fG(f)
def sign(h: Nat) -> Real:
    return real(1) if h == 0 else -real(1)
# Trial functions (w = 0) and finite-rank functions (w = 1). They have mirror images unless they have one centre.
def eN(f: Nat, h: Nat, w: Nat) -> Nat:
    return oN(f, h, w) + oN(f, h, w) if one(f, h) == 0 else oN(f, h, w)
def eA(f: Nat, h: Nat, w: Nat, a: Nat) -> Real:
    return oA(f, h, w, a) if a < oN(f, h, w) else oA(f, h, w, a - oN(f, h, w))
def eX(f: Nat, h: Nat, w: Nat, a: Nat) -> Real:
    return oX(f, h, w, a) if a < oN(f, h, w) else -oX(f, h, w, a - oN(f, h, w))
def eC(f: Nat, h: Nat, w: Nat, j: Nat, a: Nat) -> Real:
    return oC(oO(f, h, w) + j, a) if a < oN(f, h, w) else sign(h) * oC(oO(f, h, w) + j, a - oN(f, h, w))
def share(f: Nat, h: Nat, s: Nat) -> Real:
    return real(1) if one(f, h) == 0 else cZ(f) if s == 0 else 0
def pair(p: Real, c: Real, a: Real, x: Real, q: Real, d: Real, b: Real, y: Real) -> Real:
    u = 1 / (a + b)
    v = (x - y) * (x - y) * u
    return pi * u * exp(-(a * b * v)) * ((p * u * (1 + b * b * v) + c) * (q * u * (1 + a * a * v) + d) + p * q * u * u * (1 - 2 * (a * b * v)))
def fade(a: Real, x: Real, s: Real, y: Real) -> Real:
    return exp(-(a * s / (a + s) * (x - y) * (x - y)))
def mean(a: Real, x: Real, s: Real, y: Real) -> Real:
    return (a * x + s * y) / (a + s)
def temple(f: Nat, h: Nat, i: Nat, j: Nat) -> Real:
    n = eN(f, h, 0)
    k4 = 4 * (cK(f) + fK(f))
    @table(n, gN(f), 2)
    def vc(a: Nat, k: Nat, s: Nat) -> Real:
        return share(f, h, s) * gW(f, k) * fade(eA(f, h, 0, a), eX(f, h, 0, a), abs(gS(f, k)), sign(s) * fR(f) / 2)
    @table(n, gN(f), 2)
    def vx(a: Nat, k: Nat, s: Nat) -> Real:
        return mean(eA(f, h, 0, a), eX(f, h, 0, a), abs(gS(f, k)), sign(s) * fR(f) / 2)
    def res(q: Real, d: Real, b: Real, y: Real) -> Real:
        return (sum(eC(f, h, 0, i, a) * (pair(k4 * eA(f, h, 0, a) * eA(f, h, 0, a), fE(f) - k4 * eA(f, h, 0, a), eA(f, h, 0, a), eX(f, h, 0, a), q, d, b, y)
            + sum(pair(0, vc(a, k, s), eA(f, h, 0, a) + abs(gS(f, k)), vx(a, k, s), q, d, b, y) for k in range(gN(f)) for s in range(2))) for a in range(n))
            - sum(eC(f, h, 1, i, a) * pair(0, 1, eA(f, h, 1, a), eX(f, h, 1, a), q, d, b, y) for a in range(eN(f, h, 1))))
    rr = (sum(eC(f, h, 0, j, a) * (res(k4 * eA(f, h, 0, a) * eA(f, h, 0, a), fE(f) - k4 * eA(f, h, 0, a), eA(f, h, 0, a), eX(f, h, 0, a))
        + sum(res(0, vc(a, k, s), eA(f, h, 0, a) + abs(gS(f, k)), vx(a, k, s)) for k in range(gN(f)) for s in range(2))) for a in range(n))
        - sum(eC(f, h, 1, j, a) * res(0, 1, eA(f, h, 1, a), eX(f, h, 1, a)) for a in range(eN(f, h, 1))))
    rp = sum(eC(f, h, 0, j, a) * res(0, 1, eA(f, h, 0, a), eX(f, h, 0, a)) for a in range(n))
    kp = sum(eC(f, h, 1, i, a) * eC(f, h, 0, j, b) * pair(0, 1, eA(f, h, 1, a), eX(f, h, 1, a), 0, 1, eA(f, h, 0, b), eX(f, h, 0, b)) for a in range(eN(f, h, 1)) for b in range(n))
    ll = sum(eC(f, h, 0, i, a) * eC(f, h, 0, j, b) * pair(4 * eA(f, h, 0, a) * eA(f, h, 0, a), -4 * eA(f, h, 0, a), eA(f, h, 0, a), eX(f, h, 0, a),
        4 * eA(f, h, 0, b) * eA(f, h, 0, b), -4 * eA(f, h, 0, b), eA(f, h, 0, b), eX(f, h, 0, b)) for a in range(n) for b in range(n))
    return rp + kp - rr / fEps(f) - fK(f) * fK(f) / kU * ll - (real(1) if i == j else real(0))
# Record 0 is the radial problem of the holes, 1 and 2 are for the first and last cells, and the rest are fibres.
def used(f: Nat) -> Nat:
    return 1 if f < 3 else 2
assert all(0 < fEps(f) and 0 <= fK(f) and 0 <= fL(f) and all(0 < oA(f, h, w, a) for w in range(2) for a in range(oN(f, h, w)))
    and psd(cN(f), lambda i, j: temple(f, h, i, j)) for f in range(nrec) for h in range(used(f)))

# The sum of Gaussians is above the attraction, and localising at the two centres costs at most fL each.
def fD(f: Nat) -> Real: ...
def vSub(f: Nat, l: Nat) -> Nat: ...
def sub(l: Nat, n: Nat, j: Nat) -> Real:
    return part(edge(l), edge(l + 1), n, j)
assert all(f == 0 or (cM(f) == 1 and 0 < fD(f) and 0 <= fG(f) and all(0 <= gW(f, k) for k in range(gN(f)))
    and all((min(1, cZ(f) * fG(f) * edge(l + 1)) if l < nc else real(1) if 0 < fG(f) else real(0)) * gHi(f, edge(l), edge(l + 1), fin(l)) <= fL(f)
        and all(soft(fD(f), sub(l, vSub(f, l), j)) <= gC(f) + gLo(f, sub(l, vSub(f, l), j), sub(l, vSub(f, l), j + 1), fin(l)) for j in range(vSub(f, l) + 1))
        for l in range(nc + 1))) for f in range(nrec))

# ---- Two like particles, two centres. ----
def fA(f: Nat) -> Real: ...
def fC(f: Nat, h: Nat) -> Real: ...
def half(f: Nat, h: Nat) -> Real:
    return real(1) if one(f, h) == 0 else 1 / 2
def norm(f: Nat, h: Nat) -> Real:
    n = oN(f, h, 1) + oN(f, h, 1)
    return sum(half(f, h) * eC(f, h, 1, 0, a) * (half(f, h) * eC(f, h, 1, 0, b)) * pair(0, 1, eA(f, h, 1, a), eX(f, h, 1, a), 0, 1, eA(f, h, 1, b), eX(f, h, 1, b)) for a in range(n) for b in range(n))
assert all(f < 3 or (cN(f) == 1 and 2 <= cZ(f) * (1 + sin(fG(f) * fR(f)))
    and all((one(f, h) == 0 or cZ(f) == 2) and 0 < norm(f, h) and norm(f, h) <= fA(f) and 0 <= fC(f, h) and 2 * norm(f, h) - fA(f) <= fC(f, h) * norm(f, h) * norm(f, h) for h in range(2)))
    for f in range(nrec))

def four(a: Real, x: Real, b: Real, y: Real, m: Real) -> Real:
    u = 1 / (a * b + m * (a + b))
    return u * exp(-(a * b * m * u * (x - y) * (x - y)))
# The functions c = 0, 1 are products of orbitals, and c = 2, 3 are the probe at the scales l0 and l1. The weight is the sum g.
def gram(f: Nat, g: Nat, l0: Real, l1: Real, c: Nat, d: Nat) -> Real:
    def n(e: Nat) -> Nat:
        return oN(f, e, 1) + oN(f, e, 1) if e < 2 else 1
    def co(e: Nat, a: Nat) -> Real:
        return half(f, e) * eC(f, e, 1, 0, a) if e < 2 else real(1)
    def ex(e: Nat, a: Nat) -> Real:
        return eA(f, e, 1, a) if e < 2 else (l0 if e == 2 else l1) * kS / 2
    def ce(e: Nat, a: Nat) -> Real:
        return eX(f, e, 1, a) if e < 2 else real(0)
    def mu(e: Nat) -> Real:
        return real(0) if e < 2 else (l0 if e == 2 else l1) * (kP - kS / 4)
    @table(n(c), n(d))
    def pc(a: Nat, b: Nat) -> Real:
        return co(c, a) * co(d, b) * fade(ex(c, a), ce(c, a), ex(d, b), ce(d, b))
    @table(n(c), n(d))
    def pa(a: Nat, b: Nat) -> Real:
        return ex(c, a) + ex(d, b)
    @table(n(c), n(d))
    def px(a: Nat, b: Nat) -> Real:
        return mean(ex(c, a), ce(c, a), ex(d, b), ce(d, b))
    def whole(m: Real) -> Real:
        return pi * pi * sum(pc(a, b) * sum(pc(p, q) * four(pa(a, b), px(a, b), pa(p, q), px(p, q), m) for p in range(n(c)) for q in range(n(d))) for a in range(n(c)) for b in range(n(d)))
    return gC(g) * whole(mu(c) + mu(d)) + sum(gW(g, k) * whole(mu(c) + mu(d) + abs(gS(g, k))) for k in range(gN(g)))

# Side s = 0 fixes the holes, and s = 1 the electrons. Their distance is in cell i, whose ends are t = 0, 1.
def zE(i: Nat, l: Nat) -> Real: ...
def liftE(i: Nat) -> Real: ...
def xF(s: Nat, i: Nat) -> Nat: ...
def xN(s: Nat, i: Nat) -> Nat: ...
def xG(s: Nat, i: Nat, t: Nat) -> Nat: ...
def xZ(s: Nat, i: Nat, t: Nat, h: Nat) -> Real: ...
def xEta(s: Nat, i: Nat, t: Nat) -> Real: ...
def xSub(s: Nat, i: Nat, t: Nat, l: Nat) -> Nat: ...
# The probe's weighted norm, and what the radial inequality leaves to be paid for.
probe = pi * pi / ((2 * kP - bW) * (2 * kS))
leak = fEps(0) - cE(0) + gC(0)
@table(2, nc + 1, nc + 1)
def transfer(s: Nat, i: Nat, l: Nat) -> Real:
    return zE(i, l) if s == 0 else (-rho - theta * zE(l, i) - leak * probe * exp(-bW * edge(i) * edge(i))) / (1 - theta)
def lift(s: Nat, i: Nat) -> Real:
    return liftE(i) if s == 0 else real(0)
def kinet(s: Nat, i: Nat) -> Real:
    return kap * (1 - bL - bH - (real(0) if s == 0 else bR * exp(-bW * edge(i) * edge(i))))
def fibre(s: Nat, i: Nat, t: Nat) -> Nat:
    f = xF(s, i + t)
    l0 = edge(i) / fR(f)
    l1 = edge(i + 1) / fR(f)
    @table(2, 2)
    def fixed(c: Nat, d: Nat) -> Real:
        return gram(f, xG(s, i, t), 1, 1, c, d) if c <= d else real(0)
    def scales(j: Nat) -> Nat:
        ga = lift(s, i) * part(l0, l1, xN(s, i), j) ** 4
        @table(4, 4)
        def G(c: Nat, d: Nat) -> Real:
            return (fixed(c, d) if d < 2 else gram(f, xG(s, i, t), part(l0, l1, xN(s, i), j) ** 2, part(l0, l1, xN(s, i), j + 1) ** 2, c, d)) if c <= d else real(0)
        def M(c: Nat, d: Nat) -> Real:
            zc = xZ(s, i, t, c)
            zd = xZ(s, i, t, d)
            return (ga * zc * zd + (1 + xEta(s, i, t)) * (fC(f, c) * fC(f, d) * G(c, d) - ga / 2 * (fC(f, c) * zd * (G(c, 2) + G(c, 3)) + fC(f, d) * zc * (G(d, 2) + G(d, 3)))
                + ga * ga * zc * zd / 4 * (G(2, 2) + 2 * G(2, 3) + G(3, 3))) + (1 + 1 / xEta(s, i, t)) * (ga * ga * zc * zd / 4 * (G(2, 2) - 2 * G(2, 3) + G(3, 3))))
        return 1 if M(0, 0) < fC(f, 0) and M(0, 1) * M(0, 1) <= (fC(f, 0) - M(0, 0)) * (fC(f, 1) - M(1, 1)) else 0
    return 1 if all(scales(j) == 1 for j in range(xN(s, i) + 1)) else 0
def spread(i: Nat) -> Real:
    return (edge(i + 1) - edge(i)) ** 2 / (4 * edge(i) * edge(i + 1))
def room(g: Nat, c: Real, a: Real, b: Real, t: Real) -> Nat:
    d = t * soft(2 * reg, b) + c
    return 1 if 0 < d and 1 <= d * (gC(g) + gLo(g, a, b, t)) else 0
def rooms(g: Nat, c: Real, a: Real, b: Real, t: Real, n: Nat) -> Nat:
    return 1 if all(room(g, c, part(a, b, n, j), part(a, b, n, j + 1), t) == 1 for j in range(n + 1)) else 0
@table(nrec)
def floor(f: Nat) -> Real:
    return 2 * (fE(f) - fEps(f)) - fA(f) - 4 * gC(f) + soft(2 * reg, fR(f))
assert all(i == 0 or (0 < edge(i) and edge(i) < edge(i + 1) and edge(i + 1) <= 2 * edge(i) and all(
    3 <= xF(s, i + t) and xF(s, i + t) < nrec and fR(xF(s, i + t)) == edge(i + t) and 0 < xEta(s, i, t)
    and (1 + spread(i)) * cK(xF(s, i + t)) <= kinet(s, i) and (1 + spread(i)) * fK(xF(s, i + t)) <= kap * bH
    and (1 + spread(i) * (2 + edge(i + 1) / edge(i))) * fD(xF(s, i + t)) ** 2 <= sep ** 2 and fibre(s, i, t) == 1
    and all(rooms(xG(s, i, t), floor(xF(s, i + t)) + transfer(s, i, l), edge(l) / (edge(i + 1) / edge(i + t)), edge(l + 1) / (edge(i) / edge(i + t)), fin(l), xSub(s, i, t, l)) == 1 for l in range(nc + 1))
    for s in range(2) for t in range(2))) for i in range(nc))
# The first and last cells need only the lowest level of one particle.
def lowest(f: Nat) -> Real:
    return (fE(f) - fEps(f) - sum(eC(f, 0, 1, 0, a) * eC(f, 0, 1, 0, b) * pair(0, 1, eA(f, 0, 1, a), eX(f, 0, 1, a), 0, 1, eA(f, 0, 1, b), eX(f, 0, 1, b))
        for a in range(eN(f, 0, 1)) for b in range(eN(f, 0, 1))) - 2 * fL(f) - (cK(f) + 2 * fK(f)) * fG(f) * fG(f) - 2 * gC(f))
assert 3 <= nrec and 0 < nc and 2 <= cZ(1) and 1 <= cZ(2) and pi <= 2 * fG(2) * edge(nc)
assert all(f == 0 or (cN(f) == 1 and one(f, 0) == 1 and fR(f) == 0 and fK(f) <= kap * bH and 2 * (kU + 2 * fK(f) * fG(f) * fG(f)) <= kV and fD(f) <= sep) for f in range(3))
assert all(cK(1) <= kinet(s, 0) and cK(2) <= kinet(s, nc) and all(0 <= 2 * lowest(1) + soft(reg, edge(1)) + fin(l) * soft(reg, edge(l + 1)) + transfer(s, 0, l)
    and 0 <= 2 * lowest(2) + fin(l) * soft(reg, edge(l + 1)) + transfer(s, nc, l) for l in range(nc + 1)) for s in range(2))
assert (fR(0) == 0 and fG(0) == 0 and fL(0) == 0 and fK(0) == 0 and one(0, 0) == 1 and cZ(0) == 2 and 0 <= leak and all(oX(0, 0, w, a) == 0 for w in range(2) for a in range(oN(0, 0, w)))
    and cK(0) * probe <= bR / mass)
assert all(0 <= liftE(i) and all(theta * liftE(i) <= gC(0) + 2 * gLo(0, sub(i, vSub(0, i), j), sub(i, vSub(0, i), j + 1), fin(i)) for j in range(vSub(0, i) + 1)) for i in range(nc + 1))

# ==== Part 2: the residuals of the trial functions. ====
# ---- f(x) is the mean of 1/sqrt(r^2 + d^2) in the density exp(-r^2/x). Bounds (h = 0 below, h = 1 above) on its Taylor coefficients. ----
def dist(y: Nat) -> Real:
    return reg if y == 0 else sep
def grid(i: Nat) -> Real: ...
ngrid = cnt(2)
nmom = cnt(3)
assert all(0 < grid(i) for i in range(ngrid))
def ratio(z: Real, h: Nat, n: Nat, k: Nat) -> Real:
    return real(h) if k == 0 else 1 / (1 + (2 * real(n) + 1) / (2 * z + (2 * real(n) + 2) * ratio(z, h, n + 1, k - 1)))
@table(2, ngrid)
def zz(y: Nat, i: Nat) -> Real:
    return dist(y) * dist(y) / grid(i)
@table(2, ngrid, nmom, 2)
def rat(y: Nat, i: Nat, n: Nat, h: Nat) -> Real:
    return ratio(zz(y, i), h, n, 0 if zz(y, i) < 1 else 200 if zz(y, i) < 10 else 40 if zz(y, i) < 10000 else 6)
@table(2, ngrid, nmom + 1)
def fwd(y: Nat, i: Nat, n: Nat) -> Real:
    return (real(0) if n == 0 else real(0) if 1 <= zz(y, i) else sqrt(pi / grid(i)) * exp(zz(y, i)) * (1 - erf(sqrt(zz(y, i)))) if n == 1
        else fwd(y, i, n - 1) + ((2 * real(n) - 3) * (fwd(y, i, n - 1) - fwd(y, i, n - 2)) - 2 * zz(y, i) * (1 / dist(y) - fwd(y, i, n - 1))) / (2 * real(n) - 2))
@table(2, ngrid, nmom, 2)
def mom(y: Nat, i: Nat, n: Nat, h: Nat) -> Real:
    return fwd(y, i, n + 1) - fwd(y, i, n) if zz(y, i) < 1 else 1 / dist(y) * prod(1 - rat(y, i, j, 1 - h) for j in range(n)) * rat(y, i, n, h)

# ---- Rational functions that equal f within a relative error uE, from uLo to uHi. ----
def uN(r: Nat) -> Nat: ...
def uW(r: Nat, k: Nat) -> Real: ...
def uP(r: Nat, k: Nat) -> Real: ...
def uE(r: Nat) -> Real: ...
def uLo(r: Nat) -> Real: ...
def uY(r: Nat) -> Nat: ...
def uI(r: Nat) -> Nat: ...
def uS(r: Nat) -> Nat: ...
def uC(r: Nat) -> Nat: ...
def uT(r: Nat) -> Nat: ...
nrule = cnt(4)
def stop(r: Nat, j: Nat) -> Nat:
    return uI(r) + j * uS(r)
def uHi(r: Nat) -> Real:
    return grid(stop(r, 2 * (uC(r) + 1)))
def value(r: Nat, x: Real) -> Real:
    return sum(uW(r, k) / (x + uP(r, k)) for k in range(uN(r)))
def close(r: Nat, j: Nat) -> Nat:
    i = stop(r, 2 * j + 1)
    d = max(1 - grid(stop(r, 2 * j)) / grid(i), grid(stop(r, 2 * (j + 1))) / grid(i) - 1)
    @table(uN(r))
    def w(k: Nat) -> Real:
        return uW(r, k) / (grid(i) + uP(r, k))
    @table(uN(r))
    def y(k: Nat) -> Real:
        return grid(i) / (grid(i) + uP(r, k))
    @table(uT(r) + 1)
    def m(n: Nat) -> Real:
        return sum(w(k) * y(k) ** n for k in range(uN(r)))
    return 1 if d < 1 and (sum(d ** n * max(mom(uY(r), i, n, 1) - m(n), m(n) - mom(uY(r), i, n, 0)) for n in range(uT(r)))
        + d ** uT(r) / (1 - d) * (mom(uY(r), i, uT(r), 1) + m(uT(r))) <= uE(r) * value(r, grid(stop(r, 2 * (j + 1))))) else 0
# A rule that starts below the grid has twice the error.
@table(2, nrule)
def factor(h: Nat, r: Nat) -> Real:
    e = uE(r) if grid(stop(r, 0)) <= uLo(r) else 2 * uE(r)
    return max(1 - e, 0) if h == 0 else 1 + e
assert all(0 <= uE(r) and stop(r, 2 * (uC(r) + 1)) < ngrid and all(0 <= uW(r, k) and 0 < uP(r, k) for k in range(uN(r))) and all(close(r, j) == 1 for j in range(uC(r) + 1))
    and (grid(stop(r, 0)) <= uLo(r) or (grid(stop(r, 0)) <= uHi(r) and 1 / dist(uY(r)) <= factor(1, r) * value(r, grid(stop(r, 0)))
        and factor(0, r) * value(r, 0) <= max(1 - uE(r), 0) * value(r, grid(stop(r, 0))))) for r in range(nrule))
@table(2, nrule, cnt(5))
def wt(h: Nat, r: Nat, k: Nat) -> Real:
    return factor(h, r) * uW(r, k)

# ---- Search trees for a variance (t = 0), a squared correlation (1) and a weight (2), whose nodes select a rule. ----
def nodes(t: Nat) -> Nat: ...
def kid(t: Nat, n: Nat) -> Nat: ...
def bot(t: Nat, n: Nat) -> Real: ...
def top(t: Nat, n: Nat) -> Real: ...
def pick(y: Nat, w: Nat, a: Nat, g: Nat) -> Nat: ...
def find(t: Nat, x: Real, n: Nat, k: Nat) -> Nat:
    return n if k == 0 else n if kid(t, n) == 0 else find(t, x, kid(t, n) if x < top(t, kid(t, n)) else kid(t, n) + 1, k - 1)
assert all(0 < nodes(t) and bot(t, 0) == 0 and all(0 <= bot(t, n) and (kid(t, n) == 0 or (kid(t, n) + 1 < nodes(t) and bot(t, kid(t, n)) == bot(t, n)
    and bot(t, kid(t, n) + 1) == top(t, kid(t, n)) and top(t, kid(t, n) + 1) == top(t, n))) for n in range(nodes(t))) for t in range(3))
plain = cnt(6)
exact = cnt(7)
assert top(1, 0) == 1 and plain < nodes(1) and 0 <= top(1, plain) and exact < nodes(2) and all(top(1, g) <= 1 for g in range(nodes(1)))
assert all(pick(y, w, a, g) < nrule and uY(pick(y, w, a, g)) == y and uLo(pick(y, w, a, g)) <= bot(0, a) * (1 - top(1, g)) and top(0, a) <= uHi(pick(y, w, a, g))
    for y in range(2) for w in range(nodes(2)) for a in range(nodes(0)) for g in range(nodes(1)))
# An upper bound on c f(x).
def single(y: Nat, n: Nat, x: Real, c: Real) -> Real:
    r = pick(y, exact, n, plain)
    h = 1 if 0 < c else 0
    return c * sum(wt(h, r, k) / (x + uP(r, k)) for k in range(uN(r)))
# A bound on the mean of a product of two potentials, whose arguments have variances a and b and covariance c.
def inner(h: Nat, r: Nat, u: Real, v: Real) -> Real:
    return sum(wt(h, r, l) / (u + v * uP(r, l)) for l in range(uN(r)))
# In the last bin, rounding is too coarse for a search, so a hint is tried instead.
last = cnt(13)
def correlation(x: Real, hint: Nat) -> Nat:
    g = find(1, x, 0, 99)
    return hint if g == last and 0 < hint and hint < nodes(1) and x < top(1, hint) else g
# For equal potentials (apart = 0), dd is a b - c^2 computed without cancellation.
def double(h: Nat, w: Nat, ya: Nat, yb: Nat, na: Nat, nb: Nat, a: Real, b: Real, c: Real, apart: Nat, dd: Real, hint: Nat) -> Real:
    ab = a * b
    d = dd if apart == 0 else ab - c * c
    g = correlation(1 - d / ab, hint)
    ra = pick(ya, w, na, g)
    rb = pick(yb, w, nb, g)
    return sum(wt(h, ra, k) * inner(h, rb, d + uP(ra, k) * b, a + uP(ra, k)) for k in range(uN(ra)))

# ---- The same double sum in integers, which are much faster. One is 2^52. ----
def uNode(r: Nat) -> Nat: ...
def uOff(r: Nat) -> Nat: ...
def uMax(r: Nat) -> Nat: ...
def uFix(i: Nat, c: Nat) -> Nat: ...
def size(y: Nat, n: Nat) -> Real: ...
def limit(y: Nat, g: Nat) -> Nat: ...
def fixTop(g: Nat) -> Nat: ...
def times(x: Nat, y: Nat) -> Nat:
    return x // 67108864 * (y // 67108864) + (x // 67108864 * (y % 67108864) + x % 67108864 * (y // 67108864)) // 67108864
# About w 2^32 sh / d, rounded down (h = 0) or up.
def quot(h: Nat, w: Nat, d: Nat, sh: Nat) -> Nat:
    q = w // (d // 65536 + 1)
    return q * 65536 * sh + (w % (d // 65536 + 1) * 65536 + q * (65536 - d % 65536)) * sh // (d // 65536 + 1 - h) + h
def fixG(e: Nat, xa: Nat) -> Nat:
    return 4503599627370496 - times(e, 4503599627370496 - xa)
def fixU(e: Nat, g: Nat, xb: Nat, c: Nat) -> Nat:
    return times(g, 4503599627370496 - xb) + times(e, c)
def fixRow(h: Nat, i: Nat, ob: Nat, n: Nat, xa: Nat, xb: Nat, c: Nat, m: Nat, sh: Nat) -> Nat:
    g = fixG(uFix(i, 2), xa)
    u = fixU(uFix(i, 2), g, xb, c)
    return times(uFix(i, h) // 1024 + h, sum(quot(h, uFix(ob + l, h), max(g - times(uFix(ob + l, 2), u), m), sh) for l in range(n))) + 2 * h
def guess(x: Nat, n: Nat, k: Nat) -> Nat:
    return n if k == 0 else n if kid(1, n) == 0 else guess(x, kid(1, n) + (0 if x < fixTop(kid(1, n)) else 1), k - 1)
@table(nodes(0))
def over(n: Nat) -> Real:
    return 67108864 / top(0, n)
# double, in units of size size / 2^51. The integers xa, xb and xc are mere guesses at a, b and c^2, whose errors are added.
def quick(h: Nat, w: Nat, ya: Nat, yb: Nat, na: Nat, nb: Nat, a: Real, b: Real, c: Real, apart: Nat, dd: Real, hint: Nat, go: Nat, xa: Nat, xb: Nat, xc: Nat, da: Real, db: Real) -> Real:
    ab = times(xa, xb)
    g0 = guess(min(xc * 1024 // (ab // 4194304 + 1) + 512, 8589934592) * 1048576, 0, 99)
    g = hint if g0 == last and 0 < hint else g0
    ra = pick(ya, w, na, g)
    rb = pick(yb, w, nb, g)
    m = fixG(uMax(ra), xa) - times(uMax(rb), fixU(uMax(ra), fixG(uMax(ra), xa), xb, xc))
    err = abs(c * c * over(na) * over(nb) - xc) + da + db
    def bound(t: Nat) -> Real:
        return t - err * (2 * (t // m + 1)) if h == 0 else t + err * (2 * (t // m + 1))
    def rows(sh: Nat) -> Nat:
        return sum(fixRow(h, uOff(ra) + k, uOff(rb), uN(rb), xa, xb, xc, m, sh) for k in range(uN(ra)))
    return (bound(rows(512) if 4398046511104 <= m else 32 * rows(16))
        if (go % 100 < limit(max(ya, yb), g) and (go < 100 or (4294967296 <= m and (g == last or 268435456 <= times(fixTop(g), ab) - xc))) and (g == last or 262144 <= times(fixTop(g), ab) - xc)) and g < nodes(1) and uNode(ra) == na and uNode(rb) == nb and 1048576 <= m and err < (m // 2 if g == last else min(m // 2, times(fixTop(g), ab) - xc))
        else double(h, w, ya, yb, na, nb, a, b, c, apart, dd, hint) * 2251799813685248 / (size(ya, na) * size(yb, nb)))

# The guesses come from floating-point numbers packed into integers: a sign, 9 bits of exponent and 54 of mantissa. Nothing is proved about them.
def power2(k: Nat) -> Nat: ...
def zeros(k: Nat) -> Nat: ...
def flNeg(x: Nat) -> Nat:
    return x + 9223372036854775808 if x < 9223372036854775808 else x - 9223372036854775808
def flExp(x: Nat, y: Nat) -> Nat:
    return x // 18014398509481984 % 512 + y // 18014398509481984 % 512
def flMan(x: Nat, y: Nat) -> Nat:
    return x // 134217728 % 134217728 * (y // 134217728 % 134217728) * 64 + (x // 134217728 % 134217728 * (y % 134217728) + x % 134217728 * (y // 134217728 % 134217728) + x % 134217728 * (y % 134217728) // 134217728) // 2097152
def flPack(s: Nat, e: Nat, m: Nat, k: Nat) -> Nat:
    return (0 if k == 0 else s * 9223372036854775808 + (e - zeros(m // 18014398509481984) - 254) * 18014398509481984 + min((m * power2(zeros(m // 18014398509481984)) + 128) // 256, 18014398509481984 - 1) if 18014398509481984 <= m
        else 0 if m == 0 else flPack(s, e - 8, m * 256, k - 1))
def flMul(x: Nat, y: Nat) -> Nat:
    return flPack((x // 9223372036854775808 + y // 9223372036854775808) % 2, flExp(x, y), flMan(x, y), 1)
def flAdd(t: Nat, e: Nat, x: Nat, y: Nat) -> Nat:
    v = flMan(x, y) // power2(min(e - flExp(x, y), 63))
    return t + v - (x // 9223372036854775808 + y // 9223372036854775808) % 2 * 2 * v
def flDot(x0: Nat, y0: Nat, x1: Nat, y1: Nat, x2: Nat, y2: Nat) -> Nat:
    e = max(max(flExp(x0, y0), flExp(x1, y1)), flExp(x2, y2))
    t = flAdd(flAdd(flAdd(4611686018427387904, e, x0, y0), e, x1, y1), e, x2, y2)
    return flPack(1 - t // 4611686018427387904, e, max(t, 4611686018427387904) - min(t, 4611686018427387904), 8)
def flLong(r: Nat, m: Nat, q: Nat, k: Nat) -> Nat:
    return q if k == 0 else flLong(r * 1024 % m, m, q * 1024 + r * 1024 // m, k - 1)
def flInv(x: Nat) -> Nat:
    return flPack(0, 769 - x // 18014398509481984 % 512, flLong(9007199254740992, x % 18014398509481984, 0, 6), 1)
# The size of x y, where one is 2^52.
def flFix(x: Nat, y: Nat) -> Nat:
    return min((flMan(x, y) // power2(min(519 - flExp(x, y), 63)) + 1) // 2, 4503599627370496)

# ---- Trial function j has bN(j) correlated Gaussians, given by their inverse matrices (00, 11, 22, 01, 02, 12). ----
def bN(j: Nat) -> Nat: ...
def bM(j: Nat, a: Nat, k: Nat) -> Real: ...
def bC(j: Nat, a: Nat) -> Real: ...
def bY(j: Nat, l: Nat) -> Real: ...
nfun = cnt(8)
nmax = cnt(9)
sH = sqrt(1 / mass)
sC = sqrt(kap / 2)
@table(6, 3)
def wv(p: Nat, r: Nat) -> Real:
    return ((1 if p == 0 else 0 if p == 1 else 1 / 2 if p < 4 else -1 / 2) if r == 0
        else (0 if p == 0 else sH if p == 1 else -sH / 2 if p % 2 == 0 else sH / 2) if r == 1 else 0 if p < 2 else sC)
def kind(p: Nat) -> Nat:
    return 0 if p < 2 else 1
@table(6)
def charge(p: Nat) -> Real:
    return 1 if p < 2 else -1
# Its residual is the sum over a of (tC H + tE) applied to a Gaussian. The last terms belong to the finite-rank operator.
def tN(j: Nat) -> Nat:
    return bN(j) + oN(0, 0, 1)
def src(j: Nat, a: Nat) -> Nat:
    return min(a - bN(j), oN(0, 0, 1) - 1)
def tM(j: Nat, a: Nat, k: Nat) -> Real:
    return bM(j, a, k) if a < bN(j) else 1 / kP if k == 0 else 1 / (oA(0, 0, 1, src(j, a)) * sH ** 2) if k == 1 else 1 / (kS * sC ** 2) if k == 2 else 0
@table(nfun, nmax)
def tC(j: Nat, a: Nat) -> Real:
    return bC(j, a) if a < bN(j) else 0
@table(nfun, nmax)
def tE(j: Nat, a: Nat) -> Real:
    return -low * bC(j, a) if a < bN(j) else sum(bY(j, l) * oC(oO(0, 0, 1) + l, src(j, a)) for l in range(cN(0))) / oA(0, 0, 1, src(j, a))
def sa(s: Nat) -> Real:
    return 1 if s % 2 == 0 else -1
def sb(s: Nat) -> Real:
    return 1 if s < 2 else -1
@table(nfun, nmax, 4, 6)
def mat(j: Nat, a: Nat, s: Nat, k: Nat) -> Real:
    return (1 if k < 3 else sa(s) * sb(s) if k == 3 else sb(s) if k == 4 else sa(s)) * tM(j, a, k)
@table(nfun, nmax, 4, 6, 3)
def al(j: Nat, a: Nat, s: Nat, p: Nat, r: Nat) -> Real:
    return (mat(j, a, s, 0) * wv(p, 0) + mat(j, a, s, 3) * wv(p, 1) + mat(j, a, s, 4) * wv(p, 2) if r == 0
            else mat(j, a, s, 3) * wv(p, 0) + mat(j, a, s, 1) * wv(p, 1) + mat(j, a, s, 5) * wv(p, 2) if r == 1
            else mat(j, a, s, 4) * wv(p, 0) + mat(j, a, s, 5) * wv(p, 1) + mat(j, a, s, 2) * wv(p, 2))
assert all(0 < tM(j, a, 0) and 0 < tM(j, a, 0) * tM(j, a, 1) - tM(j, a, 3) * tM(j, a, 3)
    and 0 < tM(j, a, 0) * (tM(j, a, 1) * tM(j, a, 2) - tM(j, a, 5) * tM(j, a, 5)) + tM(j, a, 3) * (tM(j, a, 4) * tM(j, a, 5) - tM(j, a, 3) * tM(j, a, 2)) + tM(j, a, 4) * (tM(j, a, 3) * tM(j, a, 5) - tM(j, a, 4) * tM(j, a, 1))
    and all(al(j, a, s, p, 0) * wv(p, 0) + al(j, a, s, p, 1) * wv(p, 1) + al(j, a, s, p, 2) * wv(p, 2) <= top(0, 0) for s in range(4) for p in range(6)) for j in range(nfun) for a in range(tN(j)))

# ---- The inverse of the reserve is below the sum of lC exp(-lT T). ----
def lC(j: Nat, t: Nat) -> Real: ...
def lT(t: Nat) -> Real: ...
def lH(t: Nat, p: Nat, n: Nat) -> Nat: ...
def lX(i: Nat) -> Real: ...
nlev = cnt(10)
nx = cnt(11)
def reserve(x: Real) -> Real:
    return rho - low + bL * x + bH * x * (bH * x) / (bH * x + kV)
assert 0 < nlev and lT(0) == 0 and lX(0) == 0 and all(0 <= lC(j, t) and 0 <= lT(t) for j in range(nfun) for t in range(nlev)) and all(0 <= lX(i) for i in range(nx + 1))
assert all(1 <= lC(j, 0) * reserve(lX(nx)) and all(1 <= sum(lC(j, t) * exp(-lT(t) * lX(i + 1)) for t in range(nlev)) * reserve(lX(i)) for i in range(nx)) for j in range(nfun))

def flM(j: Nat, a: Nat, k: Nat) -> Nat: ...
def flW(p: Nat, r: Nat) -> Nat: ...
def flT(t: Nat) -> Nat: ...
def flRoot(n: Nat) -> Nat: ...
def drift(k: Nat) -> Nat: ...
def fast(w: Nat) -> Nat: ...
flOne = 257 * 18014398509481984 + 9007199254740992
@table(nfun, nmax, 4, 6)
def flMat(j: Nat, a: Nat, s: Nat, k: Nat) -> Nat:
    return flNeg(flM(j, a, k)) if (k == 3 and (s == 1 or s == 2)) or (k == 4 and 2 <= s) or (k == 5 and s % 2 == 1) else flM(j, a, k)
@table(3, 3)
def ix(r: Nat, c: Nat) -> Nat:
    return r if r == c else r + c + 2
@table(nfun, nmax, 4, 6, 3)
def flAl(j: Nat, a: Nat, s: Nat, p: Nat, r: Nat) -> Nat:
    return flDot(flMat(j, a, s, ix(r, 0)), flW(p, 0), flMat(j, a, s, ix(r, 1)), flW(p, 1), flMat(j, a, s, ix(r, 2)), flW(p, 2))

# An upper bound on the product, through exp(-lT T), of term a of a residual and image s of its term b.
def entry(j: Nat, t: Nat, a: Nat, b: Nat, s: Nat) -> Real:
    i = j
    tau = 4 * lT(t)
    @table(6)
    def M(k: Nat) -> Real:
        return mat(i, a, 0, k) + mat(j, b, s, k) + tau if k < 3 else mat(i, a, 0, k) + mat(j, b, s, k)
    @table(6)
    def C(k: Nat) -> Real:
        return (M(1) * M(2) - M(5) * M(5) if k == 0 else M(0) * M(2) - M(4) * M(4) if k == 1 else M(0) * M(1) - M(3) * M(3) if k == 2
            else M(4) * M(5) - M(3) * M(2) if k == 3 else M(3) * M(5) - M(4) * M(1) if k == 4 else M(3) * M(4) - M(0) * M(5))
    S = 1 / (M(0) * C(0) + M(3) * C(3) + M(4) * C(4))
    @table(6)
    def Z(k: Nat) -> Real:
        return C(k) * S
    kin = 4 * (Z(0) + Z(1) + Z(2))
    @table(6, 3)
    def za(p: Nat, r: Nat) -> Real:
        return (Z(0) * al(i, a, 0, p, 0) + Z(3) * al(i, a, 0, p, 1) + Z(4) * al(i, a, 0, p, 2) if r == 0
            else Z(3) * al(i, a, 0, p, 0) + Z(1) * al(i, a, 0, p, 1) + Z(5) * al(i, a, 0, p, 2) if r == 1
            else Z(4) * al(i, a, 0, p, 0) + Z(5) * al(i, a, 0, p, 1) + Z(2) * al(i, a, 0, p, 2))
    @table(6, 3)
    def zb(p: Nat, r: Nat) -> Real:
        return (Z(0) * al(j, b, s, p, 0) + Z(3) * al(j, b, s, p, 1) + Z(4) * al(j, b, s, p, 2) if r == 0
            else Z(3) * al(j, b, s, p, 0) + Z(1) * al(j, b, s, p, 1) + Z(5) * al(j, b, s, p, 2) if r == 1
            else Z(4) * al(j, b, s, p, 0) + Z(5) * al(j, b, s, p, 1) + Z(2) * al(j, b, s, p, 2))
    @table(6)
    def va(p: Nat) -> Real:
        return za(p, 0) * (al(j, b, s, p, 0) + tau * wv(p, 0)) + za(p, 1) * (al(j, b, s, p, 1) + tau * wv(p, 1)) + za(p, 2) * (al(j, b, s, p, 2) + tau * wv(p, 2))
    @table(6)
    def vb(p: Nat) -> Real:
        return zb(p, 0) * (al(i, a, 0, p, 0) + tau * wv(p, 0)) + zb(p, 1) * (al(i, a, 0, p, 1) + tau * wv(p, 1)) + zb(p, 2) * (al(i, a, 0, p, 2) + tau * wv(p, 2))
    @table(6)
    def na(p: Nat) -> Nat:
        return find(0, va(p), 0, 99)
    @table(6)
    def nb(p: Nat) -> Nat:
        return find(0, vb(p), 0, 99)
    cc = tC(j, a) * tC(j, b)
    c4 = 4 * cc
    ha = tC(j, a) * kin + tE(j, a)
    hb = tC(j, b) * kin + tE(j, b)
    ca = tC(j, a) * hb
    cb = tC(j, b) * ha
    w = find(2, abs(cc) * S * lC(j, t), 0, 99)
    h = 1 if 0 < cc else 0
    @table(6)
    def qM(k: Nat) -> Nat:
        return flDot(flMat(j, a, 0, k), flOne, flMat(j, b, s, k), flOne, flT(t) if k < 3 else 0, flOne)
    def minor(k0: Nat, k1: Nat, k2: Nat, k3: Nat) -> Nat:
        return flDot(qM(k0), qM(k1), flNeg(qM(k2)), qM(k3), 0, 0)
    @table(6)
    def qC(k: Nat) -> Nat:
        return minor(1, 2, 5, 5) if k == 0 else minor(0, 2, 4, 4) if k == 1 else minor(0, 1, 3, 3) if k == 2 else minor(4, 5, 3, 2) if k == 3 else minor(3, 5, 4, 1) if k == 4 else minor(3, 4, 0, 5)
    qS = flInv(flDot(qM(0), qC(0), qM(3), qC(3), qM(4), qC(4)))
    def qAl(p: Nat, r: Nat) -> Nat:
        return flAl(j, a, 0, p, r) if p < 6 else flAl(j, b, s, p - 6, r)
    @table(36)
    def qZ(k: Nat) -> Nat:
        return flDot(qC(ix(k % 3, 0)), qAl(k // 3, 0), qC(ix(k % 3, 1)), qAl(k // 3, 1), qC(ix(k % 3, 2)), qAl(k // 3, 2))
    def qRoot(p: Nat) -> Nat:
        return flRoot(na(p) if p < 6 else nb(p - 6))
    @table(12)
    def qR(p: Nat) -> Nat:
        return flMul(qS, qRoot(p))
    def qV(p: Nat) -> Nat:
        v = flDot(flDot(qZ(3 * p + 0), qAl((p + 6) % 12, 0), qZ(3 * p + 1), qAl((p + 6) % 12, 1), qZ(3 * p + 2), qAl((p + 6) % 12, 2)), flOne,
            flDot(qZ(3 * p + 0), flW(p % 6, 0), qZ(3 * p + 1), flW(p % 6, 1), qZ(3 * p + 2), flW(p % 6, 2)), flT(t), 0, 0)
        return flFix(flMul(v, qR(p)), qRoot(p))
    def qCov(p: Nat, q: Nat) -> Nat:
        c = flFix(flMul(flDot(qZ(3 * p + 0), flAl(j, b, s, q, 0), qZ(3 * p + 1), flAl(j, b, s, q, 1), qZ(3 * p + 2), flAl(j, b, s, q, 2)), qR(p)), flRoot(nb(q)))
        return times(c, c)
    # Rounding grows with the condition number of M, whose logarithm this is.
    cond = min(flMul(flMul(qM(0), qM(1)), flMul(qM(2), qS)) // 18014398509481984 % 512 - 257, 63)
    go = min(fast(w) + drift(cond), 99) + (100 if 1174 <= a or 0 < j else 0)
    def hn(p: Nat) -> Nat:
        return lH(t, p, na(p)) if p < 2 else 0
    @table(12)
    def xv(p: Nat) -> Nat:
        return min(qV(p), 4503599627370496)
    @table(6)
    def da(p: Nat) -> Real:
        return 2 * abs(va(p) * over(na(p)) * 67108864 - xv(p)) + 14
    @table(6)
    def db(p: Nat) -> Real:
        return abs(vb(p) * over(nb(p)) * 67108864 - xv(p + 6))
    @table(6)
    def unit(q: Nat) -> Real:
        return charge(q) * size(kind(q), nb(q))
    cu = cc / 2251799813685248
    def mixed(p: Nat, n: Nat, v: Real, z2: Real, c: Real) -> Real:
        q = c4 * z2 / v
        u = q * dist(kind(p)) / v
        return single(kind(p), n, v, charge(p) * (c + q * 0.5 + u * dist(kind(p)))) - charge(p) * u
    return S * (ha * hb + cc * (16 * (Z(0) * Z(0) + Z(1) * Z(1) + Z(2) * Z(2) + 2 * (Z(3) * Z(3) + Z(4) * Z(4) + Z(5) * Z(5))))
        + sum(mixed(p, na(p), va(p), za(p, 0) * za(p, 0) + za(p, 1) * za(p, 1) + za(p, 2) * za(p, 2), ca) for p in range(6))
        + sum(mixed(p, nb(p), vb(p), zb(p, 0) * zb(p, 0) + zb(p, 1) * zb(p, 1) + zb(p, 2) * zb(p, 2), cb) for p in range(6))
        + sum(cu * charge(p) * size(kind(p), na(p)) * sum(unit(q) * quick(h if kind(p) == kind(q) else 1 - h, w, kind(p), kind(q), na(p), nb(q), va(p), vb(q),
            za(p, 0) * al(j, b, s, q, 0) + za(p, 1) * al(j, b, s, q, 1) + za(p, 2) * al(j, b, s, q, 2), (p - q) + (q - p),
            tau * ((za(p, 0) * wv(p, 0) + za(p, 1) * wv(p, 1) + za(p, 2) * wv(p, 2)) * vb(p) + (za(p, 0) * al(j, b, s, p, 0) + za(p, 1) * al(j, b, s, p, 1) + za(p, 2) * al(j, b, s, p, 2)) * (zb(p, 0) * wv(p, 0) + zb(p, 1) * wv(p, 1) + zb(p, 2) * wv(p, 2))) if p == q else 0,
            hn(p) if p == q else 0, go, xv(p), xv(q + 6), qCov(p, q), da(p), db(q)) for q in range(6)) for p in range(6)))

# An upper bound on sg times an element of H - e. If bare is 1, the repulsion is the true one.
def energy(i: Nat, j: Nat, a: Nat, b: Nat, s: Nat, sg: Real, e: Real, bare: Nat) -> Real:
    tau = real(0)
    @table(6)
    def M(k: Nat) -> Real:
        return mat(i, a, 0, k) + mat(j, b, s, k) + tau if k < 3 else mat(i, a, 0, k) + mat(j, b, s, k)
    @table(6)
    def C(k: Nat) -> Real:
        return (M(1) * M(2) - M(5) * M(5) if k == 0 else M(0) * M(2) - M(4) * M(4) if k == 1 else M(0) * M(1) - M(3) * M(3) if k == 2
            else M(4) * M(5) - M(3) * M(2) if k == 3 else M(3) * M(5) - M(4) * M(1) if k == 4 else M(3) * M(4) - M(0) * M(5))
    S = 1 / (M(0) * C(0) + M(3) * C(3) + M(4) * C(4))
    @table(6)
    def Z(k: Nat) -> Real:
        return C(k) * S
    kin = 4 * (Z(0) + Z(1) + Z(2))
    @table(6, 3)
    def za(p: Nat, r: Nat) -> Real:
        return (Z(0) * al(i, a, 0, p, 0) + Z(3) * al(i, a, 0, p, 1) + Z(4) * al(i, a, 0, p, 2) if r == 0
            else Z(3) * al(i, a, 0, p, 0) + Z(1) * al(i, a, 0, p, 1) + Z(5) * al(i, a, 0, p, 2) if r == 1
            else Z(4) * al(i, a, 0, p, 0) + Z(5) * al(i, a, 0, p, 1) + Z(2) * al(i, a, 0, p, 2))
    cc = sg * (tC(i, a) * tC(j, b))
    def mean1(p: Nat, v: Real) -> Real:
        return cc * sqrt(pi / v) if p < 2 * bare else single(kind(p), find(0, v, 0, 99), v, cc * charge(p))
    return S * (cc * (kin - e) + sum(mean1(p, za(p, 0) * al(j, b, s, p, 0) + za(p, 1) * al(j, b, s, p, 1) + za(p, 2) * al(j, b, s, p, 2)) for p in range(6)))

def mid(i: Nat, j: Nat) -> Real: ...
def off(j: Nat) -> Real: ...
def eta(j: Nat) -> Real: ...
rank = cN(0)
best = cnt(12)
def total(j: Nat, sg: Real, e: Real, bare: Nat) -> Real:
    @table(bN(j))
    def row(a: Nat) -> Real:
        return sum((real(1) if b == a else 2) * sum(energy(j, j, a, b, s, sg, e, bare) for s in range(4)) for b in range(a + 1))
    return sum(row(a) for a in range(bN(j)))
def residual(j: Nat) -> Real:
    @table(tN(j))
    def row(a: Nat) -> Real:
        return sum((real(1) if b == a else 2) * sum(0 if lC(j, t) == 0 else lC(j, t) * entry(j, t, a, b, s) for s in range(4) for t in range(nlev)) for b in range(a + 1))
    return sum(row(a) for a in range(tN(j)))
assert best < nfun and show(total(best, 1, upp, 1)) < 0
assert rank <= nfun and all(0 < eta(j) and 0 <= off(j) for j in range(rank)) and sum(eta(j) for j in range(rank)) <= 1 and psd(rank, lambda i, j: mid(i, j))
assert all(mid(i, j) == mid(j, i) and all(sum(energy(j, i, a, b, s, sign(h), low, 0) for a in range(bN(j)) for b in range(bN(i)) for s in range(4)) <= sign(h) * mid(i, j) + off(i) * off(j)
    for h in range(2)) for i in range(rank) for j in range(i))
assert all(show(total(j, -1, low, 0)) + show(residual(j)) / eta(j) + mid(j, j) + rank * off(j) ** 2 <= 0 for j in range(rank))

# The finite-rank functions tell the trial functions apart.
tiny = par(9)
@table(rank, rank)
def overlap(l: Nat, j: Nat) -> Real:
    def det(a: Nat, b: Nat) -> Real:
        def M(k: Nat) -> Real:
            return tM(j, bN(j) + a, k) + tM(j, b, k)
        return M(0) * (M(1) * M(2) - M(5) * M(5)) + M(3) * (M(4) * M(5) - M(3) * M(2)) + M(4) * (M(3) * M(5) - M(4) * M(1))
    return sum(tC(j, b) * (oC(oO(0, 0, 1) + l, a) / oA(0, 0, 1, a)) / det(a, b) for b in range(bN(j)) for a in range(oN(0, 0, 1)))
assert 0 < tiny and psd(rank, lambda i, j: sum(overlap(l, i) * overlap(l, j) for l in range(rank)) - (tiny if i == j else 0))

# The integer tables agree with the rules.
def scaled(h: Nat, r: Nat, k: Nat) -> Real:
    return 4611686018427387904 * (wt(h, r, k) / (top(0, uNode(r)) + uP(r, k)) / size(uY(r), uNode(r)))
def pole(r: Nat, k: Nat) -> Real:
    return 4503599627370496 * (top(0, uNode(r)) / (top(0, uNode(r)) + uP(r, k)))
assert (top(1, last) == 1 and all(fixTop(g) <= 4503599627370496 * top(1, g) for g in range(nodes(1))) and all(0 < size(y, n) for y in range(2) for n in range(nodes(0)))
    and all(nodes(0) <= uNode(r) or (uMax(r) <= 4503599627370496 and all(uFix(uOff(r) + k, 2) <= 4503599627370496 and abs(uFix(uOff(r) + k, 2) - pole(r, k)) <= 1 and pole(r, k) <= uMax(r)
        and uFix(uOff(r) + k, 0) <= scaled(0, r, k) and scaled(1, r, k) <= uFix(uOff(r) + k, 1) for k in range(uN(r)))) for r in range(nrule)))
```

The certificate's arrays, by value or by size: edge: 340; gN: 1812; gW: 1812 × 25; gS: 1812 × 25; gC: 1812; cNode: 464 × 6; vSub: 464 × 339; fC: 464 × 2; zE: 339 × 339; liftE: 339; xF: 2 × 339; cK: 464; cZ: 464; cE: 464; cN: 464; cM: 464; cSub: 464; fR: 464; fK: 464; fG: 464; fL: 464; fEps: 464; fD: 464; fA: 464; rN: 464 × 2; rO: 464 × 2; rR: 165329; rA: 165329; rB: 165329; rJ: 165329; one: 464 × 2; oN: 464 × 2 × 2; oO: 464 × 2 × 2; oA: 464 × 2 × 2 × 22; oX: 464 × 2 × 2 × 22; oC: 1860 × 22; xN: 2 × 338; xG: 2 × 338 × 2; xZ: 2 × 338 × 2 × 2; xEta: 2 × 338 × 2; xSub: 2 × 338 × 2 × 339; uE: 26271; uLo: 26271; uY: 26271; uI: 26271; uS: 26271; uC: 26271; uT: 26271; lH: 10 × 2 × 143; grid: 13185; uN: 26271; uW: 26271 × 36; uP: 26271 × 36; pick: 2 × 63 × 143 × 35; nodes = [143, 35, 63]; kid: 3 × 143; bot: 3 × 143; top: 3 × 143; uNode: 26271; uOff: 26271; uMax: 26271; uFix: 259982 × 3; size: 2 × 143; flRoot: 143; fixTop: 143; power2: 64; zeros: 256; fast: 63; drift: 64; limit: 2 × 35; flM: 6 × 1210 × 6; flW: 6 × 3; flT: 10; bN = [1200, 150, 150, 150, 150, 250]; bM: 6 × 1200 × 6; bC: 6 × 1200; bY: 6 × 6; lC: 6 × 10; lT = [0.0, 6e-10, 1e-09, 1.2e-06, 2.9613890409607672e-06, 0.0008, 0.005922778081921535, 0.09, 0.7403472602401918, 1.1]; lX: 6001; ….

The calls to `show` printed:

```text
[-3.807869822116498377014135e-12 +/- 2.63e-15]
[5.585719992734956246910569e-9 +/- 1.83e-11]
[-1.280561859287967875939318e-8 +/- 2.63e-15]
[6.542016115027721179231435e-11 +/- 2.61e-15]
[-7.468747636860930184551890e-9 +/- 5.62e-20]
[9.339678647981262959998361e-11 +/- 1.39e-14]
[-7.468747149494321032559526e-9 +/- 4.99e-19]
[1.457105001977446190331023e-10 +/- 3.78e-14]
[-7.468746956577787551776434e-9 +/- 2.03e-18]
[2.121603717361586483036717e-10 +/- 1.20e-13]
[-7.468746696065602064854833e-9 +/- 7.45e-18]
[1.976266095216061557948706e-10 +/- 6.16e-13]
[-7.468745577640183130793321e-9 +/- 3.50e-17]
```

## Proof

Comments that start with `-->` or `/->` are Lean's own output: what is new in the first goal and its hypotheses before the next tactic, apart from very long entries. In them, … is a subterm that hasn't changed since that goal or hypothesis was last shown.

```lean
/-! ## Classes of functions, and integrals -/
noncomputable section
namespace BX
open Finset

/-- `f` is integrable, and its integral is `a`. -/
structure HasInt {α : Type*} [MeasurableSpace α] (μ : Measure α) (f : α → ℝ) (a : ℝ) : Prop where
  int : Integrable f μ
  eq : ∫ x, f x ∂μ = a

namespace HasInt
variable {α : Type*} [MeasurableSpace α] {μ : Measure α} {f g : α → ℝ} {a b : ℝ}
lemma of (h : Integrable f μ) : HasInt μ f (∫ x, f x ∂μ) := ⟨h, rfl⟩
lemma add (h : HasInt μ f a) (k : HasInt μ g b) : HasInt μ (fun x => f x + g x) (a + b) :=
  ⟨h.1.add k.1, by rw [integral_add h.1 k.1, h.2, k.2]⟩
lemma sub (h : HasInt μ f a) (k : HasInt μ g b) : HasInt μ (fun x => f x - g x) (a - b) :=
  ⟨h.1.sub k.1, by rw [integral_sub h.1 k.1, h.2, k.2]⟩
lemma mul (h : HasInt μ f a) (c : ℝ) : HasInt μ (fun x => c * f x) (c * a) :=
  ⟨h.1.const_mul c, by rw [integral_const_mul, h.2]⟩
lemma sum {ι : Type*} {s : Finset ι} {f : ι → α → ℝ} {a : ι → ℝ} (h : ∀ i ∈ s, HasInt μ (f i) (a i)) :
    HasInt μ (fun x => ∑ i ∈ s, f i x) (∑ i ∈ s, a i) := …  -- left out, as it's much like another proof
lemma congr (h : HasInt μ f a) (e : ∀ x, f x = g x) (e' : a = b) : HasInt μ g b := by
  rw [← e', ← funext e]; /-> ⊢ HasInt μ f a -/ exact h
lemma le (h : HasInt μ f a) (k : HasInt μ g b) (e : ∀ x, f x ≤ g x) : a ≤ b := by
  rw [← h.2, ← k.2]; exact integral_mono h.1 k.1 e
lemma nonneg (h : HasInt μ f a) (e : ∀ x, 0 ≤ f x) : 0 ≤ a := h.2 ▸ integral_nonneg e
lemma val (h : HasInt μ f a) (e : ∀ x, f x = g x) : ∫ x, g x ∂μ = a := (h.congr e rfl).2
end HasInt

section classes
variable {E F H : Type*} [NormedAddCommGroup E] [NormedSpace ℝ E] [MeasurableSpace E] [BorelSpace E] [FiniteDimensional ℝ E]
  [NormedAddCommGroup F] [NormedSpace ℝ F] [MeasurableSpace F] [BorelSpace F] [FiniteDimensional ℝ F]
  [NormedAddCommGroup H] [MeasurableSpace H]

/-- Measurable, and of polynomial growth. -/
@[fun_prop] def Tame (f : E → H) : Prop := Measurable f ∧ ∃ (n : ℕ) (C : ℝ), 0 ≤ C ∧ ∀ x, ‖f x‖ ≤ C * (1 + ‖x‖) ^ n
/-- Measurable, and of rapid decay. -/
@[fun_prop] def Dec (f : E → ℝ) : Prop := Measurable f ∧ ∀ n : ℕ, ∃ C : ℝ, ∀ x, |f x| * (1 + ‖x‖) ^ n ≤ C

@[fun_prop] lemma Tame.const (c : H) : Tame fun _ : E => c := ⟨measurable_const, 0, ‖c‖, by simp⟩
lemma Tame.clm (L : E →L[ℝ] F) : Tame L := ⟨L.measurable, 1, ‖L‖, norm_nonneg _, fun x =>
  (L.le_opNorm x).trans (by rw [pow_one]; gcongr; /-> ⊢ ‖x‖ ≤ 1 + ‖x‖ -/ simp)⟩
@[fun_prop] lemma Tame.id : Tame fun x : E => x := Tame.clm (.id ℝ E)
@[fun_prop] lemma Tame.comp {f : F → H} {g : E → F} (hf : Tame f) (hg : Tame g) : Tame fun x => f (g x) := by
  obtain ⟨mf, n, C, hC, h⟩ := hf; obtain ⟨mg, m, B, hB, k⟩ := hg
  --> mf : Measurable f;  n : ℕ;  C : ℝ;  hC : 0 ≤ C;  h : ∀ (x : F), ‖f x‖ ≤ C * (1 + ‖x‖) ^ n
  --> mg : Measurable g;  m : ℕ;  B : ℝ;  hB : 0 ≤ B;  k : ∀ (x : E), ‖g x‖ ≤ B * (1 + ‖x‖) ^ m
  refine ⟨mf.comp mg, m * n, C * (1 + B) ^ n, by positivity, fun x => (h _).trans ?_⟩
  --> x : E  ⊢ C * (1 + ‖g x‖) ^ n ≤ C * (1 + B) ^ n * (1 + ‖x‖) ^ (m * n)
  rw [pow_mul, mul_assoc, ← mul_pow]; gcongr
  --> ⊢ 1 + ‖g x‖ ≤ (1 + B) * (1 + ‖x‖) ^ m
  have : 1 ≤ (1 + ‖x‖) ^ m := one_le_pow₀ (by simp)
  linarith [k x]
@[fun_prop] lemma Tame.fst : Tame (Prod.fst : E × F → E) := Tame.clm (.fst ℝ E F)
@[fun_prop] lemma Tame.snd : Tame (Prod.snd : E × F → F) := Tame.clm (.snd ℝ E F)
@[fun_prop] lemma Tame.add {f g : E → F} (hf : Tame f) (hg : Tame g) : Tame fun x => f x + g x := by
  obtain ⟨mf, n, C, hC, h⟩ := hf; obtain ⟨mg, m, B, hB, k⟩ := hg
  --> mf : Measurable f;  n : ℕ;  C : ℝ;  hC : 0 ≤ C;  h : ∀ (x : E), ‖f x‖ ≤ C * (1 + ‖x‖) ^ n
  --> mg : Measurable g;  m : ℕ;  B : ℝ;  hB : 0 ≤ B;  k : ∀ (x : E), ‖g x‖ ≤ B * (1 + ‖x‖) ^ m
  refine ⟨mf.add mg, n + m, C + B, by positivity, fun x => (norm_add_le_of_le (h x) (k x)).trans ?_⟩
  --> x : E  ⊢ C * (1 + ‖x‖) ^ n + B * (1 + ‖x‖) ^ m ≤ (C + B) * (1 + ‖x‖) ^ (n + m)
  rw [add_mul]; /-> ⊢ C * (1 + ‖x‖) ^ n + B * (1 + ‖x‖) ^ m ≤ C * (1 + ‖x‖) ^ (n + m) + B * (1 + ‖x‖) ^ (n + m) -/ gcongr <;> simp
@[fun_prop] lemma Tame.smul {f : E → ℝ} {g : E → F} (hf : Tame f) (hg : Tame g) : Tame fun x => f x • g x := by
  obtain ⟨mf, n, C, hC, h⟩ := hf; obtain ⟨mg, m, B, hB, k⟩ := hg
  --> mf : Measurable f;  n : ℕ;  C : ℝ;  hC : 0 ≤ C;  h : ∀ (x : E), ‖f x‖ ≤ C * (1 + ‖x‖) ^ n
  --> mg : Measurable g;  m : ℕ;  B : ℝ;  hB : 0 ≤ B;  k : ∀ (x : E), ‖g x‖ ≤ B * (1 + ‖x‖) ^ m
  refine ⟨mf.smul mg, n + m, C * B, by positivity, fun x => ?_⟩
  --> x : E  ⊢ ‖(fun x => f x • g x) x‖ ≤ C * B * (1 + ‖x‖) ^ (n + m)
  rw [norm_smul]; /-> ⊢ ‖f x‖ * ‖g x‖ ≤ C * B * (1 + ‖x‖) ^ (n + m) -/ exact (mul_le_mul (h x) (k x) (norm_nonneg _) (by positivity)).trans (le_of_eq (by ring))
@[fun_prop] lemma Tame.mul {f g : E → ℝ} (hf : Tame f) (hg : Tame g) : Tame fun x => f x * g x := hf.smul hg
@[fun_prop] lemma Tame.neg {f : E → F} (hf : Tame f) : Tame fun x => -f x := by
  simpa using (Tame.const (-1 : ℝ)).smul hf
@[fun_prop] lemma Tame.sub {f g : E → F} (hf : Tame f) (hg : Tame g) : Tame fun x => f x - g x := by
  simpa [sub_eq_add_neg] using hf.add hg.neg
@[fun_prop] lemma Tame.norm {f : E → F} (hf : Tame f) : Tame fun x => ‖f x‖ := ⟨hf.1.norm, by simpa using hf.2⟩
@[fun_prop] lemma Tame.pow {f : E → ℝ} (hf : Tame f) (n : ℕ) : Tame fun x => f x ^ n := by
  induction n with
  --> ⊢ Tame fun x => f x ^ 0
  | zero => simpa using Tame.const (E := E) (1 : ℝ)
  --> h : Tame fun x => f x ^ n  ⊢ Tame fun x => f x ^ (n + 1)
  | succ n h => simpa [pow_succ] using h.mul hf
@[fun_prop] lemma Tame.sum {ι : Type*} {s : Finset ι} {f : ι → E → ℝ} (h : ∀ i ∈ s, Tame (f i)) : Tame fun x => ∑ i ∈ s, f i x := by
  simpa [← Finset.sum_apply] using Finset.sum_induction f Tame (fun _ _ => Tame.add) (Tame.const 0) h
lemma Tame.bdd {f : E → ℝ} (m : Measurable f) (C : ℝ) (h : ∀ x, |f x| ≤ C) : Tame f :=
  ⟨m, 0, C, (abs_nonneg _).trans (h 0), by simpa using h⟩
@[fun_prop] lemma Tame.cos : Tame Real.cos := .bdd Real.measurable_cos 1 Real.abs_cos_le_one
@[fun_prop] lemma Tame.sin : Tame Real.sin := .bdd Real.measurable_sin 1 Real.abs_sin_le_one

variable {f g : E → ℝ}
lemma Dec.tame (h : Dec f) : Tame f := by
  obtain ⟨C, k⟩ := h.2 0; /-> C : ℝ;  k : ∀ (x : E), |f x| * (1 + ‖x‖) ^ 0 ≤ C -/ exact .bdd h.1 C (by simpa using k)
lemma Dec.zero : Dec fun _ : E => (0 : ℝ) := ⟨measurable_const, fun _ => ⟨0, by simp⟩⟩
lemma Dec.add (hf : Dec f) (hg : Dec g) : Dec fun x => f x + g x := ⟨hf.1.add hg.1, fun n => by
  --> ⊢ ∃ C, ∀ (x : E), |(fun x => f x + g x) x| * (1 + ‖x‖) ^ n ≤ C
  obtain ⟨C, h⟩ := hf.2 n; obtain ⟨B, k⟩ := hg.2 n
  --> C : ℝ;  h : ∀ (x : E), |f x| * (1 + ‖x‖) ^ n ≤ C;  B : ℝ;  k : ∀ (x : E), |g x| * (1 + ‖x‖) ^ n ≤ B
  refine ⟨C + B, fun x => le_trans ?_ (add_le_add (h x) (k x))⟩
  --> x : E  ⊢ |(fun x => f x + g x) x| * (1 + ‖x‖) ^ n ≤ |f x| * (1 + ‖x‖) ^ n + |g x| * (1 + ‖x‖) ^ n
  rw [← add_mul]; gcongr; /-> ⊢ |(fun x => f x + g x) x| ≤ |f x| + |g x| -/ exact abs_add_le _ _⟩
lemma Tame.dec (hf : Tame f) (hg : Dec g) : Dec fun x => f x * g x := ⟨hf.1.mul hg.1, fun n => by
  --> ⊢ ∃ C, ∀ (x : E), |(fun x => f x * g x) x| * (1 + ‖x‖) ^ n ≤ C
  obtain ⟨m, C, hC, h⟩ := hf.2; obtain ⟨B, k⟩ := hg.2 (m + n)
  --> m : ℕ;  C : ℝ;  hC : 0 ≤ C;  h : ∀ (x : E), ‖f x‖ ≤ C * (1 + ‖x‖) ^ m;  B : ℝ
  --> k : ∀ (x : E), |g x| * (1 + ‖x‖) ^ (m + n) ≤ B
  refine ⟨C * B, fun x => le_trans ?_ (mul_le_mul_of_nonneg_left (k x) hC)⟩
  --> x : E  ⊢ |(fun x => f x * g x) x| * (1 + ‖x‖) ^ n ≤ C * (|g x| * (1 + ‖x‖) ^ (m + n))
  calc _ ≤ C * (1 + ‖x‖) ^ m * |g x| * (1 + ‖x‖) ^ n := by rw [abs_mul]; gcongr; /-> ⊢ |f x| ≤ C * (1 + ‖x‖) ^ m -/ exact h x
    _ = _ := by ring⟩
lemma Dec.mulT (hf : Dec f) (hg : Tame g) : Dec fun x => f x * g x := by simpa [mul_comm] using hg.dec hf
lemma Dec.mul (hf : Dec f) (hg : Dec g) : Dec fun x => f x * g x := hf.tame.dec hg
lemma Dec.cmul (hf : Dec f) (c : ℝ) : Dec fun x => c * f x := (Tame.const c).dec hf
lemma Dec.sq (hf : Dec f) : Dec fun x => f x ^ 2 := by simpa [pow_two] using hf.mul hf
lemma Dec.sub (hf : Dec f) (hg : Dec g) : Dec fun x => f x - g x := by
  simpa [sub_eq_add_neg] using hf.add (hg.cmul (-1))
lemma Dec.sum {ι : Type*} {s : Finset ι} {f : ι → E → ℝ} (h : ∀ i ∈ s, Dec (f i)) : Dec fun x => ∑ i ∈ s, f i x := …  -- left out, as it's much like another proof
lemma Dec.congr (hf : Dec f) (h : ∀ x, f x = g x) : Dec g := funext h ▸ hf
lemma Dec.comp (hf : Dec f) {L : F → E} (m : Measurable L) (K : ℝ) (h : ∀ x, 1 + ‖x‖ ≤ K * (1 + ‖L x‖)) :
    Dec fun x => f (L x) := ⟨hf.1.comp m, fun n => by
  --> ⊢ ∃ C, ∀ (x : F), |(fun x => f (L x)) x| * (1 + ‖x‖) ^ n ≤ C
  obtain ⟨C, k⟩ := hf.2 n
  --> C : ℝ;  k : ∀ (x : E), |f x| * (1 + ‖x‖) ^ n ≤ C
  have hK : 0 ≤ K := by have := h 0; /-> this : 1 + ‖0‖ ≤ K * (1 + ‖L 0‖) -/ nlinarith [norm_nonneg (L 0), norm_nonneg (0 : F)]
  refine ⟨K ^ n * C, fun x => ?_⟩
  --> x : F  ⊢ |(fun x => f (L x)) x| * (1 + ‖x‖) ^ n ≤ K ^ n * C
  calc _ ≤ |f (L x)| * (K * (1 + ‖L x‖)) ^ n := by gcongr; /-> ⊢ 1 + ‖x‖ ≤ K * (1 + ‖L x‖) -/ exact h x
    _ = K ^ n * (|f (L x)| * (1 + ‖L x‖) ^ n) := by rw [mul_pow]; /-> ⊢ |f (L x)| * (K ^ n * (1 + ‖L x‖) ^ n) = K ^ n * (|f (L x)| * (1 + ‖L x‖) ^ n) -/ ring
    _ ≤ _ := by gcongr; /-> ⊢ |f (L x)| * (1 + ‖L x‖) ^ n ≤ C -/ exact k _⟩
lemma Dec.aff (hf : Dec f) (L : F →L[ℝ] E) (hL : Function.Injective L) (c : E) : Dec fun x => f (L x + c) := by
  obtain ⟨K, -, hK⟩ := (L : F →ₗ[ℝ] E).injective_iff_antilipschitz.1 hL
  --> K : NNReal;  hK : AntilipschitzWith K ⇑↑L
  refine hf.comp (by fun_prop) (1 + K + K * ‖c‖) fun x => ?_
  --> x : F  ⊢ 1 + ‖x‖ ≤ (1 + ↑K + ↑K * ‖c‖) * (1 + ‖L x + c‖)
  have h : ‖x‖ ≤ K * ‖L x‖ := by simpa using hK.le_mul_dist x 0
  have := norm_le_add_norm_add (L x) c
  --> this : ‖L x‖ ≤ ‖L x + c‖ + ‖c‖
  have k : (0 : ℝ) ≤ K := K.2
  nlinarith [norm_nonneg (L x + c), mul_nonneg (mul_nonneg k (norm_nonneg c)) (norm_nonneg (L x + c))]
lemma Dec.equiv (hf : Dec f) (L : F ≃L[ℝ] E) : Dec fun x => f (L x) := by
  simpa using hf.aff (L : F →L[ℝ] E) L.injective 0
lemma Dec.left {f : E × F → ℝ} (hf : Dec f) (y : F) : Dec fun x => f (x, y) := hf.comp (by fun_prop) 1 (by simp)
lemma Dec.right {f : E × F → ℝ} (hf : Dec f) (x : E) : Dec fun y => f (x, y) := hf.comp (by fun_prop) 1 (by simp)
lemma Dec.prod {g : F → ℝ} (hf : Dec f) (hg : Dec g) : Dec fun z : E × F => f z.1 * g z.2 :=
  ⟨(hf.1.comp measurable_fst).mul (hg.1.comp measurable_snd), fun n => by
  --> ⊢ ∃ C, ∀ (x : E × F), |(fun z => f z.1 * g z.2) x| * (1 + ‖x‖) ^ n ≤ C
  obtain ⟨C, h⟩ := hf.2 n; obtain ⟨B, k⟩ := hg.2 n
  --> C : ℝ;  h : ∀ (x : E), |f x| * (1 + ‖x‖) ^ n ≤ C;  B : ℝ;  k : ∀ (x : F), |g x| * (1 + ‖x‖) ^ n ≤ B
  refine ⟨C * B, fun z => le_trans ?_ (mul_le_mul (h z.1) (k z.2) (by positivity) (le_trans (by positivity) (h 0)))⟩
  --> z : E × F
  --> ⊢ |(fun z => f z.1 * g z.2) z| * (1 + ‖z‖) ^ n ≤ |f z.1| * (1 + ‖z.1‖) ^ n * (|g z.2| * (1 + ‖z.2‖) ^ n)
  rw [mul_mul_mul_comm, ← mul_pow, abs_mul]; gcongr
  --> ⊢ 1 + ‖z‖ ≤ (1 + ‖z.1‖) * (1 + ‖z.2‖)
  rcases max_cases ‖z.1‖ ‖z.2‖ with e | e <;> rw [Prod.norm_def, e.1] <;> nlinarith [norm_nonneg z.1, norm_nonneg z.2]⟩

lemma env_int (μ : Measure E) [μ.IsAddHaarMeasure] : ∃ n : ℕ, Integrable (fun x : E => ((1 + ‖x‖) ^ n)⁻¹) μ := by
  refine ⟨Module.finrank ℝ E + 1, (integrable_one_add_norm (E := E) (μ := μ) (r := (Module.finrank ℝ E + 1 : ℕ)) (by simp)).congr
    (.of_forall fun x => ?_)⟩
  --> x : E
  --> ⊢ (fun x => (1 + ‖x‖) ^ (-↑(Module.finrank ℝ E + 1))) x = (fun x => ((1 + ‖x‖) ^ (Module.finrank ℝ E + 1))⁻¹) x
  simp only []; /-> ⊢ (1 + ‖x‖) ^ (-↑(Module.finrank ℝ E + 1)) = ((1 + ‖x‖) ^ (Module.finrank ℝ E + 1))⁻¹ -/ rw [Real.rpow_neg (by positivity), Real.rpow_natCast]
lemma Dec.integrable {μ : Measure E} [μ.IsAddHaarMeasure] (hf : Dec f) : Integrable f μ := by
  obtain ⟨n, h⟩ := env_int μ; obtain ⟨C, k⟩ := hf.2 n
  --> n : ℕ;  h : Integrable (fun x => ((1 + ‖x‖) ^ n)⁻¹) μ;  C : ℝ
  --> k : ∀ (x : E), |f x| * (1 + ‖x‖) ^ n ≤ C
  exact (h.const_mul C).mono' hf.1.aestronglyMeasurable (.of_forall fun x => (le_mul_inv_iff₀ (by positivity)).2 (k x))
lemma Dec.dom {f : E × F → ℝ} (hf : Dec f) (μ : Measure F) [μ.IsAddHaarMeasure] (m : ℕ) :
    ∃ b : F → ℝ, Integrable b μ ∧ ∀ x y, |f (x, y)| * (1 + ‖x‖) ^ m ≤ b y := by
  obtain ⟨n, h⟩ := env_int μ; obtain ⟨C, k⟩ := hf.2 (m + n)
  --> n : ℕ;  h : Integrable (fun x => ((1 + ‖x‖) ^ n)⁻¹) μ;  C : ℝ
  --> k : ∀ (x : E × F), |f x| * (1 + ‖x‖) ^ (m + n) ≤ C
  refine ⟨_, h.const_mul C, fun x y => (le_mul_inv_iff₀ (by positivity)).2 (le_trans ?_ (k (x, y)))⟩
  --> x : E;  y : F  ⊢ |f (x, y)| * (1 + ‖x‖) ^ m * (1 + ‖y‖) ^ n ≤ |f (x, y)| * (1 + ‖(x, y)‖) ^ (m + n)
  rw [pow_add, mul_assoc]; /-> ⊢ |f (x, y)| * ((1 + ‖x‖) ^ m * (1 + ‖y‖) ^ n) ≤ |f (x, y)| * ((1 + ‖(x, y)‖) ^ m * (1 + ‖(x, y)‖) ^ n) -/ gcongr <;> simp
lemma Dec.intR {f : E × F → ℝ} (hf : Dec f) (μ : Measure F) [μ.IsAddHaarMeasure] : Dec fun x => ∫ y, f (x, y) ∂μ :=
  ⟨hf.1.stronglyMeasurable.integral_prod_right'.measurable, fun m => by
  --> ⊢ ∃ C, ∀ (x : E), |(fun x => ∫ (y : F), f (x, y) ∂μ) x| * (1 + ‖x‖) ^ m ≤ C
  obtain ⟨b, h, k⟩ := hf.dom μ m
  --> b : F → ℝ;  h : Integrable b μ;  k : ∀ (x : E) (y : F), |f (x, y)| * (1 + ‖x‖) ^ m ≤ b y
  refine ⟨∫ y, b y ∂μ, fun x => le_trans ?_ (integral_mono ((hf.right x).integrable.abs.mul_const _) h (k x))⟩
  --> x : E
  --> ⊢ |(fun x => ∫ (y : F), f (x, y) ∂μ) x| * (1 + ‖x‖) ^ m ≤ ∫ (x_1 : F), |f (x, x_1)| * (1 + ‖x‖) ^ m ∂μ
  rw [integral_mul_const]; gcongr; /-> ⊢ |(fun x => ∫ (y : F), f (x, y) ∂μ) x| ≤ ∫ (a : F), |f (x, a)| ∂μ -/ exact abs_integral_le_integral_abs⟩
lemma Dec.intL {f : E × F → ℝ} (hf : Dec f) (μ : Measure E) [μ.IsAddHaarMeasure] : Dec fun y => ∫ x, f (x, y) ∂μ :=
  (hf.equiv (.prodComm ℝ F E)).intR μ

/-- The derivative in the direction `v`. -/
def D (f : E → ℝ) (v x : E) : ℝ := fderiv ℝ f x v
/-- Continuously differentiable, and of rapid decay with its derivative. -/
structure Sm (f : E → ℝ) : Prop where
  cd : ContDiff ℝ 1 f
  dec : Dec f
  d : ∀ v, Dec (D f v)
lemma Sm.has (h : Sm f) (x : E) : HasFDerivAt f (fderiv ℝ f x) x := (h.cd.differentiable one_ne_zero x).hasFDerivAt
lemma Sm.cont (h : Sm f) : Continuous f := h.cd.continuous
lemma Sm.dcont (h : Sm f) (v : E) : Continuous (D f v) := (h.cd.continuous_fderiv one_ne_zero).clm_apply continuous_const
lemma D_of {L : E →L[ℝ] ℝ} {x : E} (h : HasFDerivAt f L x) (v : E) : D f v x = L v := by rw [D, h.fderiv]
lemma D_add (hf : Sm f) (hg : Sm g) (v x : E) : D (fun x => f x + g x) v x = D f v x + D g v x := D_of ((hf.has x).add (hg.has x)) v
lemma D_sub (hf : Sm f) (hg : Sm g) (v x : E) : D (fun x => f x - g x) v x = D f v x - D g v x := D_of ((hf.has x).sub (hg.has x)) v
lemma D_cmul (hf : Sm f) (c : ℝ) (v x : E) : D (fun x => c * f x) v x = c * D f v x := D_of ((hf.has x).const_mul c) v
lemma D_mul (hf : ContDiff ℝ 1 f) (hg : ContDiff ℝ 1 g) (v x : E) : D (fun x => f x * g x) v x = f x * D g v x + g x * D f v x :=
  D_of ((hf.differentiable one_ne_zero x).hasFDerivAt.mul (hg.differentiable one_ne_zero x).hasFDerivAt) v
lemma D_aff (hf : ContDiff ℝ 1 f) (L : F →L[ℝ] E) (c : E) (v x : F) : D (fun x => f (L x + c)) v x = D f (L v) (L x + c) :=
  D_of ((hf.differentiable one_ne_zero _).hasFDerivAt.comp x (L.hasFDerivAt.add_const c)) v
lemma D_equiv (hf : ContDiff ℝ 1 f) (L : F ≃L[ℝ] E) (v x : F) : D (fun x => f (L x)) v x = D f (L v) (L x) := by
  simpa using D_aff hf (L : F →L[ℝ] E) 0 v x
lemma D_left {f : E × F → ℝ} (hf : ContDiff ℝ 1 f) (y : F) (v x : E) : D (fun x => f (x, y)) v x = D f (v, 0) (x, y) := by
  simpa using D_aff hf (.inl ℝ E F) (0, y) v x
lemma D_right {f : E × F → ℝ} (hf : ContDiff ℝ 1 f) (x : E) (v y : F) : D (fun y => f (x, y)) v y = D f (0, v) (x, y) := by
  simpa using D_aff hf (.inr ℝ E F) (x, 0) v y
lemma D_vadd (f : E → ℝ) (v w x : E) : D f (v + w) x = D f v x + D f w x := map_add _ _ _
lemma D_vsmul (f : E → ℝ) (c : ℝ) (v x : E) : D f (c • v) x = c * D f v x := (fderiv ℝ f x).map_smul c v
@[simp] lemma D_zero (v x : E) : D (fun _ => 0) v x = 0 := by simp [D]
lemma Sm.zero : Sm fun _ : E => (0 : ℝ) := ⟨contDiff_const, .zero, fun v => Dec.zero.congr (by simp)⟩
lemma Sm.add (hf : Sm f) (hg : Sm g) : Sm fun x => f x + g x :=
  ⟨hf.cd.add hg.cd, hf.dec.add hg.dec, fun v => ((hf.d v).add (hg.d v)).congr fun x => (D_add hf hg v x).symm⟩
lemma Sm.sub (hf : Sm f) (hg : Sm g) : Sm fun x => f x - g x :=
  ⟨hf.cd.sub hg.cd, hf.dec.sub hg.dec, fun v => ((hf.d v).sub (hg.d v)).congr fun x => (D_sub hf hg v x).symm⟩
lemma Sm.cmul (hf : Sm f) (c : ℝ) : Sm fun x => c * f x :=
  ⟨contDiff_const.mul hf.cd, hf.dec.cmul c, fun v => ((hf.d v).cmul c).congr fun x => (D_cmul hf c v x).symm⟩
lemma Sm.sum {ι : Type*} {s : Finset ι} {f : ι → E → ℝ} (h : ∀ i ∈ s, Sm (f i)) : Sm fun x => ∑ i ∈ s, f i x := by
  simpa [← Finset.sum_apply] using Finset.sum_induction f Sm (fun _ _ => Sm.add) Sm.zero h
lemma Sm.aff (hf : Sm f) (L : F →L[ℝ] E) (hL : Function.Injective L) (c : E) : Sm fun x => f (L x + c) :=
  ⟨hf.cd.comp (by fun_prop), hf.dec.aff L hL c, fun v => ((hf.d (L v)).aff L hL c).congr fun x => (D_aff hf.cd L c v x).symm⟩
lemma Sm.equiv (hf : Sm f) (L : F ≃L[ℝ] E) : Sm fun x => f (L x) := by
  simpa using hf.aff (L : F →L[ℝ] E) L.injective 0
lemma Sm.left {f : E × F → ℝ} (hf : Sm f) (y : F) : Sm fun x => f (x, y) := by
  simpa using hf.aff (.inl ℝ E F) (fun a b => by simp) (0, y)
lemma Sm.right {f : E × F → ℝ} (hf : Sm f) (x : E) : Sm fun y => f (x, y) := by
  simpa using hf.aff (.inr ℝ E F) (fun a b => by simp) (x, 0)

/-- A Schwartz function. -/
def IsS (f : E → ℝ) : Prop := ∃ g : SchwartzMap E ℝ, ⇑g = f
lemma IsS.dec (h : IsS f) : Dec f := by
  obtain ⟨g, rfl⟩ := h
  --> g : SchwartzMap E ℝ  ⊢ Dec ⇑g
  refine ⟨g.continuous.measurable, fun n => ⟨2 ^ n * (Iic (n, 0)).sup (fun m => SchwartzMap.seminorm ℝ m.1 m.2) g, fun x => ?_⟩⟩
  --> n : ℕ;  x : E
  --> ⊢ |g x| * (1 + ‖x‖) ^ n ≤ 2 ^ n * ((Iic (n, 0)).sup fun m => SchwartzMap.seminorm ℝ m.1 m.2) g
  simpa [mul_comm] using SchwartzMap.one_add_le_sup_seminorm_apply (𝕜 := ℝ) (m := (n, 0)) le_rfl le_rfl g x
lemma IsS.d (h : IsS f) (v : E) : IsS (D f v) := by
  obtain ⟨g, rfl⟩ := h; /-> g : SchwartzMap E ℝ  ⊢ IsS (D (⇑g) v) -/ exact ⟨LineDeriv.lineDerivOp v g, rfl⟩
lemma IsS.smooth (h : IsS f) : ContDiff ℝ (⊤ : ℕ∞) f := by obtain ⟨g, rfl⟩ := h; /-> g : SchwartzMap E ℝ  ⊢ ContDiff ℝ ↑⊤ ⇑g -/ exact g.smooth _
lemma IsS.sm (h : IsS f) : Sm f := ⟨h.smooth.of_le (by simp), h.dec, fun v => (h.d v).dec⟩
lemma IsS.add (hf : IsS f) (hg : IsS g) : IsS fun x => f x + g x := by
  obtain ⟨f, rfl⟩ := hf; obtain ⟨g, rfl⟩ := hg; /-> f g : SchwartzMap E ℝ -/ exact ⟨f + g, rfl⟩
lemma IsS.sub (hf : IsS f) (hg : IsS g) : IsS fun x => f x - g x := by
  obtain ⟨f, rfl⟩ := hf; obtain ⟨g, rfl⟩ := hg; exact ⟨f - g, rfl⟩
lemma IsS.tmul (hf : IsS f) (hg : g.HasTemperateGrowth) : IsS fun x => g x * f x := by
  obtain ⟨f, rfl⟩ := hf; /-> f : SchwartzMap E ℝ -/ exact ⟨SchwartzMap.smulLeftCLM ℝ g f, by ext x; /-> x : E  ⊢ ((SchwartzMap.smulLeftCLM ℝ g) f) x = g x * f x -/ simp [hg]⟩
lemma IsS.cmul (hf : IsS f) (c : ℝ) : IsS fun x => c * f x := hf.tmul (.const c)
lemma IsS.congr (hf : IsS f) (h : ∀ x, f x = g x) : IsS g := funext h ▸ hf
lemma IsS.sum {ι : Type*} {s : Finset ι} {f : ι → E → ℝ} (h : ∀ i ∈ s, IsS (f i)) : IsS fun x => ∑ i ∈ s, f i x := by
  simpa [← Finset.sum_apply] using Finset.sum_induction f IsS (fun _ _ => IsS.add) ⟨0, rfl⟩ h
lemma IsS.equiv (hf : IsS f) (L : F ≃L[ℝ] E) : IsS fun x => f (L x) := by
  obtain ⟨f, rfl⟩ := hf; exact ⟨SchwartzMap.compCLMOfContinuousLinearEquiv ℝ L f, rfl⟩
lemma IsS.shift (hf : IsS f) (c : E) : IsS fun x => f (x - c) := by
  obtain ⟨f, rfl⟩ := hf; exact ⟨SchwartzMap.compSubConstCLM ℝ c f, rfl⟩
lemma IsS.compact (h : ContDiff ℝ (⊤ : ℕ∞) f) (k : HasCompactSupport f) : IsS f := ⟨k.toSchwartzMap h, rfl⟩
lemma IsS.gauss (hf : f.HasTemperateGrowth) {c : ℝ} (hc : 0 < c) (h : ∀ x, f x ≤ -c * ‖x‖ ^ 2) : IsS fun x => Real.exp (f x) := by
  refine ⟨⟨fun x => Real.exp (f x), hf.1.exp, fun k n => ?_⟩, rfl⟩
  --> k n : ℕ  ⊢ ∃ C, ∀ (x : E), ‖x‖ ^ k * ‖iteratedFDeriv ℝ n (fun x => Real.exp (f x)) x‖ ≤ C
  obtain ⟨l, C, hC, b⟩ := hf.norm_iteratedFDeriv_le_uniform n
  --> l : ℕ;  C : ℝ;  hC : 0 ≤ C;  b : ∀ N ≤ n, ∀ (x : E), ‖iteratedFDeriv ℝ N f x‖ ≤ C * (1 + ‖x‖) ^ l
  refine ⟨n.factorial * (1 + C) ^ n * Real.exp ((k + l * n : ℕ) ^ 2 / (4 * c)), fun x => ?_⟩
  --> x : E  ⊢ … ≤ ↑n.factorial * (1 + C) ^ n * Real.exp (↑(k + l * n) ^ 2 / (4 * c))
  have h1 : 1 ≤ (1 + C) * (1 + ‖x‖) ^ l := one_le_mul_of_one_le_of_one_le (by linarith) (one_le_pow₀ (by simp))
  have h2 := norm_iteratedFDeriv_comp_le (g := Real.exp) (n := n) Real.contDiff_exp hf.1 (by exact_mod_cast le_top) x
    (C := Real.exp (f x)) (D := (1 + C) * (1 + ‖x‖) ^ l)
    (fun i _ => by simp [norm_iteratedFDeriv_eq_norm_iteratedDeriv, iteratedDeriv_eq_iterate, Real.iter_deriv_exp])
    (fun i h hi => (b i hi x).trans (le_trans (by gcongr; linarith) (le_self_pow₀ h1 (by omega))))
  --> h2 : ‖iteratedFDeriv ℝ n (Real.exp ∘ f) x‖ ≤ ↑n.factorial * Real.exp (f x) * ((1 + C) * (1 + ‖x‖) ^ l) ^ n
  calc _ ≤ (1 + ‖x‖) ^ k * (n.factorial * Real.exp (f x) * ((1 + C) * (1 + ‖x‖) ^ l) ^ n) :=
        mul_le_mul (by gcongr; simp) h2 (norm_nonneg _) (by positivity)
    _ = n.factorial * (1 + C) ^ n * ((1 + ‖x‖) ^ (k + l * n) * Real.exp (f x)) := by rw [mul_pow, pow_add, pow_mul]; generalize 1 + ‖x‖ = t; /-> t : ℝ  ⊢ t ^ k * (↑n.factorial * Real.exp (f x) * ((1 + C) ^ n * (t ^ l) ^ n)) = ↑n.factorial * (1 + C) ^ n * (t ^ k * (t ^ l) ^ n * Real.exp (f x)) -/ ring
    _ ≤ n.factorial * (1 + C) ^ n * (Real.exp ‖x‖ ^ (k + l * n) * Real.exp (f x)) := by gcongr; /-> ⊢ 1 + ‖x‖ ≤ Real.exp ‖x‖ -/ linarith [Real.add_one_le_exp ‖x‖]
    _ ≤ _ := by
      rw [← Real.exp_nat_mul, ← Real.exp_add]; gcongr; rw [le_div_iff₀ (by positivity)]
      --> ⊢ (↑(k + l * n) * ‖x‖ + f x) * (4 * c) ≤ ↑(k + l * n) ^ 2
      nlinarith [h x, sq_nonneg (((k + l * n : ℕ) : ℝ) - 2 * c * ‖x‖)]

/-- A functional that is linear on `Sm`. -/
def Lin (l : (E → ℝ) → ℝ) : Prop := ∀ f g c, Sm f → Sm g → l (fun x => f x + c * g x) = l f + c * l g

def comb (n : ℕ) (x : ℕ → ℝ) (φ : ℕ → E → ℝ) (z : E) : ℝ := ∑ i ∈ range n, x i * φ i z
lemma Sm.comb {n : ℕ} {φ : ℕ → E → ℝ} (h : ∀ i < n, Sm (φ i)) (x : ℕ → ℝ) : Sm (comb n x φ) := Sm.sum fun i hi => (h i (mem_range.1 hi)).cmul _
lemma IsS.comb {n : ℕ} {φ : ℕ → E → ℝ} (h : ∀ i < n, IsS (φ i)) (x : ℕ → ℝ) : IsS (comb n x φ) := IsS.sum fun i hi => (h i (mem_range.1 hi)).cmul _
lemma Dec.comb {n : ℕ} {φ : ℕ → E → ℝ} (h : ∀ i < n, Dec (φ i)) (x : ℕ → ℝ) : Dec (comb n x φ) := Dec.sum fun i hi => (h i (mem_range.1 hi)).cmul _
lemma D_comb {n : ℕ} {φ : ℕ → E → ℝ} (h : ∀ i < n, Sm (φ i)) (x : ℕ → ℝ) (v : E) : D (comb n x φ) v = comb n x fun i => D (φ i) v := by
  ext z; refine (D_of (HasFDerivAt.fun_sum fun i hi => ((h i (mem_range.1 hi)).has z).const_mul (x i)) v).trans ?_
  --> z : E  ⊢ (∑ i ∈ range n, x i • fderiv ℝ (φ i) z) v = comb n x (fun i => D (φ i) v) z
  simp [comb, D]
lemma Lin.comb {l : (E → ℝ) → ℝ} (hl : Lin l) (hf : Sm f) {n : ℕ} {φ : ℕ → E → ℝ} (h : ∀ i < n, Sm (φ i)) (x : ℕ → ℝ) :
    l (fun z => f z - comb n x φ z) = l f - ∑ i ∈ range n, x i * l (φ i) := by
  induction n with
  --> h : ∀ i < 0, Sm (φ i)  ⊢ (l fun z => f z - BX.comb 0 x φ z) = l f - ∑ i ∈ range 0, x i * l (φ i)
  | zero => simp [BX.comb]
  | succ n ih =>
    --> ih : (∀ i < n, Sm (φ i)) → (l fun z => f z - BX.comb n x φ z) = l f - ∑ i ∈ range n, x i * l (φ i)
    --> h : ∀ i < n + 1, Sm (φ i)
    --> ⊢ (l fun z => f z - BX.comb (n + 1) x φ z) = l f - ∑ i ∈ range (n + 1), x i * l (φ i)
    have h' : ∀ i < n, Sm (φ i) := fun i hi => h i (by omega)
    have := hl _ _ (-x n) (hf.sub (Sm.comb h' x)) (h n (by omega))
    --> this : (l fun x_1 => f x_1 - BX.comb n x φ x_1 + -x n * φ n x_1) = (l fun x_1 => f x_1 - BX.comb n x φ x_1) + -x n * l (φ n)
    rw [ih h'] at this; simp only [BX.comb, sum_range_succ] at this ⊢
    --> this : (l fun x_1 => f x_1 - ∑ i ∈ range n, x i * φ i x_1 + -x n * φ n x_1) = l f - ∑ i ∈ range n, x i * l (φ i) + -x n * l (φ n)
    --> ⊢ (l fun z => f z - (∑ i ∈ range n, x i * φ i z + x n * φ n z)) = l f - (∑ i ∈ range n, x i * l (φ i) + x n * l (φ n))
    exact (congrArg l (by ext z; ring)).trans (this.trans (by ring))

/-- If `n` functionals separate the span of `n` functions, then that span complements their kernel. -/
lemma decompose {n : ℕ} {l : ℕ → (E → ℝ) → ℝ} (hl : ∀ j < n, Lin (l j)) {φ : ℕ → E → ℝ} (h : ∀ i < n, Sm (φ i))
    (inj : ∀ x : ℕ → ℝ, (∀ j < n, ∑ i ∈ range n, x i * l j (φ i) = 0) → ∑ i ∈ range n, x i ^ 2 ≤ 0) (hf : Sm f) :
    ∃ x : ℕ → ℝ, ∀ j < n, l j (fun z => f z - comb n x φ z) = 0 := by
  let M : Matrix (Fin n) (Fin n) ℝ := fun j i => l j (φ i)
  let ex (x : Fin n → ℝ) (i : ℕ) : ℝ := if h : i < n then x ⟨i, h⟩ else 0
  have e (x : Fin n → ℝ) (j : Fin n) : ∑ i ∈ range n, ex x i * l j (φ i) = M.mulVecLin x j := by
    rw [Matrix.mulVecLin_apply]; /-> ⊢ ∑ i ∈ range n, ex x i * l (↑j) (φ i) = M.mulVec x j -/ simp [sum_range, ex, M, Matrix.mulVec, dotProduct, mul_comm]
  have : Function.Injective M.mulVecLin := (injective_iff_map_eq_zero _).2 fun x hx => by
    --> x : Fin n → ℝ;  hx : M.mulVecLin x = 0  ⊢ x = 0
    have := inj (ex x) fun j hj => (e x ⟨j, hj⟩).trans (by rw [hx]; /-> j : ℕ;  hj : j < n  ⊢ 0 ⟨j, hj⟩ = 0 -/ rfl)
    --> this : ∑ i ∈ range n, ex x i ^ 2 ≤ 0
    ext i
    --> i : Fin n  ⊢ x i = 0 i
    simpa [ex] using (single_le_sum (f := fun i => ex x i ^ 2) (fun _ _ => sq_nonneg _) (mem_range.2 i.2)).trans this
  obtain ⟨x, hx⟩ := LinearMap.injective_iff_surjective.1 this fun j => l j f
  --> x : Fin n → ℝ;  hx : M.mulVecLin x = fun j => l (↑j) f
  exact ⟨ex x, fun j hj => by rw [(hl j hj).comb hf h, e x ⟨j, hj⟩, hx, sub_self]⟩
end classes

section integrals
variable {E F : Type*} [NormedAddCommGroup E] [NormedSpace ℝ E] [MeasureSpace E] [BorelSpace E] [FiniteDimensional ℝ E]
  [(volume : Measure E).IsAddHaarMeasure]
  [NormedAddCommGroup F] [NormedSpace ℝ F] [MeasureSpace F] [BorelSpace F] [FiniteDimensional ℝ F]
  [(volume : Measure F).IsAddHaarMeasure] {f g : E → ℝ}
instance prodHaar : (volume : Measure (E × F)).IsAddHaarMeasure := Measure.prod.instIsAddHaarMeasure _ _
lemma Dec.i (hf : Dec f) : HasInt volume f (∫ x, f x) := .of hf.integrable
lemma Dec.iR {f : E × F → ℝ} (hf : Dec f) : HasInt volume (fun x => ∫ y, f (x, y)) (∫ z, f z) :=
  ⟨(hf.intR volume).integrable, (integral_prod f hf.i.1).symm⟩
lemma Dec.iL {f : E × F → ℝ} (hf : Dec f) : HasInt volume (fun y => ∫ x, f (x, y)) (∫ z, f z) :=
  ⟨(hf.intL volume).integrable, (integral_prod_symm f hf.i.1).symm⟩
lemma ibp (hf : IsS f) (hg : Sm g) (v : E) : HasInt volume (fun x => D f v x * D g v x + D (D f v) v x * g x) 0 := by
  refine (((hf.d v).dec.mul (hg.d v)).i.add (((hf.d v).d v).dec.mul hg.dec).i).congr (fun _ => rfl) ?_
  --> ⊢ (∫ (x : E), D f v x * D g v x) + ∫ (x : E), D (D f v) v x * g x = 0
  exact eq_neg_iff_add_eq_zero.1 (integral_mul_fderiv_eq_neg_fderiv_mul_of_integrable (((hf.d v).d v).dec.mul hg.dec).i.1
    ((hf.d v).dec.mul (hg.d v)).i.1 ((hf.d v).dec.mul hg.dec).i.1 (fun x _ => ((hf.d v).sm.has x).differentiableAt) fun x _ => (hg.has x).differentiableAt)
lemma change (L : E ≃L[ℝ] F) : ∃ c : ℝ, 0 < c ∧ ∀ f : F → ℝ, ∫ x, f (L x) = c * ∫ y, f y := by
  refine ⟨Measure.addHaarScalarFactor (volume.map L) (volume : Measure F), by exact_mod_cast Measure.addHaarScalarFactor_pos_of_isAddHaarMeasure _ _, fun f => ?_⟩
  --> f : F → ℝ
  --> ⊢ ∫ (x : E), f (L x) = ↑((Measure.map (⇑L) volume).addHaarScalarFactor volume) * ∫ (y : F), f y
  have := L.toHomeomorph.measurableEmbedding.integral_map (μ := volume) f
  --> this : ∫ (y : F), f y ∂Measure.map (⇑L.toHomeomorph) volume = ∫ (x : E), f (L.toHomeomorph x)
  refine this.symm.trans ?_
  --> ⊢ ∫ (y : F), f y ∂Measure.map (⇑L.toHomeomorph) volume = …
  change ∫ y, f y ∂(volume.map L) = _
  --> ⊢ ∫ (y : F), f y ∂Measure.map (⇑L) volume = …
  conv_lhs => rw [Measure.isAddLeftInvariant_eq_smul (volume.map L) (volume : Measure F), integral_smul_nnreal_measure]
  --> ⊢ … volume • ∫ (x : F), f x = ↑((Measure.map (⇑L) volume).addHaarScalarFactor volume) * ∫ (y : F), f y
  rfl
lemma int_comb {n : ℕ} {φ : ℕ → E → ℝ} (h : ∀ i < n, Dec (φ i)) (x : ℕ → ℝ) (hg : Tame g) :
    ∫ z, comb n x φ z * g z = ∑ i ∈ range n, x i * ∫ z, φ i z * g z :=
  (HasInt.sum fun i hi => ((h i (mem_range.1 hi)).mulT hg).i.mul (x i)).val fun z => by simp [comb, sum_mul, mul_assoc]
lemma int_comm (f g : E → ℝ) : ∫ z, f z * g z = ∫ z, g z * f z := by simp only [mul_comm]
lemma int_comb2 {n m : ℕ} {φ ψ : ℕ → E → ℝ} (h : ∀ i < n, Dec (φ i)) (k : ∀ i < m, Dec (ψ i)) (x y : ℕ → ℝ) :
    ∫ z, comb n x φ z * comb m y ψ z = ∑ i ∈ range n, ∑ j ∈ range m, x i * y j * ∫ z, φ i z * ψ j z := by
  rw [int_comb h x (Dec.comb k y).tame]; refine sum_congr rfl fun i hi => ?_
  --> i : ℕ;  hi : i ∈ range n
  --> ⊢ x i * ∫ (z : E), φ i z * comb m y ψ z = ∑ j ∈ range m, x i * y j * ∫ (z : E), φ i z * ψ j z
  rw [int_comm, int_comb k y (h i (mem_range.1 hi)).tame, mul_sum]; /-> ⊢ ∑ i_1 ∈ range m, x i * (y i_1 * ∫ (z : E), ψ i_1 z * φ i z) = … -/ simp only [mul_assoc, int_comm (φ i)]
lemma Dec.lin (hf : Dec f) : Lin fun g : E → ℝ => ∫ z, f z * g z := fun g h c hg hh =>
  ((hf.mul hg.dec).i.add ((hf.mul hh.dec).i.mul c)).val fun z => by ring
lemma cauchy (hf : Dec f) (hg : Dec g) : (∫ z, f z * g z) ^ 2 ≤ (∫ z, f z ^ 2) * ∫ z, g z ^ 2 := by
  have := discrim_le_zero (a := ∫ z, f z ^ 2) (b := 2 * ∫ z, f z * g z) (c := ∫ z, g z ^ 2) fun t => by
    --> t : ℝ  ⊢ 0 ≤ (∫ (z : E), f z ^ 2) * (t * t) + (2 * ∫ (z : E), f z * g z) * t + ∫ (z : E), g z ^ 2
    have := (((hf.sq.i.mul (t * t)).add ((hf.mul hg).i.mul (2 * t))).add hg.sq.i).nonneg fun z => by nlinarith [sq_nonneg (t * f z + g z)]
    --> this : 0 ≤ ((t * t * ∫ (x : E), f x ^ 2) + 2 * t * ∫ (x : E), f x * g x) + ∫ (x : E), g x ^ 2
    linarith
  --> this : discrim (∫ (z : E), f z ^ 2) (2 * ∫ (z : E), f z * g z) (∫ (z : E), g z ^ 2) ≤ 0
  unfold discrim at this; /-> this : (2 * ∫ (z : E), f z * g z) ^ 2 - (4 * ∫ (z : E), f z ^ 2) * ∫ (z : E), g z ^ 2 ≤ 0 -/ linarith
end integrals

lemma amgm {e : ℝ} (h : 0 < e) (a b : ℝ) : 2 * (a * b) ≤ e⁻¹ * (a * a) + e * b ^ 2 := by
  have : e⁻¹ * (a * a) + e * b ^ 2 - 2 * (a * b) = (a - e * b) ^ 2 / e := by field_simp; /-> ⊢ a ^ 2 + e ^ 2 * b ^ 2 - e * a * b * 2 = (a - e * b) ^ 2 -/ ring
  linarith [show 0 ≤ (a - e * b) ^ 2 / e by positivity]
end BX
end

/-! ## One centre: Riccati functions, Wirtinger's inequality and polar coordinates -/
noncomputable section
namespace BX
open Finset Real Filter

/-- What a Riccati function proves about the radial operator with angular momentum `m`, given nodes in `S`. -/
def Ric (k : ℝ) (U : ℝ → ℝ) (m : ℝ) (S : Set ℝ) : Prop :=
  ∀ N N' e : ℝ → ℝ, (∀ r, HasDerivAt N (N' r) r) → (∀ r, 0 ≤ N r) → Continuous e → (∀ z ∈ S, N z = 0) →
    (∀ r y, 0 < r → y * N' r - (y * y / k + r * r * U r - k * m * m) / r * N r ≤ e r) → ∀ᶠ X in atTop, 0 ≤ ∫ r in 0..X, e r

lemma ric_of {k m : ℝ} {U : ℝ → ℝ} {S : Set ℝ} (hk : 0 < k) (n : ℕ) (r a b : ℕ → ℝ) (r0 : r 0 = 0) (b0 : b 0 = 0) (bn : 0 ≤ b n)
    (tail : 0 ≤ r n → ∀ x, r n ≤ x → U x ≤ 0) (mono : ∀ i < n, r i < r (i + 1)) (jump : ∀ i < n, a i ≤ b i ∨ r i ∈ S)
    (cell : ∀ i < n, 0 ≤ r i → ∀ x, r i ≤ x → x ≤ r (i + 1) → ∀ s, s = (b (i + 1) - a i) / (r (i + 1) - r i) →
      x * s + (a i + s * (x - r i)) * (a i + s * (x - r i)) / k + x * x * U x ≤ k * m * m) : Ric k U m S := by
  intro N N' e hN pos he hS h
  --> N N' e : ℝ → ℝ;  hN : ∀ (r : ℝ), HasDerivAt N (N' r) r;  pos : ∀ (r : ℝ), 0 ≤ N r;  he : Continuous e
  --> hS : ∀ z ∈ S, N z = 0
  --> h : ∀ (r y : ℝ), 0 < r → y * N' r - (y * y / k + r * r * U r - k * m * m) / r * N r ≤ e r
  --> ⊢ ∀ᶠ (X : ℝ) in atTop, 0 ≤ ∫ (r : ℝ) in 0..X, e r
  have key : ∀ i ≤ n, 0 ≤ r i ∧ b i * N (r i) ≤ ∫ x in 0..r i, e x := by
    intro i; induction i with
    --> ⊢ 0 ≤ n → 0 ≤ r 0 ∧ b 0 * N (r 0) ≤ ∫ (x : ℝ) in 0..r 0, e x
    | zero => simp [r0, b0]
    | succ i ih =>
      --> i : ℕ;  ih : i ≤ n → 0 ≤ r i ∧ b i * N (r i) ≤ ∫ (x : ℝ) in 0..r i, e x
      --> ⊢ i + 1 ≤ n → 0 ≤ r (i + 1) ∧ b (i + 1) * N (r (i + 1)) ≤ ∫ (x : ℝ) in 0..r (i + 1), e x
      intro hi; obtain ⟨p, q⟩ := ih (by omega); have lt := mono i hi
      --> hi : i + 1 ≤ n;  p : 0 ≤ r i;  q : b i * N (r i) ≤ ∫ (x : ℝ) in 0..r i, e x;  lt : r i < r (i + 1)
      refine ⟨by linarith, ?_⟩
      --> ⊢ b (i + 1) * N (r (i + 1)) ≤ ∫ (x : ℝ) in 0..r (i + 1), e x
      set s := (b (i + 1) - a i) / (r (i + 1) - r i) with hs
      have d (x) : HasDerivAt (fun x => (a i + s * (x - r i)) * N x) (s * 1 * N x + (a i + s * (x - r i)) * N' x) x :=
        ((((hasDerivAt_id' x).sub_const (r i)).const_mul s).const_add (a i)).mul (hN x)
      have := intervalIntegral.sub_le_integral_of_hasDeriv_right_of_le lt.le (fun x _ => (d x).continuousAt.continuousWithinAt)
        (fun x _ => (d x).hasDerivWithinAt) he.integrableOn_Icc fun x hx => by
          --> x : ℝ;  hx : x ∈ Set.Ioo (r i) (r (i + 1))  ⊢ s * 1 * N x + (a i + s * (x - r i)) * N' x ≤ e x
          have x0 : 0 < x := p.trans_lt hx.1
          have c := cell i hi p x hx.1.le hx.2.le s hs
          --> c : x * s + (a i + s * (x - r i)) * (a i + s * (x - r i)) / k + x * x * U x ≤ k * m * m
          have c' : ((a i + s * (x - r i)) * (a i + s * (x - r i)) / k + x * x * U x - k * m * m) / x ≤ -s := by
            rw [div_le_iff₀ x0]; /-> ⊢ (a i + s * (x - r i)) * (a i + s * (x - r i)) / k + x * x * U x - k * m * m ≤ -s * x -/ linarith
          linarith [h x (a i + s * (x - r i)) x0, mul_le_mul_of_nonneg_right c' (pos x)]
      --> this : (a i + s * (r (i + 1) - r i)) * N (r (i + 1)) - (a i + s * (r i - r i)) * N (r i) ≤ ∫ (y : ℝ) in r i..r (i + 1), e y
      have e1 : a i + s * (r (i + 1) - r i) = b (i + 1) := by rw [hs, div_mul_cancel₀ _ (by linarith)]; /-> ⊢ a i + (b (i + 1) - a i) = b (i + 1) -/ ring
      have e2 : a i * N (r i) ≤ b i * N (r i) := by
        rcases jump i hi with j | j
        --> j : a i ≤ b i
        · exact mul_le_mul_of_nonneg_right j (pos _)
        --> j : r i ∈ S
        · simp [hS _ j]
      rw [← intervalIntegral.integral_add_adjacent_intervals (b := r i) (he.intervalIntegrable _ _) (he.intervalIntegrable _ _)]
      --> ⊢ b (i + 1) * N (r (i + 1)) ≤ (∫ (x : ℝ) in 0..r i, e x) + ∫ (x : ℝ) in r i..r (i + 1), e x
      rw [e1] at this; /-> this : b (i + 1) * N (r (i + 1)) - (a i + s * (r i - r i)) * N (r i) ≤ ∫ (y : ℝ) in r i..r (i + 1), e y -/ linarith
  obtain ⟨p, q⟩ := key n le_rfl
  --> p : 0 ≤ r n;  q : b n * N (r n) ≤ ∫ (x : ℝ) in 0..r n, e x
  filter_upwards [eventually_ge_atTop (r n)] with X hX
  --> X : ℝ;  hX : r n ≤ X
  rw [← intervalIntegral.integral_add_adjacent_intervals (b := r n) (he.intervalIntegrable _ _) (he.intervalIntegrable _ _),
    intervalIntegral.integral_of_le hX]
  --> ⊢ 0 ≤ (∫ (x : ℝ) in 0..r n, e x) + ∫ (x : ℝ) in Set.Ioc (r n) X, e x ∂volume
  refine add_nonneg ((mul_nonneg bn (pos _)).trans q) (setIntegral_nonneg measurableSet_Ioc fun x hx => ?_)
  --> x : ℝ;  hx : x ∈ Set.Ioc (r n) X  ⊢ 0 ≤ e x
  have x0 : 0 < x := p.trans_lt hx.1
  have c : (0 * 0 / k + x * x * U x - k * m * m) / x ≤ 0 := div_nonpos_of_nonpos_of_nonneg (by
    --> ⊢ 0 * 0 / k + x * x * U x - k * m * m ≤ 0
    have := mul_nonpos_of_nonneg_of_nonpos (mul_self_nonneg x) (tail p x hx.1.le)
    --> this : x * x * U x ≤ 0
    simp only [mul_zero, zero_div]; linarith [mul_nonneg hk.le (mul_self_nonneg m)]) x0.le
  linarith [h x 0 x0, mul_nonpos_of_nonpos_of_nonneg c (pos x)]

lemma wirtinger0 {f f' : ℝ → ℝ} (hf : ∀ x, HasDerivAt f (f' x) x) (c : Continuous f') {a T : ℝ} (hT : 0 < T) (p : f (a + T) = f a)
    (z : ∫ x in a..a + T, f x = 0) : (2 * π / T) ^ 2 * ∫ x in a..a + T, f x ^ 2 ≤ ∫ x in a..a + T, f' x ^ 2 := by
  have hab : a < a + T := by linarith
  have P {g : ℝ → ℝ} (c : Continuous g) := hasSum_sq_fourierCoeffOn (f := fun x => (g x : ℂ)) hab
    ((memLp_two_iff_integrable_sq_norm (by fun_prop)).2 (Continuous.integrableOn_Ioc (by fun_prop)))
  --> P : ∀ {g : ℝ → ℝ}, Continuous g → HasSum (fun i => ‖fourierCoeffOn hab (fun x => ↑(g x)) i‖ ^ 2) ((a + T - a)⁻¹ • ∫ (x : ℝ) in a..a + T, ‖↑(g x)‖ ^ 2)
  have := hasSum_le (fun n => ?_) ((P (continuous_iff_continuousAt.2 fun x => (hf x).continuousAt)).mul_left ((2 * π / T) ^ 2)) (P c)
  --> this : (2 * π / T) ^ 2 * (a + T - a)⁻¹ • ∫ (x : ℝ) in a..a + T, ‖↑(f x)‖ ^ 2 ≤ (a + T - a)⁻¹ • ∫ (x : ℝ) in a..a + T, ‖↑(f' x)‖ ^ 2
  · simp only [Complex.norm_real, norm_eq_abs, sq_abs, add_sub_cancel_left, smul_eq_mul] at this
    --> this : (2 * π / T) ^ 2 * (T⁻¹ * ∫ (x : ℝ) in a..a + T, f x ^ 2) ≤ T⁻¹ * ∫ (x : ℝ) in a..a + T, f' x ^ 2
    rw [mul_left_comm] at this; /-> this : T⁻¹ * ((2 * π / T) ^ 2 * ∫ (x : ℝ) in a..a + T, f x ^ 2) ≤ T⁻¹ * ∫ (x : ℝ) in a..a + T, f' x ^ 2 -/ exact le_of_mul_le_mul_left this (by positivity)
  --> n : ℤ
  --> ⊢ (2 * π / T) ^ 2 * ‖fourierCoeffOn hab (fun x => ↑(f x)) n‖ ^ 2 ≤ ‖fourierCoeffOn hab (fun x => ↑(f' x)) n‖ ^ 2
  by_cases hn : n = 0
  --> hn : n = 0
  · rw [fourierCoeffOn_eq_integral (fun x => (f x : ℂ))]; /-> ⊢ (2 * π / T) ^ 2 * ‖(1 / (a + T - a)) • ∫ (x : ℝ) in a..a + T, (fourier (-n)) ↑x • ↑(f x)‖ ^ 2 ≤ … -/ simp [hn, intervalIntegral.integral_ofReal, z]
  --> hn : ¬n = 0
  rw [fourierCoeffOn_of_hasDerivAt hab hn (fun x _ => (hf x).ofReal_comp) (Continuous.intervalIntegrable (by fun_prop) _ _), ← mul_pow]
  --> ⊢ (2 * π / T * ‖1 / (-2 * ↑π * Complex.I * ↑n) * ((fourier (-n)) ↑a * (↑(f (a + T)) - ↑(f a)) - (↑(a + T) - ↑a) * …)‖) ^ 2 ≤ ‖fourierCoeffOn hab (fun x => ↑(f' x)) n‖ ^ 2
  gcongr
  --> ⊢ 2 * π / T * … ≤ …
  have h1 : (1 : ℝ) ≤ |(n : ℝ)| := by exact_mod_cast Int.one_le_abs hn
  refine le_trans (le_of_eq ?_) (div_le_self (norm_nonneg _) h1)
  --> ⊢ … = … / |↑n|
  simp [p, abs_of_pos hT, abs_of_pos pi_pos]; /-> ⊢ 2 * π / T * (|↑n|⁻¹ * (π⁻¹ * 2⁻¹) * (T * …)) = ‖fourierCoeffOn hab (fun x => ↑(f' x)) n‖ / |↑n| -/ field_simp

lemma wirtinger {f f' : ℝ → ℝ} (hf : ∀ x, HasDerivAt f (f' x) x) (c : Continuous f') {m : ℕ} (hm : 0 < m) (p : f.Periodic (2 * π / m))
    (z : ∫ x in -π..π, f x = 0) : (m : ℝ) ^ 2 * ∫ x in -π..π, f x ^ 2 ≤ ∫ x in -π..π, f' x ^ 2 := by
  have m0 : (0 : ℝ) < m := by exact_mod_cast hm
  have c0 : Continuous f := continuous_iff_continuousAt.2 fun x => (hf x).continuousAt
  have P (g : ℝ → ℝ) (c : Continuous g) (p : g.Periodic (2 * π / m)) : ∫ x in -π..π, g x = m * ∫ x in -π..-π + 2 * π / m, g x := by
    have := p.intervalIntegral_add_zsmul_eq m (-π) c.intervalIntegrable
    --> this : ∫ (x : ℝ) in -π..-π + ↑m • (2 * π / ↑m), g x = ↑m • ∫ (x : ℝ) in -π..-π + 2 * π / ↑m, g x
    simp only [zsmul_eq_mul, Int.cast_natCast] at this
    --> this : ∫ (x : ℝ) in -π..-π + ↑m * (2 * π / ↑m), g x = ↑m * ∫ (x : ℝ) in -π..-π + 2 * π / ↑m, g x
    rw [← this]; congr 1; field_simp; /-> ⊢ 1 = -1 + 2 -/ ring
  have p' : f'.Periodic (2 * π / m) := fun x => by
    --> x : ℝ  ⊢ f' (x + 2 * π / ↑m) = f' x
    have := (hf (x + 2 * π / m)).comp_add_const x _
    --> this : HasDerivAt (fun x => f (x + 2 * π / ↑m)) (f' (x + 2 * π / ↑m)) x
    rw [p.funext] at this; /-> this : HasDerivAt f (f' (x + 2 * π / ↑m)) x -/ exact this.unique (hf x)
  rw [P _ c0 p] at z
  --> z : ↑m * ∫ (x : ℝ) in -π..-π + 2 * π / ↑m, f x = 0
  have := wirtinger0 hf c (a := -π) (T := 2 * π / m) (by positivity) (p _) ((mul_eq_zero.1 z).resolve_left m0.ne')
  --> this : (2 * π / (2 * π / ↑m)) ^ 2 * ∫ (x : ℝ) in -π..-π + 2 * π / ↑m, f x ^ 2 ≤ ∫ (x : ℝ) in -π..-π + 2 * π / ↑m, f' x ^ 2
  rw [show 2 * π / (2 * π / m) = m by field_simp] at this
  --> this : ↑m ^ 2 * ∫ (x : ℝ) in -π..-π + 2 * π / ↑m, f x ^ 2 ≤ ∫ (x : ℝ) in -π..-π + 2 * π / ↑m, f' x ^ 2
  rw [P (fun x => f x ^ 2) (by fun_prop) fun x => by simp only [p x], P (fun x => f' x ^ 2) (by fun_prop) fun x => by simp only [p' x], mul_left_comm]
  --> ⊢ ↑m * (↑m ^ 2 * ∫ (x : ℝ) in -π..-π + 2 * π / ↑m, f x ^ 2) ≤ ↑m * ∫ (x : ℝ) in -π..-π + 2 * π / ↑m, f' x ^ 2
  gcongr

def ang : Measure ℝ := volume.restrict (Set.Ioc (-π) π)
lemma angI {f : ℝ → ℝ} (c : Continuous f) : HasInt ang f (∫ x in -π..π, f x) :=
  ⟨c.integrableOn_Ioc, (intervalIntegral.integral_of_le (by linarith [pi_pos])).symm⟩
lemma ang_deriv {F F' : ℝ → ℝ → ℝ} (c : Continuous fun p : ℝ × ℝ => F p.1 p.2) (c' : Continuous fun p : ℝ × ℝ => F' p.1 p.2)
    (h : ∀ r t, HasDerivAt (F · t) (F' r t) r) (r : ℝ) : HasDerivAt (fun r => ∫ t in -π..π, F r t) (∫ t in -π..π, F' r t) r := by
  obtain ⟨C, hC⟩ := ((isCompact_closedBall r 1).prod (isCompact_uIcc (a := -π) (b := π))).exists_bound_of_continuousOn c'.continuousOn
  --> C : ℝ;  hC : ∀ x ∈ Metric.closedBall r 1 ×ˢ Set.uIcc (-π) π, ‖F' x.1 x.2‖ ≤ C
  have k (r) : Continuous (F r) := c.comp (.prodMk_right r)
  exact (intervalIntegral.hasDerivAt_integral_of_dominated_loc_of_deriv_le (bound := fun _ => C) (Metric.closedBall_mem_nhds r one_pos)
    (.of_forall fun r => (k r).aestronglyMeasurable) ((k r).intervalIntegrable _ _) (c'.comp (.prodMk_right r)).aestronglyMeasurable
    (.of_forall fun t ht x hx => hC (x, t) ⟨hx, Set.uIoc_subset_uIcc ht⟩) intervalIntegrable_const (.of_forall fun t _ x _ => h x t)).2

lemma polar_core {k : ℝ} {U : ℝ → ℝ} {m : ℕ} {S : Set ℝ} (hk : 0 < k) (hU : Continuous U) (hm : 0 < m) (h0 : Ric k U 0 S) (h1 : Ric k U m {0})
    {F A B : ℝ × ℝ → ℝ} (cF : Continuous F) (cA : Continuous A) (cB : Continuous B) (dA : ∀ r t, HasDerivAt (fun r => F (r, t)) (A (r, t)) r)
    (dB : ∀ r t, HasDerivAt (fun t => F (r, t)) (r * B (r, t)) t) (per : ∀ r t, F (r, t + 2 * π / m) = F (r, t))
    (hS : ∀ r ∈ S, ∫ t in -π..π, F (r, t) = 0) :
    ∀ᶠ X in atTop, 0 ≤ ∫ r in 0..X, ∫ t in -π..π, r * (k * (A (r, t) ^ 2 + B (r, t) ^ 2) - U r * F (r, t) ^ 2) := by
  let a r := (2 * π)⁻¹ * ∫ t in -π..π, F (r, t)
  let b r := (2 * π)⁻¹ * ∫ t in -π..π, A (r, t)
  have da (r) : HasDerivAt a (b r) r := (ang_deriv (F := fun r t => F (r, t)) cF cA dA r).const_mul _
  have ca : Continuous a := by unfold a; /-> ⊢ Continuous fun r => (2 * π)⁻¹ * ∫ (t : ℝ) in -π..π, F (r, t) -/ fun_prop
  have cb : Continuous b := by unfold b; /-> ⊢ Continuous fun r => (2 * π)⁻¹ * ∫ (t : ℝ) in -π..π, A (r, t) -/ fun_prop
  have one : HasInt ang (fun _ => 1) (2 * π) := (angI continuous_const).congr (fun _ => rfl) (by simp; /-> ⊢ π + π = 2 * π -/ ring)
  --> one : HasInt ang (fun x => 1) (2 * π)
  have ia (r) : HasInt ang (fun t => F (r, t) - a r) 0 :=
    ((angI (f := fun t => F (r, t)) (by fun_prop)).sub (one.mul (a r))).congr (by simp) (by unfold a; field_simp; /-> r : ℝ  ⊢ (∫ (x : ℝ) in -π..π, F (r, x)) * (1 - 1) = 0 -/ ring)
  have ib (r) : HasInt ang (fun t => A (r, t) - b r) 0 :=
    ((angI (f := fun t => A (r, t)) (by fun_prop)).sub (one.mul (b r))).congr (by simp) (by unfold b; field_simp; /-> r : ℝ  ⊢ (∫ (x : ℝ) in -π..π, A (r, x)) * (1 - 1) = 0 -/ ring)
  have aS : ∀ r ∈ S, a r = 0 := fun r hr => by simp [a, hS r hr]
  clear_value a b
  have pt {r : ℝ} (hr : 0 < r) (y u v m : ℝ) : y * (v * u + u * v) - (y * y / k + r * r * U r - k * m * m) / r * (u * u) ≤
      r * (k * v ^ 2 - U r * u ^ 2) + k / r * (m ^ 2 * u ^ 2) := by
    rw [← sub_nonneg]; refine le_of_le_of_eq (b := (k * r * v - y * u) ^ 2 / (k * r)) (by positivity) ?_
    --> ⊢ (k * r * v - y * u) ^ 2 / (k * r) = … - (y * (v * u + u * v) - (y * y / k + r * r * U r - k * m * m) / r * (u * u))
    field_simp; /-> ⊢ (k * r * v - y * u) ^ 2 = k * (r ^ 2 * (k * v ^ 2 - u ^ 2 * U r) + k * u ^ 2 * m ^ 2) - u * (k * r * v * y * (1 + 1) - u * (y ^ 2 + k * r ^ 2 * U r - k ^ 2 * m ^ 2)) -/ ring
  have W (r) := wirtinger (f := fun t => F (r, t) - a r) (fun t => (dB r t).sub_const _) (by fun_prop) hm (fun t => by simp only [per])
    ((angI (by fun_prop)).2.symm.trans (ia r).2)
  --> W : ∀ (r : ℝ), ↑m ^ 2 * ∫ (x : ℝ) in -π..π, (F (r, x) - a r) ^ 2 ≤ ∫ (x : ℝ) in -π..π, (r * B (r, x)) ^ 2
  have c0 : Continuous fun r => r * (k * b r ^ 2 - U r * a r ^ 2) := by fun_prop
  have c1 : Continuous fun r => ∫ t in -π..π, r * (k * (A (r, t) ^ 2 + B (r, t) ^ 2) - U r * F (r, t) ^ 2) := by fun_prop
  have e0 := h0 (fun r => a r * a r) _ _ (fun r => (da r).mul (da r)) (fun _ => mul_self_nonneg _) c0 (fun r hr => by simp [aS r hr])
    fun r y hr => (pt hr y _ _ _).trans (by simp)
  --> e0 : ∀ᶠ (X : ℝ) in atTop, 0 ≤ ∫ (r : ℝ) in 0..X, r * (k * b r ^ 2 - U r * a r ^ 2)
  have e1 := h1 _ _ (fun r => (∫ t in -π..π, r * (k * (A (r, t) ^ 2 + B (r, t) ^ 2) - U r * F (r, t) ^ 2)) - 2 * π * (r * (k * b r ^ 2 - U r * a r ^ 2)))
    (ang_deriv (F := fun r t => (F (r, t) - a r) * (F (r, t) - a r))
    (F' := fun r t => (A (r, t) - b r) * (F (r, t) - a r) + (F (r, t) - a r) * (A (r, t) - b r)) (by fun_prop) (by fun_prop)
    fun r t => ((dA r t).sub (da r)).mul ((dA r t).sub (da r))) (fun r => (angI (by fun_prop)).nonneg fun _ => mul_self_nonneg _)
    (c1.sub (continuous_const.mul c0)) ?_ ?_
  --> e1 : ∀ᶠ (X : ℝ) in atTop, 0 ≤ ∫ (r : ℝ) in 0..X, (∫ (t : ℝ) in -π..π, r * (k * (A (r, t) ^ 2 + B (r, t) ^ 2) - U r * F (r, t) ^ 2)) - 2 * π * (r * (k * b r ^ 2 - U r * a r ^ 2))
  · filter_upwards [e0, e1] with X p q
    --> X : ℝ;  p : 0 ≤ ∫ (r : ℝ) in 0..X, r * (k * b r ^ 2 - U r * a r ^ 2)
    --> q : 0 ≤ ∫ (r : ℝ) in 0..X, (∫ (t : ℝ) in -π..π, r * (k * (A (r, t) ^ 2 + B (r, t) ^ 2) - U r * F (r, t) ^ 2)) - 2 * π * (r * (k * b r ^ 2 - U r * a r ^ 2))
    rw [intervalIntegral.integral_sub (c1.intervalIntegrable _ _) ((c0.intervalIntegrable _ _).const_mul _), intervalIntegral.integral_const_mul (2 * π)] at q
    --> q : 0 ≤ (∫ (x : ℝ) in 0..X, ∫ (t : ℝ) in -π..π, x * (k * (A (x, t) ^ 2 + B (x, t) ^ 2) - U x * F (x, t) ^ 2)) - 2 * π * ∫ (x : ℝ) in 0..X, x * (k * b x ^ 2 - U x * a x ^ 2)
    linarith [mul_nonneg pi_pos.le p]
  --> ⊢ ∀ z ∈ {0}, ∫ (t : ℝ) in -π..π, (F (z, t) - a z) * (F (z, t) - a z) = 0
  · rintro _ rfl
    --> ⊢ ∫ (t : ℝ) in -π..π, (F (0, t) - a 0) * (F (0, t) - a 0) = 0
    refine le_antisymm ?_ ((angI (by fun_prop)).nonneg fun _ => mul_self_nonneg _)
    --> ⊢ ∫ (t : ℝ) in -π..π, (F (0, t) - a 0) * (F (0, t) - a 0) ≤ 0
    refine le_of_mul_le_mul_left (a := (m : ℝ) ^ 2) ?_ (by positivity)
    --> ⊢ ↑m ^ 2 * ∫ (t : ℝ) in -π..π, (F (0, t) - a 0) * (F (0, t) - a 0) ≤ ↑m ^ 2 * 0
    simpa [pow_two] using W 0
  --> ⊢ ∀ (r y : ℝ), 0 < r → (y * ∫ (t : ℝ) in -π..π, (A (r, t) - b r) * (F (r, t) - a r) + (F (r, t) - a r) * (A (r, t) - b r)) - (y * y / k + r * r * U r - k * ↑m * ↑m) / r * ∫ (t : ℝ) in -π..π, (F (r, t) - a r) * (F (r, t) - a r) ≤ (∫ (t : ℝ) in -π..π, …) - 2 * π * (r * (k * b r ^ 2 - U r * a r ^ 2))
  · intro r y hr
    --> r y : ℝ;  hr : 0 < r
    have := (((angI (f := fun t => (A (r, t) - b r) * (F (r, t) - a r) + (F (r, t) - a r) * (A (r, t) - b r)) (by fun_prop)).mul y).sub
      ((angI (f := fun t => (F (r, t) - a r) * (F (r, t) - a r)) (by fun_prop)).mul ((y * y / k + r * r * U r - k * m * m) / r))).le
      (((((angI (f := fun t => r * (k * (A (r, t) ^ 2 + B (r, t) ^ 2) - U r * F (r, t) ^ 2)) (by fun_prop)).sub
      (one.mul (r * (k * b r ^ 2 - U r * a r ^ 2)))).sub ((ib r).mul (2 * r * k * b r))).add ((ia r).mul (2 * r * U r * a r))).add
      ((((angI (f := fun t => (F (r, t) - a r) ^ 2) (by fun_prop)).mul (m ^ 2)).sub (angI (f := fun t => (r * B (r, t)) ^ 2) (by fun_prop))).mul (k / r)))
      fun t => (pt hr y _ _ _).trans (le_of_eq (by field_simp; /-> t : ℝ  ⊢ r ^ 2 * (k * (A (r, t) - b r) ^ 2 - U r * (F (r, t) - a r) ^ 2) + k * (F (r, t) - a r) ^ 2 * ↑m ^ 2 = r ^ 2 * (k * (A (r, t) ^ 2 + B (r, t) ^ 2) - U r * F (r, t) ^ 2 - (k * b r ^ 2 - U r * a r ^ 2) - k * b r * (A (r, t) - b r) * 2 + U r * a r * (F (r, t) - a r) * 2) + k * ((F (r, t) - a r) ^ 2 * ↑m ^ 2 - r ^ 2 * B (r, t) ^ 2) -/ ring))
    linarith [mul_le_mul_of_nonneg_left (W r) (show 0 ≤ k / r by positivity)]

/-- The squared gradient in the plane. -/
def gs (f : ℂ → ℝ) (z : ℂ) : ℝ := D f 1 z ^ 2 + D f .I z ^ 2
lemma gs_nonneg (f : ℂ → ℝ) (z : ℂ) : 0 ≤ gs f z := by unfold gs; /-> ⊢ 0 ≤ D f 1 z ^ 2 + D f Complex.I z ^ 2 -/ positivity
lemma Sm.gs {f : ℂ → ℝ} (h : Sm f) : Dec (gs f) := (h.d _).sq.add (h.d _).sq
def cis (t : ℝ) : ℂ := Complex.exp (t * .I)
@[simp] lemma norm_cis (t : ℝ) : ‖cis t‖ = 1 := by simp [cis]
lemma cis_add (s t : ℝ) : cis (s + t) = cis t * cis s := by simp [cis, ← Complex.exp_add, add_mul, add_comm]
@[fun_prop] lemma cis_cont : Continuous cis := by unfold cis; fun_prop
lemma rot_sq (L : ℂ →L[ℝ] ℝ) {c : ℂ} (h : ‖c‖ = 1) : L c ^ 2 + L (c * .I) ^ 2 = L 1 ^ 2 + L .I ^ 2 := by
  have e (c : ℂ) : L c = c.re * L 1 + c.im * L .I := by
    rw [← smul_eq_mul, ← smul_eq_mul, ← L.map_smul, ← L.map_smul, ← L.map_add]; /-> ⊢ L c = L (c.re • 1 + c.im • Complex.I) -/ simp
  have : c.re * c.re + c.im * c.im = 1 := by rw [← Complex.normSq_apply, ← Complex.sq_norm, h, one_pow]
  rw [e c, e (c * .I), Complex.mul_I_re, Complex.mul_I_im]; /-> ⊢ (c.re * L 1 + c.im * L Complex.I) ^ 2 + (-c.im * L 1 + c.re * L Complex.I) ^ 2 = L 1 ^ 2 + L Complex.I ^ 2 -/ linear_combination (L 1 ^ 2 + L .I ^ 2) * this
def circ (r : ℝ) (f : ℂ → ℝ) : ℝ := ∫ t in -π..π, f (r • cis t)

/-- `k p² - U` is nonnegative on functions with `m`-fold symmetry whose means vanish on the circles with radii in `S`. -/
def OneC (k : ℝ) (U : ℝ → ℝ) (m : ℕ) (S : Set ℝ) : Prop :=
  ∀ f : ℂ → ℝ, Sm f → (∀ z, f (cis (2 * π / m) * z) = f z) → (∀ r ∈ S, circ r f = 0) → 0 ≤ ∫ z, k * gs f z - U ‖z‖ * f z ^ 2

lemma oneC_of {k : ℝ} {U : ℝ → ℝ} {m : ℕ} {S : Set ℝ} (hk : 0 < k) (hU : Continuous U) (hm : 0 < m) (h0 : Ric k U 0 S) (h1 : Ric k U m {0}) :
    OneC k U m S := by
  intro f hf per hS
  --> f : ℂ → ℝ;  hf : Sm f;  per : ∀ (z : ℂ), f (cis (2 * π / ↑m) * z) = f z;  hS : ∀ r ∈ S, circ r f = 0
  --> ⊢ 0 ≤ ∫ (z : ℂ), k * gs f z - U ‖z‖ * f z ^ 2
  have c0 := hf.cont
  --> c0 : Continuous f
  have c1 := hf.cd.continuous_fderiv one_ne_zero
  --> c1 : Continuous (fderiv ℝ f)
  have key := polar_core hk hU hm h0 h1 (F := fun p => f (p.1 • cis p.2)) (A := fun p => fderiv ℝ f (p.1 • cis p.2) (cis p.2))
    (B := fun p => fderiv ℝ f (p.1 • cis p.2) (cis p.2 * .I)) (by fun_prop) (by fun_prop) (by fun_prop)
    (fun r t => (hf.has _).comp_hasDerivAt r (((hasDerivAt_id' r).smul_const (cis t)).congr_deriv (one_smul _ _)))
    (fun r t => by
      --> r t : ℝ
      --> ⊢ HasDerivAt (fun t => f ((r, t).1 • cis (r, t).2)) (r * (fderiv ℝ f ((r, t).1 • cis (r, t).2)) (cis (r, t).2 * Complex.I)) t
      have : HasDerivAt cis (cis t * .I) t := ((hasDerivAt_id' t).ofReal_comp.mul_const Complex.I).cexp.congr_deriv (by simp [cis])
      exact ((hf.has _).comp_hasDerivAt t (this.const_smul r)).congr_deriv (map_smul _ _ _))
    (fun r t => by simp only [cis_add]; rw [← mul_smul_comm, per]) hS
  --> key : ∀ᶠ (X : ℝ) in atTop, 0 ≤ ∫ (r : ℝ) in 0..X, ∫ (t : ℝ) in -π..π, r * (k * ((fderiv ℝ f ((r, t).1 • cis (r, t).2)) (cis (r, t).2) ^ 2 + (fderiv ℝ f ((r, t).1 • cis (r, t).2)) (cis (r, t).2 * Complex.I) ^ 2) - U r * f ((r, t).1 • cis (r, t).2) ^ 2)
  rw [← Complex.integral_comp_polarCoord_symm, setIntegral_congr_fun (g := fun p : ℝ × ℝ => p.1 * (k * (fderiv ℝ f (p.1 • cis p.2) (cis p.2) ^ 2 +
    fderiv ℝ f (p.1 • cis p.2) (cis p.2 * .I) ^ 2) - U p.1 * f (p.1 • cis p.2) ^ 2)) polarCoord.open_target.measurableSet fun p hp => by
      --> p : ℝ × ℝ;  hp : p ∈ polarCoord.target
      --> ⊢ p.1 • (k * gs f (↑Complex.polarCoord.symm p) - U ‖↑Complex.polarCoord.symm p‖ * f (↑Complex.polarCoord.symm p) ^ 2) = (fun p => p.1 * (k * ((fderiv ℝ f (p.1 • cis p.2)) (cis p.2) ^ 2 + (fderiv ℝ f (p.1 • cis p.2)) (cis p.2 * Complex.I) ^ 2) - U p.1 * f (p.1 • cis p.2) ^ 2)) p
      have e : Complex.polarCoord.symm p = p.1 • cis p.2 := by simp [cis, Complex.exp_mul_I]; /-> ⊢ ↑p.1 * (Complex.cos ↑p.2 + Complex.sin ↑p.2 * Complex.I) = ↑p.1 * Complex.cos ↑p.2 + ↑p.1 * (Complex.sin ↑p.2 * Complex.I) -/ ring
      simp only [e, rot_sq _ (norm_cis _), norm_smul, norm_cis, norm_of_nonneg (le_of_lt hp.1), mul_one]; /-> ⊢ p.1 • (k * gs f (p.1 • cis p.2) - U p.1 * f (p.1 • cis p.2) ^ 2) = p.1 * (k * ((fderiv ℝ f (p.1 • cis p.2)) 1 ^ 2 + (fderiv ℝ f (p.1 • cis p.2)) Complex.I ^ 2) - U p.1 * f (p.1 • cis p.2) ^ 2) -/ rfl]
  --> ⊢ 0 ≤ ∫ (x : ℝ × ℝ) in polarCoord.target, x.1 * (k * ((fderiv ℝ f (x.1 • cis x.2)) (cis x.2) ^ 2 + (fderiv ℝ f (x.1 • cis x.2)) (cis x.2 * Complex.I) ^ 2) - U x.1 * f (x.1 • cis x.2) ^ 2) ∂volume
  rw [polarCoord_target, Measure.volume_eq_prod, ← Measure.prod_restrict, Measure.restrict_congr_set Ioo_ae_eq_Ioc]
  --> ⊢ 0 ≤ ∫ (x : ℝ × ℝ), … ∂(volume.restrict (Set.Ioi 0)).prod (volume.restrict (Set.Ioc (-π) π))
  by_contra neg
  --> neg : ¬0 ≤ ∫ (x : ℝ × ℝ), x.1 * (k * ((fderiv ℝ f (x.1 • cis x.2)) (cis x.2) ^ 2 + (fderiv ℝ f (x.1 • cis x.2)) (cis x.2 * Complex.I) ^ 2) - U x.1 * f (x.1 • cis x.2) ^ 2) ∂(volume.restrict (Set.Ioi 0)).prod (volume.restrict (Set.Ioc (-π) π))
  --> ⊢ False
  have i := Integrable.of_integral_ne_zero (not_le.1 neg).ne
  --> i : Integrable (fun a => a.1 * (k * ((fderiv ℝ f (a.1 • cis a.2)) (cis a.2) ^ 2 + (fderiv ℝ f (a.1 • cis a.2)) (cis a.2 * Complex.I) ^ 2) - U a.1 * f (a.1 • cis a.2) ^ 2)) ((volume.restrict (Set.Ioi 0)).prod (volume.restrict (Set.Ioc (-π) π)))
  refine neg ?_
  --> ⊢ 0 ≤ ∫ (x : ℝ × ℝ), x.1 * (k * ((fderiv ℝ f (x.1 • cis x.2)) (cis x.2) ^ 2 + (fderiv ℝ f (x.1 • cis x.2)) (cis x.2 * Complex.I) ^ 2) - U x.1 * f (x.1 • cis x.2) ^ 2) ∂(volume.restrict (Set.Ioi 0)).prod (volume.restrict (Set.Ioc (-π) π))
  rw [integral_prod _ i]
  --> ⊢ 0 ≤ ∫ (x : ℝ) in Set.Ioi 0, ∫ (y : ℝ) in Set.Ioc (-π) π, (x, y).1 * (k * ((fderiv ℝ f ((x, y).1 • cis (x, y).2)) (cis (x, y).2) ^ 2 + (fderiv ℝ f ((x, y).1 • cis (x, y).2)) (cis (x, y).2 * Complex.I) ^ 2) - U (x, y).1 * f ((x, y).1 • cis (x, y).2) ^ 2)
  refine ge_of_tendsto (intervalIntegral_tendsto_integral_Ioi 0 i.integral_prod_left tendsto_id) ?_
  --> ⊢ ∀ᶠ (c : ℝ) in atTop, 0 ≤ ∫ (x : ℝ) in 0..id c, …
  simpa only [intervalIntegral.integral_of_le (show -π ≤ π by linarith [pi_pos]), id] using key
end BX
end

/-! ## One particle in the plane: Gaussians, Temple's inequality, and localisation at two centres -/
noncomputable section
namespace BX
open Finset Real

lemma gauss_mom {a : ℝ} (h : 0 < a) (c0 c1 c2 c3 c4 : ℝ) :
    ∫ x : ℝ, (c0 + c1 * x + c2 * x ^ 2 + c3 * x ^ 3 + c4 * x ^ 4) * exp (-a * x ^ 2) = √(π / a) * (c0 + c2 / (2 * a) + 3 * c4 / (4 * a ^ 2)) := …  -- left out, as it's proved elsewhere

lemma nsq (z : ℂ) : ‖z‖ ^ 2 = z.re ^ 2 + z.im ^ 2 := by rw [Complex.sq_norm, Complex.normSq_apply]; ring
def term (p c a : ℝ) (x z : ℂ) : ℝ := (p * ‖z - x‖ ^ 2 + c) * exp (-a * ‖z - x‖ ^ 2)
lemma term_S {a : ℝ} (h : 0 < a) (p c : ℝ) (x : ℂ) : IsS (term p c a x) :=
  ((IsS.gauss (f := fun z : ℂ => -a * ‖z‖ ^ 2) (by fun_prop) h fun _ => le_rfl).tmul (g := fun z => p * ‖z‖ ^ 2 + c) (by fun_prop)).shift x
lemma int_plane {f : ℂ → ℝ} (h : Dec f) : ∫ z, f z = ∫ x, ∫ y, f ⟨x, y⟩ := by
  rw [← Complex.volume_preserving_equiv_real_prod.symm.integral_comp']
  --> ⊢ ∫ (x : ℝ × ℝ), f (Complex.measurableEquivRealProd.symm x) ∂volume = ∫ (x : ℝ) (y : ℝ), f { re := x, im := y }
  exact integral_prod _ (Complex.volume_preserving_equiv_real_prod.symm.integrable_comp_of_integrable h.i.1)
lemma int_term2 {a b : ℝ} (ha : 0 < a) (hb : 0 < b) (p c q d : ℝ) (w : ℂ) :
    ∫ z, term p c a (b • w) z * term q d b (-(a • w)) z = π / (a + b) * exp (-(a * b * (a + b) * ‖w‖ ^ 2)) *
      ((p * (1 / (a + b) + b ^ 2 * ‖w‖ ^ 2) + c) * (q * (1 / (a + b) + a ^ 2 * ‖w‖ ^ 2) + d) + p * q * (1 / (a + b) ^ 2 - 2 * a * b * ‖w‖ ^ 2 / (a + b))) := by
  rw [int_plane ((term_S ha _ _ _).dec.mul (term_S hb _ _ _).dec)]
  --> ⊢ ∫ (x : ℝ) (y : ℝ), term p c a (b • w) { re := x, im := y } * term q d b (-(a • w)) { re := x, im := y } = …
  have h : 0 < a + b := by positivity
  obtain ⟨u, v⟩ := w
  --> u v : ℝ
  --> ⊢ ∫ (x : ℝ) (y : ℝ), term p c a (b • { re := u, im := v }) { re := x, im := y } * term q d b (-(a • { re := u, im := v })) { re := x, im := y } = π / (a + b) * rexp (-(a * b * (a + b) * ‖{ re := u, im := v }‖ ^ 2)) * ((p * (1 / (a + b) + b ^ 2 * ‖{ re := u, im := v }‖ ^ 2) + c) * (q * (1 / (a + b) + a ^ 2 * ‖{ re := u, im := v }‖ ^ 2) + d) + p * q * (1 / (a + b) ^ 2 - 2 * a * b * ‖{ re := u, im := v }‖ ^ 2 / (a + b)))
  let K := exp (-(a * b * (a + b) * (u ^ 2 + v ^ 2)))
  have M (K p0 p1 q0 q1 r0 r1 r2 : ℝ) : ∫ x : ℝ, K * ((p0 + p1 * x + p * x ^ 2) * (q0 + q1 * x + q * x ^ 2) + (r0 + r1 * x + r2 * x ^ 2)) * exp (-(a + b) * x ^ 2) =
      √(π / (a + b)) * K * ((p0 + p / (2 * (a + b))) * (q0 + q / (2 * (a + b))) + r0 + (r2 + p1 * q1) / (2 * (a + b)) + p * q / (2 * (a + b) ^ 2)) := by
    refine Eq.trans ?_ ((gauss_mom h (K * (p0 * q0 + r0)) (K * (p0 * q1 + p1 * q0 + r1)) (K * (p0 * q + p1 * q1 + p * q0 + r2)) (K * (p1 * q + p * q1)) (K * p * q)).trans ?_)
    --> ⊢ … = ∫ (x : ℝ), (K * (p0 * q0 + r0) + K * (p0 * q1 + p1 * q0 + r1) * x + K * (p0 * q + p1 * q1 + p * q0 + r2) * x ^ 2 + K * (p1 * q + p * q1) * x ^ 3 + K * p * q * x ^ 4) * rexp (-(a + b) * x ^ 2)
    · congr 1; ext x; /-> x : ℝ  ⊢ K * ((p0 + p1 * x + p * x ^ 2) * (q0 + q1 * x + q * x ^ 2) + (r0 + r1 * x + r2 * x ^ 2)) * rexp (-(a + b) * x ^ 2) = (K * (p0 * q0 + r0) + K * (p0 * q1 + p1 * q0 + r1) * x + K * (p0 * q + p1 * q1 + p * q0 + r2) * x ^ 2 + K * (p1 * q + p * q1) * x ^ 3 + K * p * q * x ^ 4) * rexp (-(a + b) * x ^ 2) -/ ring
    --> ⊢ √(π / (a + b)) * (K * (p0 * q0 + r0) + K * (p0 * q + p1 * q1 + p * q0 + r2) / (2 * (a + b)) + 3 * (K * p * q) / (4 * (a + b) ^ 2)) = …
    · field_simp; /-> ⊢ K * 2 * ((a + b) * ((a + b) * (p0 * q0 + r0) * 2 + (p0 * q + p1 * q1 + q0 * p + r2)) * 4 + q * p * 2 * 3) = K * 4 * (((a + b) * p0 * 2 + p) * ((a + b) * q0 * 2 + q) + (a + b) ^ 2 * r0 * 2 ^ 2 + (a + b) * 2 * (r2 + p1 * q1) + q * p * 2) -/ ring
  have e1 (x y : ℝ) : term p c a (b • ⟨u, v⟩) ⟨x, y⟩ * term q d b (-(a • ⟨u, v⟩)) ⟨x, y⟩ = (K * exp (-(a + b) * x ^ 2)) *
      (((p * ((x - b * u) ^ 2 + (b * v) ^ 2) + c) + (-2 * p * b * v) * y + p * y ^ 2) * ((q * ((x + a * u) ^ 2 + (a * v) ^ 2) + d) + (2 * q * a * v) * y + q * y ^ 2)
      + (0 + 0 * y + 0 * y ^ 2)) * exp (-(a + b) * y ^ 2) := by
    rw [term, term, mul_mul_mul_comm, mul_right_comm (K * _), mul_comm, ← exp_add, ← exp_add, ← exp_add]
    --> ⊢ rexp (-a * ‖{ re := x, im := y } - b • { re := u, im := v }‖ ^ 2 + -b * ‖{ re := x, im := y } - -(a • { re := u, im := v })‖ ^ 2) * ((p * ‖{ re := x, im := y } - b • { re := u, im := v }‖ ^ 2 + c) * (q * ‖{ re := x, im := y } - -(a • { re := u, im := v })‖ ^ 2 + d)) = rexp (-(a * b * (a + b) * (u ^ 2 + v ^ 2)) + -(a + b) * x ^ 2 + -(a + b) * y ^ 2) * …
    congr 2 <;> simp [nsq] <;> ring
  simp only [e1, M]
  --> ⊢ ∫ (x : ℝ), √(π / (a + b)) * (K * rexp (-(a + b) * x ^ 2)) * ((p * ((x - b * u) ^ 2 + (b * v) ^ 2) + c + p / (2 * (a + b))) * (q * ((x + a * u) ^ 2 + (a * v) ^ 2) + d + q / (2 * (a + b))) + 0 + (0 + -2 * p * b * v * (2 * q * a * v)) / (2 * (a + b)) + p * q / (2 * (a + b) ^ 2)) = …
  refine Eq.trans ?_ ((M (√(π / (a + b)) * K) (p * ((b * u) ^ 2 + (b * v) ^ 2) + c + p / (2 * (a + b))) (-2 * p * b * u)
    (q * ((a * u) ^ 2 + (a * v) ^ 2) + d + q / (2 * (a + b))) (2 * q * a * u) ((-2 * p * b * v) * (2 * q * a * v) / (2 * (a + b)) + p * q / (2 * (a + b) ^ 2)) 0 0).trans ?_)
  --> ⊢ … = ∫ (x : ℝ), √(π / (a + b)) * K * ((p * ((b * u) ^ 2 + (b * v) ^ 2) + c + p / (2 * (a + b)) + -2 * p * b * u * x + p * x ^ 2) * (q * ((a * u) ^ 2 + (a * v) ^ 2) + d + q / (2 * (a + b)) + 2 * q * a * u * x + q * x ^ 2) + (-2 * p * b * v * (2 * q * a * v) / (2 * (a + b)) + p * q / (2 * (a + b) ^ 2) + 0 * x + 0 * x ^ 2)) * rexp (-(a + b) * x ^ 2)
  · congr 1; ext x; /-> x : ℝ  ⊢ (long) -/ ring
  --> ⊢ √(π / (a + b)) * (√(π / (a + b)) * K) * ((p * ((b * u) ^ 2 + (b * v) ^ 2) + c + p / (2 * (a + b)) + p / (2 * (a + b))) * (q * ((a * u) ^ 2 + (a * v) ^ 2) + d + q / (2 * (a + b)) + q / (2 * (a + b))) + (-2 * p * b * v * (2 * q * a * v) / (2 * (a + b)) + p * q / (2 * (a + b) ^ 2)) + (0 + -2 * p * b * u * (2 * q * a * u)) / (2 * (a + b)) + p * q / (2 * (a + b) ^ 2)) = …
  · rw [← mul_assoc (√_), mul_self_sqrt (by positivity), nsq]; congr 1; field_simp; ring

def pair (p c a x q d b y : ℝ) : ℝ :=
  let u := 1 / (a + b); let v := (x - y) * (x - y) * u
  π * u * exp (-(a * b * v)) * ((p * u * (1 + b * b * v) + c) * (q * u * (1 + a * a * v) + d) + p * q * u * u * (1 - 2 * (a * b * v)))
def fade (a x s y : ℝ) : ℝ := exp (-(a * s / (a + s) * (x - y) * (x - y)))
def mean (a x s y : ℝ) : ℝ := (a * x + s * y) / (a + s)

lemma int_pair {e : ℂ} (he : ‖e‖ = 1) {a b : ℝ} (ha : 0 < a) (hb : 0 < b) (p c q d x y : ℝ) :
    ∫ z, term p c a (x • e) z * term q d b (y • e) z = pair p c a x q d b y := by
  have h : 0 < a + b := by positivity
  rw [← integral_add_right_eq_self _ (mean a x b y • e)]
  --> ⊢ ∫ (x_1 : ℂ), term p c a (x • e) (x_1 + mean a x b y • e) * term q d b (y • e) (x_1 + mean a x b y • e) ∂volume = pair p c a x q d b y
  refine Eq.trans ?_ ((int_term2 ha hb p c q d (((x - y) / (a + b)) • e)).trans ?_)
  --> ⊢ … = ∫ (z : ℂ), term p c a (b • ((x - y) / (a + b)) • e) z * term q d b (-(a • ((x - y) / (a + b)) • e)) z
  · congr 1; ext z
    --> z : ℂ  ⊢ term p c a (x • e) (z + mean a x b y • e) * term q d b (y • e) (z + mean a x b y • e) = …
    have e1 : z + mean a x b y • e - x • e = z - b • ((x - y) / (a + b)) • e := by unfold mean; match_scalars <;> field_simp; /-> ⊢ a * x + b * y - x * (a + b) = -(b * (x - y)) -/ ring
    have e2 : z + mean a x b y • e - y • e = z - -(a • ((x - y) / (a + b)) • e) := by unfold mean; match_scalars <;> field_simp; /-> ⊢ a * x + b * y - y * (a + b) = a * (x - y) -/ ring
    simp only [term, e1, e2]
  --> ⊢ π / (a + b) * rexp (-(a * b * (a + b) * ‖((x - y) / (a + b)) • e‖ ^ 2)) * ((p * (1 / (a + b) + b ^ 2 * ‖((x - y) / (a + b)) • e‖ ^ 2) + c) * (q * (1 / (a + b) + a ^ 2 * ‖((x - y) / (a + b)) • e‖ ^ 2) + d) + p * q * (1 / (a + b) ^ 2 - 2 * a * b * ‖((x - y) / (a + b)) • e‖ ^ 2 / (a + b))) = pair p c a x q d b y
  · simp only [norm_smul, he, mul_one, norm_eq_abs, sq_abs, pair]
    rw [show a * b * (a + b) * ((x - y) / (a + b)) ^ 2 = a * b * ((x - y) * (x - y) * (1 / (a + b))) by field_simp]
    generalize exp _ = t; /-> t : ℝ  ⊢ (long) -/ field_simp
lemma nsq_sub {e : ℂ} (he : ‖e‖ = 1) (z : ℂ) (x : ℝ) : ‖z - x • e‖ ^ 2 = ‖z‖ ^ 2 - 2 * x * inner ℝ z e + x ^ 2 := by
  rw [norm_sub_sq_real, norm_smul, he, inner_smul_right, norm_eq_abs, mul_one, sq_abs]; /-> ⊢ ‖z‖ ^ 2 - 2 * (x * inner ℝ z e) + x ^ 2 = ‖z‖ ^ 2 - 2 * x * inner ℝ z e + x ^ 2 -/ ring
lemma term_mul {e : ℂ} (he : ‖e‖ = 1) {a s : ℝ} (h : 0 < a + s) (c x y : ℝ) (z : ℂ) :
    term 0 (c * fade a x s y) (a + s) (mean a x s y • e) z = c * (term 0 1 a (x • e) z * term 0 1 s (y • e) z) := by
  simp only [term, zero_mul, zero_add, one_mul, fade, mul_assoc c, ← exp_add, nsq_sub he, mean]; congr 2; field_simp; /-> ⊢ -(a * s * (x - y) ^ 2) + -((a + s) * ((a + s) * ‖z‖ ^ 2 - 2 * (a * x + s * y) * inner ℝ z e) + (a * x + s * y) ^ 2) = (a + s) * (-(a * (‖z‖ ^ 2 - x * 2 * inner ℝ z e + x ^ 2)) + -(s * (‖z‖ ^ 2 - y * 2 * inner ℝ z e + y ^ 2))) -/ ring

def lap (f : ℂ → ℝ) (z : ℂ) : ℝ := D (D f 1) 1 z + D (D f .I) .I z
lemma IsS.lap {f : ℂ → ℝ} (h : IsS f) : IsS (lap f) := ((h.d _).d _).add ((h.d _).d _)
lemma lap_comb {n : ℕ} {φ : ℕ → ℂ → ℝ} (h : ∀ i < n, IsS (φ i)) (x : ℕ → ℝ) : lap (comb n x φ) = comb n x fun i => lap (φ i) := by
  ext z; simp only [lap, D_comb fun i hi => (h i hi).sm, D_comb fun i hi => ((h i hi).d _).sm]
  --> z : ℂ
  --> ⊢ comb n x (fun i => D (D (φ i) 1) 1) z + comb n x (fun i => D (D (φ i) Complex.I) Complex.I) z = comb n x (fun i => lap (φ i)) z
  simp only [comb, lap, mul_add, sum_add_distrib]
lemma lap_term (a : ℝ) (x : ℂ) : lap (term 0 1 a x) = term (4 * a * a) (-4 * a) a x := by
  have h (z : ℂ) := ((((hasFDerivAt_id (𝕜 := ℝ) z).sub_const x).norm_sq).const_mul (-a)).exp
  --> h : ∀ (z : ℂ), HasFDerivAt (fun x_1 => rexp (-a * ‖id x_1 - x‖ ^ 2)) (rexp (-a * ‖id z - x‖ ^ 2) • -a • 2 • (innerSL ℝ) (id z - x) ∘SL ContinuousLinearMap.id ℝ ℂ) z
  have t : term 0 1 a x = fun z => exp (-a * ‖id z - x‖ ^ 2) := by ext z; /-> z : ℂ  ⊢ term 0 1 a x z = rexp (-a * ‖id z - x‖ ^ 2) -/ simp [term]
  have d (v) : D (term 0 1 a x) v = fun z => exp (-a * ‖id z - x‖ ^ 2) * (-2 * a * innerSL ℝ v (id z - x)) := by
    ext z; rw [t, D_of (h z)]; simp; /-> z : ℂ  ⊢ a * (2 * (v.re * z.re + v.im * z.im - (v.re * x.re + v.im * x.im))) = 2 * a * ((z.re - x.re) * v.re + (z.im - x.im) * v.im) -/ ring
  have d2 (v z) := D_of ((h z).fun_mul (((innerSL ℝ v).hasFDerivAt.comp z ((hasFDerivAt_id (𝕜 := ℝ) z).sub_const x)).const_mul (-2 * a))) v
  --> d2 : ∀ (v z : ℂ), D (fun i => rexp (-a * ‖id i - x‖ ^ 2) * (-2 * a * (⇑((innerSL ℝ) v) ∘ fun x_1 => id x_1 - x) i)) v z = (rexp (-a * ‖id z - x‖ ^ 2) • (-2 * a) • (innerSL ℝ) v ∘SL ContinuousLinearMap.id ℝ ℂ + (-2 * a * (⇑((innerSL ℝ) v) ∘ fun x_1 => id x_1 - x) z) • rexp (-a * ‖id z - x‖ ^ 2) • -a • 2 • (innerSL ℝ) (id z - x) ∘SL ContinuousLinearMap.id ℝ ℂ) v
  ext z; rw [lap, d, d]; refine (congrArg₂ (· + ·) (d2 1 z) (d2 .I z)).trans ?_
  --> z : ℂ  ⊢ (long)
  simp [term, nsq]; ring

/-- The one-particle form. `w` is the high-momentum part of `f`. -/
def h1 (k1 k2 k3 : ℝ) (U f w : ℂ → ℝ) (z : ℂ) : ℝ := k1 * gs f z + k2 * gs w z + k3 * (f z - w z) ^ 2 - U z * f z ^ 2
lemma h1_dec (k1 k2 k3 : ℝ) {U f w : ℂ → ℝ} (hU : Tame U) (hf : Sm f) (hw : Sm w) : Dec (h1 k1 k2 k3 U f w) :=
  (((hf.gs.cmul _).add (hw.gs.cmul _)).add ((hf.sub hw).dec.sq.cmul _)).sub (hU.dec hf.dec.sq)
lemma h0_dec (k : ℝ) {U f : ℂ → ℝ} (hU : Tame U) (hf : Sm f) : Dec fun z => k * gs f z - U z * f z ^ 2 := (hf.gs.cmul _).sub (hU.dec hf.dec.sq)

lemma temple_core {k1 k2 k3 ε : ℝ} (h2 : 0 ≤ k2) (h3 : 0 < k3) (hε : 0 < ε) {U φ k ξ f w : ℂ → ℝ} (hU : Tame U) (hφ : IsS φ) (hk : Dec k) (dξ : Dec ξ)
    (hξ : ∀ z, k z = (k1 + k2) * lap φ z + U z * φ z - ξ z) (hf : Sm f) (hw : Sm w)
    (crude : 0 ≤ ∫ z, k1 * gs (fun z => f z - φ z) z - U z * (f z - φ z) ^ 2) :
    (∫ z, ξ z * φ z) + (∫ z, k z * φ z) - ε⁻¹ * (∫ z, ξ z * ξ z) - k2 * k2 / k3 * (∫ z, lap φ z * lap φ z) ≤
      (∫ z, h1 k1 k2 k3 (fun z => U z - ε) f w z) + 2 * ∫ z, k z * f z := by
  have G {g : ℂ → ℝ} (hg : Sm g) := (ibp hφ hg 1).add (ibp hφ hg .I)
  --> G : ∀ {g : ℂ → ℝ}, Sm g → HasInt volume (fun x => D φ 1 x * D g 1 x + D (D φ 1) 1 x * g x + (D φ Complex.I x * D g Complex.I x + D (D φ Complex.I) Complex.I x * g x)) (0 + 0)
  have := (((((((((dξ.mul hφ.dec).i.add (hk.mul hφ.dec).i).sub ((dξ.mul dξ).i.mul ε⁻¹)).sub ((hφ.lap.dec.mul hφ.lap.dec).i.mul (k2 * k2 / k3))).add
    (h0_dec k1 hU (hf.sub hφ.sm)).i).add ((G hf).mul (2 * k1))).add ((G hw).mul (2 * k2))).sub ((G hφ.sm).mul (k1 + k2)))).le
    ((h1_dec k1 k2 k3 (hU.sub (.const ε)) hf hw).i.add ((hk.mul hf.dec).i.mul 2)) fun z => by
      --> z : ℂ  ⊢ (long)
      have a := amgm hε (ξ z) (f z)
      --> a : 2 * (ξ z * f z) ≤ ε⁻¹ * (ξ z * ξ z) + ε * f z ^ 2  ⊢ (long)
      have b := amgm h3 (k2 * lap φ z) (w z - f z)
      --> b : 2 * (k2 * lap φ z * (w z - f z)) ≤ k3⁻¹ * (k2 * lap φ z * (k2 * lap φ z)) + k3 * (w z - f z) ^ 2
      --> ⊢ (long)
      have c := mul_nonneg h2 (gs_nonneg (fun z => w z - φ z) z)
      --> c : 0 ≤ k2 * gs (fun z => w z - φ z) z  ⊢ (long)
      simp only [h1, gs, hξ, D_sub hf hφ.sm, D_sub hw hφ.sm, lap, div_eq_mul_inv] at b c ⊢
      --> b : 2 * (k2 * (D (D φ 1) 1 z + D (D φ Complex.I) Complex.I z) * (w z - f z)) ≤ k3⁻¹ * (k2 * (D (D φ 1) 1 z + D (D φ Complex.I) Complex.I z) * (k2 * (D (D φ 1) 1 z + D (D φ Complex.I) Complex.I z))) + k3 * (w z - f z) ^ 2
      --> c : 0 ≤ k2 * ((D w 1 z - D φ 1 z) ^ 2 + (D w Complex.I z - D φ Complex.I z) ^ 2)  ⊢ (long)
      linarith
  --> this : (((((∫ (x : ℂ), ξ x * φ x) + ∫ (x : ℂ), k x * φ x) - ε⁻¹ * ∫ (x : ℂ), ξ x * ξ x) - k2 * k2 / k3 * ∫ (x : ℂ), lap φ x * lap φ x) + ∫ (x : ℂ), k1 * gs (fun x => f x - φ x) x - U x * (f x - φ x) ^ 2) + 2 * k1 * (0 + 0) + 2 * k2 * (0 + 0) - (k1 + k2) * (0 + 0) ≤ (∫ (x : ℂ), h1 k1 k2 k3 (fun x => U x - ε) f w x) + 2 * ∫ (x : ℂ), k x * f x
  linarith

lemma temple_plane {k1 k2 k3 ε : ℝ} (h2 : 0 ≤ k2) (h3 : 0 < k3) (hε : 0 < ε) {U : ℂ → ℝ} (hU : Tame U) {n : ℕ} {φ k ξ : ℕ → ℂ → ℝ}
    (hφ : ∀ i < n, IsS (φ i)) (hk : ∀ i < n, Dec (k i)) (dξ : ∀ i < n, Dec (ξ i))
    (hξ : ∀ i z, k i z = (k1 + k2) * lap (φ i) z + U z * φ i z - ξ i z)
    (psd : ∀ x : ℕ → ℝ, 0 ≤ ∑ i ∈ range n, ∑ j ∈ range n, x i * ((∫ z, ξ i z * φ j z) + (∫ z, k i z * φ j z) - (∫ z, ξ i z * ξ j z) / ε
      - k2 * k2 / k3 * (∫ z, lap (φ i) z * lap (φ j) z) - if i = j then 1 else 0) * x j)
    (c : ℂ) (s : ℝ) (sym : ∀ i z, φ i (c * z) = s * φ i z) {l : ℕ → (ℂ → ℝ) → ℝ} (hl : ∀ j < n, Lin (l j))
    (crude : ∀ f, Sm f → (∀ z, f (c * z) = s * f z) → (∀ j < n, l j f = 0) → 0 ≤ ∫ z, k1 * gs f z - U z * f z ^ 2)
    {f w : ℂ → ℝ} (hf : Sm f) (hw : Sm w) (fs : ∀ z, f (c * z) = s * f z) :
    0 ≤ (∫ z, h1 k1 k2 k3 (fun z => U z - ε) f w z) + ∑ i ∈ range n, (∫ z, k i z * f z) ^ 2 := by
  have sφ := fun i hi => (hφ i hi).sm
  --> sφ : ∀ i < n, Sm (φ i)
  have dφ := fun i hi => (hφ i hi).dec
  --> dφ : ∀ i < n, Dec (φ i)
  have dl := fun i hi => (hφ i hi).lap.dec
  --> dl : ∀ i < n, Dec (lap (φ i))
  have key {f w : ℂ → ℝ} (hf : Sm f) (hw : Sm w) (fs : ∀ z, f (c * z) = s * f z) (x : ℕ → ℝ) (hx : ∀ j < n, l j (fun z => f z - comb n x φ z) = 0) :
      ∑ i ∈ range n, x i ^ 2 ≤ (∫ z, h1 k1 k2 k3 (fun z => U z - ε) f w z) + 2 * ∑ i ∈ range n, x i * ∫ z, k i z * f z := by
    rw [← int_comb hk x hf.dec.tame]
    --> ⊢ ∑ i ∈ range n, x i ^ 2 ≤ (∫ (z : ℂ), h1 k1 k2 k3 (fun z => U z - ε) f w z) + 2 * ∫ (z : ℂ), comb n x k z * f z
    refine le_trans ?_ (temple_core h2 h3 hε hU (IsS.comb hφ x) (Dec.comb hk x) (Dec.comb dξ x) (fun z => ?_) hf hw
      (crude _ (hf.sub (Sm.comb sφ x)) (fun z => ?_) hx))
    --> ⊢ ∑ i ∈ range n, x i ^ 2 ≤ (((∫ (z : ℂ), comb n x ξ z * comb n x φ z) + ∫ (z : ℂ), comb n x k z * comb n x φ z) - ε⁻¹ * ∫ (z : ℂ), comb n x ξ z * comb n x ξ z) - k2 * k2 / k3 * ∫ (z : ℂ), lap (comb n x φ) z * lap (comb n x φ) z
    · rw [lap_comb hφ, int_comb2 dξ dφ, int_comb2 hk dφ, int_comb2 dξ dξ, int_comb2 dl dl, ← sub_nonneg]
      --> ⊢ 0 ≤ ((((∑ i ∈ range n, ∑ j ∈ range n, x i * x j * ∫ (z : ℂ), ξ i z * φ j z) + ∑ i ∈ range n, ∑ j ∈ range n, x i * x j * ∫ (z : ℂ), k i z * φ j z) - ε⁻¹ * ∑ i ∈ range n, ∑ j ∈ range n, x i * x j * ∫ (z : ℂ), ξ i z * ξ j z) - k2 * k2 / k3 * ∑ i ∈ range n, ∑ j ∈ range n, x i * x j * ∫ (z : ℂ), lap (φ i) z * lap (φ j) z) - ∑ i ∈ range n, x i ^ 2
      refine (psd x).trans (le_of_eq ?_)
      rw [show ∑ i ∈ range n, x i ^ 2 = ∑ i ∈ range n, ∑ j ∈ range n, x i * x j * if i = j then 1 else 0 from
        sum_congr rfl fun i hi => by simp [mem_range.1 hi, pow_two]]
      simp only [mul_sum, ← sum_add_distrib, ← sum_sub_distrib]; exact sum_congr rfl fun i _ => sum_congr rfl fun j _ => by ring
    --> z : ℂ  ⊢ comb n x k z = (k1 + k2) * lap (comb n x φ) z + U z * comb n x φ z - comb n x ξ z
    · simp only [lap_comb hφ, comb, hξ, mul_sum, ← sum_add_distrib, ← sum_sub_distrib]; /-> ⊢ ∑ x_1 ∈ range n, x x_1 * ((k1 + k2) * lap (φ x_1) z + U z * φ x_1 z - ξ x_1 z) = ∑ x_1 ∈ range n, ((k1 + k2) * (x x_1 * lap (φ x_1) z) + U z * (x x_1 * φ x_1 z) - x x_1 * ξ x_1 z) -/ exact sum_congr rfl fun i _ => by ring
    --> z : ℂ  ⊢ f (c * z) - comb n x φ (c * z) = s * (f z - comb n x φ z)
    · simp only [comb, fs, sym, mul_sub, mul_sum, mul_left_comm]
  obtain ⟨x, hx⟩ := decompose hl sφ (fun x hx => by
    --> x : ℕ → ℝ;  hx : ∀ j < n, ∑ i ∈ range n, x i * l j (φ i) = 0  ⊢ ∑ i ∈ range n, x i ^ 2 ≤ 0
    simpa [h1, gs] using key Sm.zero Sm.zero (by simp) x fun j hj => by
      --> j : ℕ;  hj : j < n  ⊢ (l j fun z => 0 - comb n x φ z) = 0
      rw [(hl j hj).comb Sm.zero sφ, hx j hj]; simpa using hl j hj _ _ 1 Sm.zero Sm.zero) hf
  --> x : ℕ → ℝ;  hx : ∀ j < n, (l j fun z => f z - comb n x φ z) = 0
  have : ∑ i ∈ range n, 2 * (x i * ∫ z, k i z * f z) ≤ ∑ i ∈ range n, (x i ^ 2 + (∫ z, k i z * f z) ^ 2) :=
    sum_le_sum fun i _ => by linarith [sq_nonneg (x i - ∫ z, k i z * f z)]
  rw [sum_add_distrib, ← mul_sum] at this; /-> this : 2 * ∑ i ∈ range n, x i * ∫ (z : ℂ), k i z * f z ≤ ∑ x_1 ∈ range n, x x_1 ^ 2 + ∑ x ∈ range n, (∫ (z : ℂ), k x z * f z) ^ 2 -/ linarith [key hf hw fs x hx]

lemma Sm.neg {f : ℂ → ℝ} (h : Sm f) : Sm fun z => f (-z) := h.equiv (.neg ℝ)
lemma D_neg {f : ℂ → ℝ} (h : Sm f) (v z : ℂ) : D (fun z => f (-z)) v z = -D f v (-z) := (D_equiv h.cd (.neg ℝ) v z).trans (map_neg _ _)
lemma int_parity {k f : ℂ → ℝ} (hk : Dec k) (hf : Dec f) {s : ℝ} (hs : s * s = 1) (p : ∀ z, k (-z) = s * k z) :
    ∫ z, k z * (2⁻¹ * (f z + s * f (-z))) = ∫ z, k z * f z := by
  have h : HasInt volume (fun z => k (-z) * f (-z)) (∫ z, k z * f z) := ⟨(hk.mul hf).i.1.comp_neg, integral_neg_eq_self (fun z => k z * f z) _⟩
  exact ((((hk.mul hf).i.add h).mul 2⁻¹).congr (fun z => by rw [p]; ring) (by ring)).2

lemma parity_add {k1 k2 k3 : ℝ} {U g u : ℂ → ℝ} (hU : Tame U) (ev : ∀ z, U (-z) = U z) (dg : Dec g) (du : Dec u)
    (pg : ∀ z, g (-z) = 1 * g z) (pu : ∀ z, u (-z) = -1 * u z)
    (hg : ∀ f w, Sm f → Sm w → (∀ z, f (-z) = 1 * f z) → 0 ≤ (∫ z, h1 k1 k2 k3 U f w z) + (∫ z, g z * f z) ^ 2)
    (hu : ∀ f w, Sm f → Sm w → (∀ z, f (-z) = -1 * f z) → 0 ≤ (∫ z, h1 k1 k2 k3 U f w z) + (∫ z, u z * f z) ^ 2)
    (f w : ℂ → ℝ) (hf : Sm f) (hw : Sm w) : 0 ≤ (∫ z, h1 k1 k2 k3 U f w z) + (∫ z, g z * f z) ^ 2 + (∫ z, u z * f z) ^ 2 := by
  have P {f : ℂ → ℝ} (hf : Sm f) (s : ℝ) := (hf.add (hf.neg.cmul s)).cmul 2⁻¹
  --> P : ∀ {f : ℂ → ℝ}, Sm f → ∀ (s : ℝ), Sm fun x => 2⁻¹ * (f x + s * f (-x))
  have d {f : ℂ → ℝ} (hf : Sm f) (s : ℝ) (v z) : D (fun z => 2⁻¹ * (f z + s * f (-z))) v z = 2⁻¹ * (D f v z + s * -D f v (-z)) := by
    rw [D_cmul (hf.add (hf.neg.cmul s)), D_add hf (hf.neg.cmul s), D_cmul hf.neg, D_neg hf]
  have a := hg _ _ (P hf 1) (P hw 1) fun z => by rw [neg_neg]; /-> z : ℂ  ⊢ 2⁻¹ * (f (-z) + 1 * f z) = 1 * (2⁻¹ * (f z + 1 * f (-z))) -/ ring
  --> a : 0 ≤ (∫ (z : ℂ), h1 k1 k2 k3 U (fun x => 2⁻¹ * (f x + 1 * f (-x))) (fun x => 2⁻¹ * (w x + 1 * w (-x))) z) + (∫ (z : ℂ), g z * (2⁻¹ * (f z + 1 * f (-z)))) ^ 2
  have b := hu _ _ (P hf (-1)) (P hw (-1)) fun z => by rw [neg_neg]; /-> z : ℂ  ⊢ 2⁻¹ * (f (-z) + -1 * f z) = -1 * (2⁻¹ * (f z + -1 * f (-z))) -/ ring
  --> b : 0 ≤ (∫ (z : ℂ), h1 k1 k2 k3 U (fun x => 2⁻¹ * (f x + -1 * f (-x))) (fun x => 2⁻¹ * (w x + -1 * w (-x))) z) + (∫ (z : ℂ), u z * (2⁻¹ * (f z + -1 * f (-z)))) ^ 2
  rw [int_parity dg hf.dec (by simp) pg] at a; rw [int_parity du hf.dec (by simp) pu] at b
  --> a : 0 ≤ … + (∫ (z : ℂ), g z * f z) ^ 2;  b : 0 ≤ … + (∫ (z : ℂ), u z * f z) ^ 2
  have i := (h1_dec k1 k2 k3 hU hf hw).i
  --> i : HasInt volume (h1 k1 k2 k3 U f w) (∫ (x : ℂ), h1 k1 k2 k3 U f w x)
  have := ((h1_dec k1 k2 k3 hU (P hf 1) (P hw 1)).i.add (h1_dec k1 k2 k3 hU (P hf (-1)) (P hw (-1))).i).le
    ((i.add ⟨i.1.comp_neg, integral_neg_eq_self _ _⟩).mul 2⁻¹) fun z => le_of_eq (by simp only [h1, gs, d hf, d hw, ev]; /-> z : ℂ  ⊢ (long) -/ ring)
  --> this : (∫ (x : ℂ), h1 k1 k2 k3 U (fun x => 2⁻¹ * (f x + 1 * f (-x))) (fun x => 2⁻¹ * (w x + 1 * w (-x))) x) + ∫ (x : ℂ), h1 k1 k2 k3 U (fun x => 2⁻¹ * (f x + -1 * f (-x))) (fun x => 2⁻¹ * (w x + -1 * w (-x))) x ≤ 2⁻¹ * ((∫ (x : ℂ), h1 k1 k2 k3 U f w x) + ∫ (x : ℂ), h1 k1 k2 k3 U f w x)
  linarith

lemma circ_lin (r : ℝ) {J : ℂ → ℝ} (hJ : Continuous J) (a : ℂ) : Lin fun f : ℂ → ℝ => circ r fun z => J (z + a) * f (z + a) := fun f g c hf hg => by
  --> ⊢ ((fun f => circ r fun z => J (z + a) * f (z + a)) fun x => f x + c * g x) = (fun f => circ r fun z => J (z + a) * f (z + a)) f + c * (fun f => circ r fun z => J (z + a) * f (z + a)) g
  have := hf.cont; have := hg.cont
  --> this✝ : Continuous f;  this : Continuous g
  simp only [circ]
  --> ⊢ ∫ (t : ℝ) in -π..π, J (r • cis t + a) * (f (r • cis t + a) + c * g (r • cis t + a)) = (∫ (t : ℝ) in -π..π, J (r • cis t + a) * f (r • cis t + a)) + c * ∫ (t : ℝ) in -π..π, J (r • cis t + a) * g (r • cis t + a)
  rw [← intervalIntegral.integral_const_mul, ← intervalIntegral.integral_add (Continuous.intervalIntegrable (by fun_prop) _ _) (Continuous.intervalIntegrable (by fun_prop) _ _)]
  --> ⊢ … = ∫ (x : ℝ) in -π..π, J (r • cis x + a) * f (r • cis x + a) + c * (J (r • cis x + a) * g (r • cis x + a))
  congr 1; ext t; /-> t : ℝ  ⊢ … = J (r • cis t + a) * f (r • cis t + a) + c * (J (r • cis t + a) * g (r • cis t + a)) -/ ring
lemma Sm.shift {f : ℂ → ℝ} (hf : Sm f) (a : ℂ) : Sm fun z => f (z + a) := hf.aff (.id ℝ ℂ) (fun _ _ h => h) a
lemma D_shift {f : ℂ → ℝ} (hf : Sm f) (a v z : ℂ) : D (fun z => f (z + a)) v z = D f v (z + a) := D_aff hf.cd (.id ℝ ℂ) a v z
lemma OneC.at {k : ℝ} {U : ℝ → ℝ} {S : Set ℝ} (h : OneC k U 1 S) (a : ℂ) {f : ℂ → ℝ} (hf : Sm f) (hS : ∀ r ∈ S, circ r (fun z => f (z + a)) = 0) :
    0 ≤ ∫ z, k * gs f z - U ‖z - a‖ * f z ^ 2 := by
  rw [← integral_add_right_eq_self _ a]
  --> ⊢ 0 ≤ ∫ (x : ℂ), k * gs f (x + a) - U ‖x + a - a‖ * f (x + a) ^ 2 ∂volume
  simpa [gs, D_shift hf] using h _ (hf.shift a) (by simp [cis]) hS

/-- Localisation with the partition of unity `sin² + cos² = 1`. -/
lemma ims {Z γ L R : ℝ} {v : ℝ → ℝ} (tv : Tame v) (hZ : 0 ≤ Z) (hγ : 0 ≤ γ)
    (big : 2 ≤ Z * (1 + sin (γ * R))) (pos : ∀ r, 0 ≤ v r) (hL : ∀ r, 0 ≤ r → min 1 (Z * γ * r) * v r ≤ L) {e : ℂ} (he : ‖e‖ = 1) :
    ∃ J : ℂ → ℝ, Continuous J ∧ (∀ f, Sm f → Sm fun z => J z * f z) ∧ ∀ k k2 k3 E f w, 0 ≤ k2 → Sm f → Sm w →
      (∫ z, h1 k k2 k3 (fun z => Z * v ‖z - (R / 2) • e‖ + E) (fun z => J z * f z) (fun z => J z * w z) z) +
      (∫ z, h1 k k2 k3 (fun z => Z * v ‖z - (R / 2) • e‖ + E) (fun z => J z * f (-z)) (fun z => J z * w (-z)) z) ≤
      ∫ z, h1 k k2 (k3 + 2 * k2 * γ * γ) (fun z => v ‖z - (R / 2) • e‖ + v ‖z + (R / 2) • e‖ + (E - 2 * L - (k + 2 * k2) * γ * γ)) f w z := by
  set a := (R / 2) • e with ha
  --> ⊢ ∃ J, Continuous J ∧ … ∧ ∀ (k k2 k3 E : ℝ) (f w : ℂ → ℝ), 0 ≤ k2 → Sm f → Sm w → (∫ (z : ℂ), h1 k k2 k3 (fun z => Z * v ‖z - a‖ + E) (fun z => J z * f z) (fun z => J z * w z) z) + ∫ (z : ℂ), h1 k k2 k3 (fun z => Z * v ‖z - a‖ + E) (fun z => J z * f (-z)) (fun z => J z * w (-z)) z ≤ ∫ (z : ℂ), h1 k k2 (k3 + 2 * k2 * γ * γ) (fun z => v ‖z - a‖ + v ‖z + a‖ + (E - 2 * L - (k + 2 * k2) * γ * γ)) f w z
  let t (z : ℂ) := π / 4 + γ * innerSL ℝ e z
  have tt : Tame t := (Tame.const _).add ((Tame.const _).mul (Tame.clm _))
  have cJ : ContDiff ℝ 1 fun z => sin (t z) := by unfold t; /-> ⊢ ContDiff ℝ 1 fun z => sin (π / 4 + γ * ((innerSL ℝ) e) z) -/ fun_prop
  have dJ (w z) : D (fun z => sin (t z)) w z = cos (t z) * (γ * innerSL ℝ e w) := D_of (((innerSL ℝ e).hasFDerivAt.const_mul γ).const_add (π / 4)).sin w
  have sJ {f : ℂ → ℝ} (hf : Sm f) : Sm fun z => sin (t z) * f z := ⟨cJ.mul hf.cd, Tame.dec (by fun_prop) hf.dec, fun w =>
    ((Tame.dec (f := fun z => sin (t z)) (by fun_prop) (hf.d w)).add (hf.dec.mulT (g := fun z => cos (t z) * (γ * innerSL ℝ e w)) (by fun_prop))).congr
      fun z => by rw [D_mul cJ hf.cd, dJ]⟩
  refine ⟨_, cJ.continuous, fun f hf => sJ hf, fun k k2 k3 E f w h2 hf hw => ?_⟩
  --> k k2 k3 E : ℝ;  f w : ℂ → ℝ;  h2 : 0 ≤ k2;  hf : Sm f;  hw : Sm w
  --> ⊢ (∫ (z : ℂ), h1 k k2 k3 (fun z => Z * v ‖z - a‖ + E) (fun z => sin (t z) * f z) (fun z => sin (t z) * w z) z) + ∫ (z : ℂ), h1 k k2 k3 (fun z => Z * v ‖z - a‖ + E) (fun z => sin (t z) * f (-z)) (fun z => sin (t z) * w (-z)) z ≤ …
  have tU : Tame fun z : ℂ => Z * v ‖z - a‖ + E := by fun_prop
  have key (z) : v ‖z - a‖ - Z * sin (t z) ^ 2 * v ‖z - a‖ ≤ L := by
    rw [← one_sub_mul]
    --> ⊢ (1 - Z * sin (t z) ^ 2) * v ‖z - a‖ ≤ L
    refine le_trans (mul_le_mul_of_nonneg_right (le_min (by simp; positivity) ?_) (pos _)) (hL _ (norm_nonneg _))
    --> ⊢ 1 - Z * sin (t z) ^ 2 ≤ Z * γ * ‖z - a‖
    have e1 : sin (t z) ^ 2 = (1 + sin (2 * γ * inner ℝ e z)) / 2 := by
      rw [sin_sq, cos_sq, show 2 * t z = 2 * γ * inner ℝ e z + π / 2 by simp only [t, innerSL_apply_apply]; ring, cos_add_pi_div_two]; /-> ⊢ 1 - (1 / 2 + -sin (2 * γ * inner ℝ e z) / 2) = (1 + sin (2 * γ * inner ℝ e z)) / 2 -/ ring
    have e2 := (le_abs_self _).trans (abs_sin_sub_sin_le (γ * R) (2 * γ * inner ℝ e z))
    --> e2 : sin (γ * R) - sin (2 * γ * inner ℝ e z) ≤ |γ * R - 2 * γ * inner ℝ e z|
    have e3 := abs_real_inner_le_norm e (z - a)
    --> e3 : |inner ℝ e (z - a)| ≤ ‖e‖ * ‖z - a‖
    rw [show γ * R - 2 * γ * inner ℝ e z = -(2 * γ * inner ℝ e (z - a)) by
      rw [inner_sub_right, ha, inner_smul_right, real_inner_self_eq_norm_sq, he]; ring, abs_neg, abs_mul, abs_of_nonneg (by positivity)] at e2
    --> e2 : sin (γ * R) - sin (2 * γ * inner ℝ e z) ≤ 2 * γ * |inner ℝ e (z - a)|
    rw [he, one_mul] at e3; rw [e1]
    --> e3 : |inner ℝ e (z - a)| ≤ ‖z - a‖  ⊢ 1 - Z * ((1 + sin (2 * γ * inner ℝ e z)) / 2) ≤ Z * γ * ‖z - a‖
    linarith [mul_le_mul_of_nonneg_left (e2.trans (mul_le_mul_of_nonneg_left e3 (by positivity))) hZ]
  have i := (h1_dec k k2 k3 tU (sJ hf.neg) (sJ hw.neg)).i
  --> i : HasInt volume (h1 k k2 k3 (fun z => Z * v ‖z - a‖ + E) (fun z => sin (t z) * f (-z)) fun z => sin (t z) * w (-z)) (∫ (x : ℂ), h1 k k2 k3 (fun z => Z * v ‖z - a‖ + E) (fun z => sin (t z) * f (-z)) (fun z => sin (t z) * w (-z)) x)
  refine ((h1_dec k k2 k3 tU (sJ hf) (sJ hw)).i.add ⟨i.1.comp_neg, integral_neg_eq_self _ _⟩).le (h1_dec _ _ _ (by fun_prop) hf hw).i fun z => ?_
  --> z : ℂ
  --> ⊢ … + h1 k k2 k3 (fun z => Z * v ‖z - a‖ + E) (fun z => sin (t z) * f (-z)) (fun z => sin (t z) * w (-z)) (-z) ≤ …
  have tn : t (-z) = π / 2 - t z := by simp only [t, map_neg]; /-> ⊢ π / 4 + γ * -((innerSL ℝ) e) z = π / 2 - (π / 4 + γ * ((innerSL ℝ) e) z) -/ ring
  have nn : ‖-z - a‖ = ‖z + a‖ := by rw [← norm_neg]; congr 1; /-> ⊢ -(-z - a) = z + a -/ ring
  have ee : innerSL ℝ e 1 ^ 2 + innerSL ℝ e .I ^ 2 = 1 := by simpa [he] using (nsq e).symm
  have p := mul_le_mul_of_nonneg_right (add_le_add (key z) (key (-z))) (sq_nonneg (f z))
  --> p : (v ‖z - a‖ - Z * sin (t z) ^ 2 * v ‖z - a‖ + (v ‖-z - a‖ - Z * sin (t (-z)) ^ 2 * v ‖-z - a‖)) * f z ^ 2 ≤ (L + L) * f z ^ 2
  simp only [h1, gs, D_mul cJ hf.cd, D_mul cJ hf.neg.cd, D_mul cJ hw.cd, D_mul cJ hw.neg.cd, dJ, D_neg hf, D_neg hw, neg_neg, tn, nn, sin_pi_div_two_sub, cos_pi_div_two_sub] at p ⊢
  --> p : (… + (v ‖z + a‖ - Z * cos (t z) ^ 2 * v ‖z + a‖)) * f z ^ 2 ≤ (L + L) * f z ^ 2  ⊢ (long)
  linear_combination p + (k * (D f 1 z ^ 2 + D f .I z ^ 2) + (k * γ * γ - E) * f z ^ 2 + k2 * (D w 1 z ^ 2 + D w .I z ^ 2 + γ * γ * w z ^ 2) + k3 * (f z - w z) ^ 2) * sin_sq_add_cos_sq (t z)
    + γ * γ * (k * f z ^ 2 + k2 * w z ^ 2) * (sin (t z) ^ 2 + cos (t z) ^ 2) * ee + mul_nonneg h2 (sq_nonneg (γ * (2 * f z - w z)))
end BX
end

/-! ## Two like particles and two fixed centres -/
noncomputable section
namespace BX
open Finset Real

lemma tensor {g u : ℂ → ℝ} {F : ℂ × ℂ → ℝ} (dg : Dec g) (du : Dec u) (dF : Dec F) (pg : ∀ z, g (-z) = 1 * g z) (pu : ∀ z, u (-z) = -1 * u z)
    (pF : ∀ z, F (-z) = F z) {A ng nu cg cu : ℝ} (eg : ∫ z, g z * g z = ng) (eu : ∫ z, u z * u z = nu)
    (hg : 0 < ng ∧ ng ≤ A ∧ 0 ≤ cg ∧ 2 * ng - A ≤ cg * ng * ng) (hu : 0 < nu ∧ nu ≤ A ∧ 0 ≤ cu ∧ 2 * nu - A ≤ cu * nu * nu) :
    (∫ x, (∫ y, g y * F (x, y)) ^ 2) + (∫ y, (∫ x, g x * F (x, y)) ^ 2) + (∫ x, (∫ y, u y * F (x, y)) ^ 2) + (∫ y, (∫ x, u x * F (x, y)) ^ 2) ≤
      A * (∫ z, F z ^ 2) + cg * (∫ z : ℂ × ℂ, g z.1 * g z.2 * F z) ^ 2 + cu * (∫ z : ℂ × ℂ, u z.1 * u z.2 * F z) ^ 2 := by
  let a (e : ℂ → ℝ) (x : ℂ) := ∫ y, e y * F (x, y)
  let b (e : ℂ → ℝ) (y : ℂ) := ∫ x, e x * F (x, y)
  let m (e e' : ℂ → ℝ) := ∫ z : ℂ × ℂ, e z.1 * e' z.2 * F z
  change (∫ x, a g x ^ 2) + (∫ x, b g x ^ 2) + (∫ x, a u x ^ 2) + (∫ x, b u x ^ 2) ≤ _ + cg * m g g ^ 2 + cu * m u u ^ 2
  --> ⊢ (((∫ (x : ℂ), a g x ^ 2) + ∫ (x : ℂ), b g x ^ 2) + ∫ (x : ℂ), a u x ^ 2) + ∫ (x : ℂ), b u x ^ 2 ≤ (A * ∫ (z : ℂ × ℂ), F z ^ 2) + cg * m g g ^ 2 + cu * m u u ^ 2
  have da {e} (h : Dec e) : Dec (a e) := ((h.tame.comp Tame.snd).dec dF).intR volume
  have db {e} (h : Dec e) : Dec (b e) := ((h.tame.comp Tame.fst).dec dF).intL volume
  have ia {e e'} (h : Dec e) (h' : Dec e') : HasInt volume (fun x => e x * a e' x) (m e e') :=
    ((h.prod h').mul dF).iR.congr (fun x => by simp only [a, mul_assoc, integral_const_mul]) rfl
  have ib {e e'} (h : Dec e) (h' : Dec e') : HasInt volume (fun x => e' x * b e x) (m e e') :=
    ((h.prod h').mul dF).iL.congr (fun x => by simp only [b, ← integral_const_mul]; congr 1; ext; ring) rfl
  have z1 : m g u = 0 := by
    have := integral_neg_eq_self (fun z : ℂ × ℂ => g z.1 * u z.2 * F z) volume
    --> this : ∫ (x : ℂ × ℂ), g (-x).1 * u (-x).2 * F (-x) = ∫ (x : ℂ × ℂ), g x.1 * u x.2 * F x
    simp [pg, pu, pF, integral_neg] at this; simp only [m]; /-> this : -∫ (a : ℂ × ℂ), g a.1 * u a.2 * F a = ∫ (x : ℂ × ℂ), g x.1 * u x.2 * F x  ⊢ ∫ (z : ℂ × ℂ), g z.1 * u z.2 * F z = 0 -/ linarith
  have z2 : m u g = 0 := by
    have := integral_neg_eq_self (fun z : ℂ × ℂ => u z.1 * g z.2 * F z) volume
    --> this : ∫ (x : ℂ × ℂ), u (-x).1 * g (-x).2 * F (-x) = ∫ (x : ℂ × ℂ), u x.1 * g x.2 * F x
    simp [pg, pu, pF, integral_neg] at this; simp only [m]; /-> this : -∫ (a : ℂ × ℂ), u a.1 * g a.2 * F a = ∫ (x : ℂ × ℂ), u x.1 * g x.2 * F x  ⊢ ∫ (z : ℂ × ℂ), u z.1 * g z.2 * F z = 0 -/ linarith
  have z3 : ∫ z, g z * u z = 0 := by
    have := integral_neg_eq_self (fun z => g z * u z) volume
    --> this : ∫ (x : ℂ), g (-x) * u (-x) = ∫ (x : ℂ), g x * u x
    simp [pg, pu, integral_neg] at this; /-> this : -∫ (a : ℂ), g a * u a = ∫ (x : ℂ), g x * u x -/ linarith
  have g0 := hg.1; have u0 := hu.1
  --> g0 : 0 < ng;  u0 : 0 < nu
  have S {f : ℂ → ℝ} (h : Dec f) {p q : ℝ} (hp : ∫ z, g z * f z = p) (hq : ∫ z, u z * f z = q) :
      HasInt volume (fun z => (f z - ng⁻¹ * (p * g z) - nu⁻¹ * (q * u z)) ^ 2) ((∫ z, f z ^ 2) - ng⁻¹ * p ^ 2 - nu⁻¹ * q ^ 2) :=
    (((((h.sq.i.sub ((dg.mul h).i.mul (2 * p / ng))).sub ((du.mul h).i.mul (2 * q / nu))).add ((dg.mul dg).i.mul ((p / ng) ^ 2))).add
      ((du.mul du).i.mul ((q / nu) ^ 2))).add ((dg.mul du).i.mul (2 * p / ng * q / nu))).congr (fun z => by ring) (by rw [hp, hq, eg, eu, z3]; field_simp; /-> f : ℂ → ℝ;  h : Dec f;  p q : ℝ;  hp : ∫ (z : ℂ), g z * f z = p;  hq : ∫ (z : ℂ), u z * f z = q  ⊢ ((∫ (x : ℂ), f x ^ 2) * ng - 2 * p ^ 2) * nu - 2 * ng * q ^ 2 + p ^ 2 * nu + ng * q ^ 2 + 2 * p * q * 0 = nu * ((∫ (x : ℂ), f x ^ 2) * ng - p ^ 2) - ng * q ^ 2 -/ ring)
  have d' := (dF.sub (((da dg).prod dg).cmul ng⁻¹)).sub (((da du).prod du).cmul nu⁻¹)
  --> d' : Dec fun x => F x - ng⁻¹ * (a g x.1 * g x.2) - nu⁻¹ * (a u x.1 * u x.2)
  have s1 := d'.sq.iR.le ((dF.sq.iR.sub ((da dg).sq.i.mul ng⁻¹)).sub ((da du).sq.i.mul nu⁻¹)) fun x => (S (dF.right x) rfl rfl).2.le
  --> s1 : ∫ (z : ℂ × ℂ), (F z - ng⁻¹ * (a g z.1 * g z.2) - nu⁻¹ * (a u z.1 * u z.2)) ^ 2 ≤ ((∫ (z : ℂ × ℂ), F z ^ 2) - ng⁻¹ * ∫ (x : ℂ), a g x ^ 2) - nu⁻¹ * ∫ (x : ℂ), a u x ^ 2
  have pr {e} (h : Dec e) (y) : ∫ x, e x * (F (x, y) - ng⁻¹ * (a g x * g y) - nu⁻¹ * (a u x * u y)) = b e y - ng⁻¹ * (m e g * g y) - nu⁻¹ * (m e u * u y) :=
    ((((h.mul (dF.left y)).i.sub ((ia h dg).mul (ng⁻¹ * g y))).sub ((ia h du).mul (nu⁻¹ * u y))).congr (fun x => by ring) (by ring)).2
  have Sb {e} (h : Dec e) := S (db h) (ib h dg).2 (ib h du).2
  --> Sb : ∀ {e : ℂ → ℝ}, Dec e → HasInt volume (fun z => (b e z - ng⁻¹ * (m e g * g z) - nu⁻¹ * (m e u * u z)) ^ 2) ((∫ (z : ℂ), b e z ^ 2) - ng⁻¹ * m e g ^ 2 - nu⁻¹ * m e u ^ 2)
  have Sa {e} (h : Dec e) := (S (da h) (ia dg h).2 (ia du h).2).nonneg fun _ => sq_nonneg _
  --> Sa : ∀ {e : ℂ → ℝ}, Dec e → 0 ≤ (∫ (z : ℂ), a e z ^ 2) - ng⁻¹ * m g e ^ 2 - nu⁻¹ * m u e ^ 2
  have s2 := (((Sb dg).mul ng⁻¹).add ((Sb du).mul nu⁻¹)).le d'.sq.iL fun y => by
    --> y : ℂ
    --> ⊢ ng⁻¹ * (b g y - ng⁻¹ * (m g g * g y) - nu⁻¹ * (m g u * u y)) ^ 2 + nu⁻¹ * (b u y - ng⁻¹ * (m u g * g y) - nu⁻¹ * (m u u * u y)) ^ 2 ≤ ∫ (x : ℂ), (F (x, y) - ng⁻¹ * (a g (x, y).1 * g (x, y).2) - nu⁻¹ * (a u (x, y).1 * u (x, y).2)) ^ 2
    have := (S (d'.left y) (pr dg y) (pr du y)).nonneg fun _ => sq_nonneg _
    --> this : 0 ≤ (∫ (z : ℂ), (F (z, y) - ng⁻¹ * (a g (z, y).1 * g (z, y).2) - nu⁻¹ * (a u (z, y).1 * u (z, y).2)) ^ 2) - ng⁻¹ * (b g y - ng⁻¹ * (m g g * g y) - nu⁻¹ * (m g u * u y)) ^ 2 - nu⁻¹ * (b u y - ng⁻¹ * (m u g * g y) - nu⁻¹ * (m u u * u y)) ^ 2
    linarith
  --> s2 : ng⁻¹ * ((∫ (z : ℂ), b g z ^ 2) - ng⁻¹ * m g g ^ 2 - nu⁻¹ * m g u ^ 2) + nu⁻¹ * ((∫ (z : ℂ), b u z ^ 2) - ng⁻¹ * m u g ^ 2 - nu⁻¹ * m u u ^ 2) ≤ ∫ (z : ℂ × ℂ), (F z - ng⁻¹ * (a g z.1 * g z.2) - nu⁻¹ * (a u z.1 * u z.2)) ^ 2
  have fin {n c X m : ℝ} (h : 0 < n ∧ n ≤ A ∧ 0 ≤ c ∧ 2 * n - A ≤ c * n * n) (k : 0 ≤ X - 2 * n⁻¹ * m ^ 2) : X ≤ A * (n⁻¹ * (X - n⁻¹ * m ^ 2)) + c * m ^ 2 := by
    obtain ⟨h0, h1, -, h2⟩ := h
    --> h0 : 0 < n;  h1 : n ≤ A;  h2 : 2 * n - A ≤ c * n * n
    rw [← sub_nonneg] at h1 h2 ⊢
    --> h1 : 0 ≤ A - n;  h2 : 0 ≤ c * n * n - (2 * n - A)
    --> ⊢ 0 ≤ A * (n⁻¹ * (X - n⁻¹ * m ^ 2)) + c * m ^ 2 - X
    refine le_of_le_of_eq (b := (A - n) / n * (X - 2 * n⁻¹ * m ^ 2) + (c * n * n - (2 * n - A)) * (m / n) ^ 2) (by positivity) (by field_simp; /-> ⊢ (A - n) * (n * X - 2 * m ^ 2) + m ^ 2 * (n ^ 2 * c - (n * 2 - A)) = A * (n * X - m ^ 2) + n ^ 2 * m ^ 2 * c - n ^ 2 * X -/ ring)
  have b1 := (Sb dg).nonneg fun _ => sq_nonneg _
  --> b1 : 0 ≤ (∫ (z : ℂ), b g z ^ 2) - ng⁻¹ * m g g ^ 2 - nu⁻¹ * m g u ^ 2
  have b2 := (Sb du).nonneg fun _ => sq_nonneg _
  --> b2 : 0 ≤ (∫ (z : ℂ), b u z ^ 2) - ng⁻¹ * m u g ^ 2 - nu⁻¹ * m u u ^ 2
  have a1 := Sa dg; have a2 := Sa du
  --> a1 : 0 ≤ (∫ (z : ℂ), a g z ^ 2) - ng⁻¹ * m g g ^ 2 - nu⁻¹ * m u g ^ 2
  --> a2 : 0 ≤ (∫ (z : ℂ), a u z ^ 2) - ng⁻¹ * m g u ^ 2 - nu⁻¹ * m u u ^ 2
  simp only [z1, z2] at s2 a1 a2 b1 b2
  --> s2 : ng⁻¹ * (… - nu⁻¹ * 0 ^ 2) + nu⁻¹ * ((∫ (z : ℂ), b u z ^ 2) - ng⁻¹ * 0 ^ 2 - nu⁻¹ * m u u ^ 2) ≤ …
  --> a1 : 0 ≤ (∫ (z : ℂ), a g z ^ 2) - ng⁻¹ * m g g ^ 2 - nu⁻¹ * 0 ^ 2
  --> a2 : 0 ≤ (∫ (z : ℂ), a u z ^ 2) - ng⁻¹ * 0 ^ 2 - nu⁻¹ * m u u ^ 2
  --> b1 : 0 ≤ (∫ (z : ℂ), b g z ^ 2) - ng⁻¹ * m g g ^ 2 - nu⁻¹ * 0 ^ 2
  --> b2 : 0 ≤ (∫ (z : ℂ), b u z ^ 2) - ng⁻¹ * 0 ^ 2 - nu⁻¹ * m u u ^ 2
  have f1 := fin hg (X := (∫ x, a g x ^ 2) + ∫ x, b g x ^ 2) (m := m g g) (by linarith)
  --> f1 : (∫ (x : ℂ), a g x ^ 2) + ∫ (x : ℂ), b g x ^ 2 ≤ A * (ng⁻¹ * (((∫ (x : ℂ), a g x ^ 2) + ∫ (x : ℂ), b g x ^ 2) - ng⁻¹ * m g g ^ 2)) + cg * m g g ^ 2
  have f2 := fin hu (X := (∫ x, a u x ^ 2) + ∫ x, b u x ^ 2) (m := m u u) (by linarith)
  --> f2 : (∫ (x : ℂ), a u x ^ 2) + ∫ (x : ℂ), b u x ^ 2 ≤ A * (nu⁻¹ * (((∫ (x : ℂ), a u x ^ 2) + ∫ (x : ℂ), b u x ^ 2) - nu⁻¹ * m u u ^ 2)) + cu * m u u ^ 2
  linarith [mul_le_mul_of_nonneg_left (s2.trans s1) (g0.le.trans hg.2.1)]

def g2 (F : ℂ × ℂ → ℝ) (z : ℂ × ℂ) : ℝ := D F (1, 0) z ^ 2 + D F (.I, 0) z ^ 2 + D F (0, 1) z ^ 2 + D F (0, .I) z ^ 2
lemma g2_nonneg (F z) : 0 ≤ g2 F z := by unfold g2; /-> ⊢ 0 ≤ D F (1, 0) z ^ 2 + D F (Complex.I, 0) z ^ 2 + D F (0, 1) z ^ 2 + D F (0, Complex.I) z ^ 2 -/ positivity
lemma Sm.g2 {F : ℂ × ℂ → ℝ} (h : Sm F) : Dec (g2 F) := (((h.d _).sq.add (h.d _).sq).add (h.d _).sq).add (h.d _).sq
def h2 (k1 k2 k3 : ℝ) (Y F W : ℂ × ℂ → ℝ) (z : ℂ × ℂ) : ℝ := k1 * g2 F z + k2 * g2 W z + k3 * (F z - W z) ^ 2 + Y z * F z ^ 2
lemma h2_i (k1 k2 k3 : ℝ) {Y F W : ℂ × ℂ → ℝ} (hY : Tame Y) (hF : Sm F) (hW : Sm W) : HasInt volume (h2 k1 k2 k3 Y F W) (∫ z, h2 k1 k2 k3 Y F W z) :=
  ((((hF.g2.cmul _).add (hW.g2.cmul _)).add ((hF.sub hW).dec.sq.cmul _)).add (hY.dec hF.dec.sq)).i
/-- The two-particle form is nonnegative once two rank-one terms are added. -/
def Two (k1 k2 k3 : ℝ) (Y : ℂ × ℂ → ℝ) (cg cu : ℝ) (g u : ℂ × ℂ → ℝ) : Prop :=
  ∀ F W, Sm F → Sm W → (∀ z, F (-z) = F z) → 0 ≤ (∫ z, h2 k1 k2 k3 Y F W z) + cg * (∫ z, g z * F z) ^ 2 + cu * (∫ z, u z * F z) ^ 2
/-- The fibre inequality, with the lift `γ` of the probe `k`. -/
def Fib (k1 k2 k3 : ℝ) (Y : ℂ × ℂ → ℝ) (γ : ℝ) (k : ℂ × ℂ → ℝ) : Prop :=
  Tame Y ∧ ∀ F W, Sm F → Sm W → (∀ z, F (-z) = F z) → 0 ≤ (∫ z, h2 k1 k2 k3 Y F W z) + γ * (∫ z, k z * F z) ^ 2

lemma two_sum {k1 k2 k3 : ℝ} {U g u : ℂ → ℝ} (hU : Tame U) (dg : Dec g) (du : Dec u)
    (h : ∀ f w, Sm f → Sm w → 0 ≤ (∫ z, h1 k1 k2 k3 U f w z) + (∫ z, g z * f z) ^ 2 + (∫ z, u z * f z) ^ 2) {F W : ℂ × ℂ → ℝ} (hF : Sm F) (hW : Sm W) (A : ℝ) :
    A * (∫ z, F z ^ 2) ≤ (∫ z, h2 k1 k2 (2 * k3) (fun z => A - U z.1 - U z.2) F W z) +
      (∫ x, (∫ y, g y * F (x, y)) ^ 2) + (∫ y, (∫ x, g x * F (x, y)) ^ 2) + (∫ x, (∫ y, u y * F (x, y)) ^ 2) + (∫ y, (∫ x, u x * F (x, y)) ^ 2) := by
  have d (v w) {Y : ℂ × ℂ → ℝ} (hY : Tame Y) := (((((hF.d v).sq.add (hF.d w).sq).cmul k1).add (((hW.d v).sq.add (hW.d w).sq).cmul k2)).add
    ((hF.sub hW).dec.sq.cmul k3)).sub (hY.dec hF.dec.sq)
  --> d : ∀ (v w : ℂ × ℂ) {Y : ℂ × ℂ → ℝ}, Tame Y → Dec fun x => k1 * (D F v x ^ 2 + D F w x ^ 2) + k2 * (D W v x ^ 2 + D W w x ^ 2) + k3 * (F x - W x) ^ 2 - Y x * F x ^ 2
  have da {e : ℂ → ℝ} (h : Dec e) := (((h.tame.comp Tame.snd).dec hF.dec).intR volume).sq.i
  --> da : ∀ {e : ℂ → ℝ}, Dec e → HasInt volume (fun x => (∫ (y : ℂ), e (x, y).2 * F (x, y) ∂volume) ^ 2) (∫ (x : ℂ), (∫ (y : ℂ), e (x, y).2 * F (x, y) ∂volume) ^ 2)
  have db {e : ℂ → ℝ} (h : Dec e) := (((h.tame.comp Tame.fst).dec hF.dec).intL volume).sq.i
  --> db : ∀ {e : ℂ → ℝ}, Dec e → HasInt volume (fun x => (∫ (x_1 : ℂ), e (x_1, x).1 * F (x_1, x) ∂volume) ^ 2) (∫ (x : ℂ), (∫ (x_1 : ℂ), e (x_1, x).1 * F (x_1, x) ∂volume) ^ 2)
  have d1 := d (1, 0) (.I, 0) (hU.comp Tame.fst)
  --> d1 : Dec fun x => k1 * (D F (1, 0) x ^ 2 + D F (Complex.I, 0) x ^ 2) + k2 * (D W (1, 0) x ^ 2 + D W (Complex.I, 0) x ^ 2) + k3 * (F x - W x) ^ 2 - U x.1 * F x ^ 2
  have d2 := d (0, 1) (0, .I) (hU.comp Tame.snd)
  --> d2 : Dec fun x => k1 * (D F (0, 1) x ^ 2 + D F (0, Complex.I) x ^ 2) + k2 * (D W (0, 1) x ^ 2 + D W (0, Complex.I) x ^ 2) + k3 * (F x - W x) ^ 2 - U x.2 * F x ^ 2
  have a := ((d1.iL.add (db dg)).add (db du)).nonneg fun y => by simpa only [h1, gs, D_left hF.cd, D_left hW.cd] using h _ _ (hF.left y) (hW.left y)
  --> a : 0 ≤ ((∫ (z : ℂ × ℂ), k1 * (D F (1, 0) z ^ 2 + D F (Complex.I, 0) z ^ 2) + k2 * (D W (1, 0) z ^ 2 + D W (Complex.I, 0) z ^ 2) + k3 * (F z - W z) ^ 2 - U z.1 * F z ^ 2) + ∫ (x : ℂ), (∫ (x_1 : ℂ), g (x_1, x).1 * F (x_1, x) ∂volume) ^ 2) + ∫ (x : ℂ), (∫ (x_1 : ℂ), u (x_1, x).1 * F (x_1, x) ∂volume) ^ 2
  have b := ((d2.iR.add (da dg)).add (da du)).nonneg fun y => by simpa only [h1, gs, D_right hF.cd, D_right hW.cd] using h _ _ (hF.right y) (hW.right y)
  --> b : 0 ≤ ((∫ (z : ℂ × ℂ), k1 * (D F (0, 1) z ^ 2 + D F (0, Complex.I) z ^ 2) + k2 * (D W (0, 1) z ^ 2 + D W (0, Complex.I) z ^ 2) + k3 * (F z - W z) ^ 2 - U z.2 * F z ^ 2) + ∫ (x : ℂ), (∫ (y : ℂ), g (x, y).2 * F (x, y) ∂volume) ^ 2) + ∫ (x : ℂ), (∫ (y : ℂ), u (x, y).2 * F (x, y) ∂volume) ^ 2
  have c := ((d1.i.add d2.i).add (hF.dec.sq.i.mul A)).le (h2_i k1 k2 (2 * k3) (Y := fun z => A - U z.1 - U z.2) (by fun_prop) hF hW)
    fun z => le_of_eq (by simp only [h2, g2]; /-> z : ℂ × ℂ  ⊢ (long) -/ ring)
  simp only [] at a b c; /-> a : 0 ≤ (… + ∫ (x : ℂ), (∫ (x_1 : ℂ), g x_1 * F (x_1, x) ∂volume) ^ 2) + ∫ (x : ℂ), (∫ (x_1 : ℂ), u x_1 * F (x_1, x) ∂volume) ^ 2;  b : 0 ≤ (… + ∫ (x : ℂ), (∫ (y : ℂ), g y * F (x, y) ∂volume) ^ 2) + ∫ (x : ℂ), (∫ (y : ℂ), u y * F (x, y) ∂volume) ^ 2 -/ linarith

lemma two_of {k1 k2 k3 : ℝ} {U g u : ℂ → ℝ} (hU : Tame U) (dg : Dec g) (du : Dec u) (pg : ∀ z, g (-z) = 1 * g z) (pu : ∀ z, u (-z) = -1 * u z)
    (h : ∀ f w, Sm f → Sm w → 0 ≤ (∫ z, h1 k1 k2 k3 U f w z) + (∫ z, g z * f z) ^ 2 + (∫ z, u z * f z) ^ 2)
    {A ng nu cg cu : ℝ} (eg : ∫ z, g z * g z = ng) (eu : ∫ z, u z * u z = nu)
    (hg : 0 < ng ∧ ng ≤ A ∧ 0 ≤ cg ∧ 2 * ng - A ≤ cg * ng * ng) (hu : 0 < nu ∧ nu ≤ A ∧ 0 ≤ cu ∧ 2 * nu - A ≤ cu * nu * nu) :
    Two k1 k2 (2 * k3) (fun z => A - U z.1 - U z.2) cg cu (fun z => g z.1 * g z.2) fun z => u z.1 * u z.2 := fun F W hF hW pF => by
  --> ⊢ 0 ≤ (∫ (z : ℂ × ℂ), h2 k1 k2 (2 * k3) (fun z => A - U z.1 - U z.2) F W z) + cg * (∫ (z : ℂ × ℂ), (fun z => g z.1 * g z.2) z * F z) ^ 2 + cu * (∫ (z : ℂ × ℂ), (fun z => u z.1 * u z.2) z * F z) ^ 2
  linarith [two_sum hU dg du h hF hW A, tensor dg du hF.dec pg pu pF eg eu hg hu]

lemma fib_crude {k1 k2 k3 : ℝ} {U : ℂ → ℝ} (h : ∀ f w, Sm f → Sm w → 0 ≤ ∫ z, h1 k1 k2 k3 U f w z) (hU : Tame U) (p : ℂ × ℂ → ℝ) :
    Fib k1 k2 (2 * k3) (fun z => 0 - U z.1 - U z.2) 0 p := ⟨by fun_prop, fun F W hF hW _ => by
  --> ⊢ 0 ≤ (∫ (z : ℂ × ℂ), h2 k1 k2 (2 * k3) (fun z => 0 - U z.1 - U z.2) F W z) + 0 * (∫ (z : ℂ × ℂ), p z * F z) ^ 2
  simpa using two_sum (k1 := k1) (k2 := k2) (k3 := k3) hU Dec.zero Dec.zero (fun f w hf hw => by simpa using h f w hf hw) hF hW 0⟩

lemma fib_of {k1 k2 k3 γ η : ℝ} {Y Y' m k : ℂ × ℂ → ℝ} {φ : ℕ → ℂ × ℂ → ℝ} {c ζ : ℕ → ℝ} {G M : ℕ → ℕ → ℝ} (h : Two k1 k2 k3 Y (c 0) (c 1) (φ 0) (φ 1))
    (hY : Tame Y) (hY' : Tame Y') (d0 : Dec (φ 0)) (d1 : Dec (φ 1)) (dk : Dec k) (room : ∀ z, ∃ d, 0 < d ∧ 1 ≤ d * m z ∧ Y z + d ≤ Y' z)
    (hk : ∀ z, φ 3 z ≤ k z ∧ k z ≤ φ 2 z) (hγ : 0 ≤ γ) (hη : 0 < η) (hG : ∀ i j, i ≤ j → HasInt volume (fun z => m z * (φ i z * φ j z)) (G i j))
    (hM : ∀ i j, M i j = γ * ζ i * ζ j + (1 + η) * (c i * c j * G i j - γ / 2 * (c i * ζ j * (G i 2 + G i 3) + c j * ζ i * (G j 2 + G j 3))
      + γ * γ * ζ i * ζ j / 4 * (G 2 2 + 2 * G 2 3 + G 3 3)) + (1 + 1 / η) * (γ * γ * ζ i * ζ j / 4 * (G 2 2 - 2 * G 2 3 + G 3 3)))
    (psd : M 0 0 < c 0 ∧ M 0 1 * M 0 1 ≤ (c 0 - M 0 0) * (c 1 - M 1 1)) : Fib k1 k2 k3 Y' γ k := ⟨hY', fun F W hF hW pF => by
  --> ⊢ 0 ≤ (∫ (z : ℂ × ℂ), h2 k1 k2 k3 Y' F W z) + γ * (∫ (z : ℂ × ℂ), k z * F z) ^ 2
  have a := h F W hF hW pF
  --> a : 0 ≤ (∫ (z : ℂ × ℂ), h2 k1 k2 k3 Y F W z) + c 0 * (∫ (z : ℂ × ℂ), φ 0 z * F z) ^ 2 + c 1 * (∫ (z : ℂ × ℂ), φ 1 z * F z) ^ 2
  have ix := (d0.mul hF.dec).i; have iy := (d1.mul hF.dec).i
  --> ix : HasInt volume (fun x => φ 0 x * F x) (∫ (x : ℂ × ℂ), φ 0 x * F x)
  --> iy : HasInt volume (fun x => φ 1 x * F x) (∫ (x : ℂ × ℂ), φ 1 x * F x)
  generalize ∫ z, φ 0 z * F z = x at a ix; generalize ∫ z, φ 1 z * F z = y at a iy
  --> x : ℝ;  ix : HasInt volume (fun x => φ 0 x * F x) x;  y : ℝ
  --> a : 0 ≤ (∫ (z : ℂ × ℂ), h2 k1 k2 k3 Y F W z) + c 0 * x ^ 2 + c 1 * y ^ 2
  --> iy : HasInt volume (fun x => φ 1 x * F x) y
  have Q (p q r s : ℝ) := ((((((((((hG 0 0 le_rfl).mul (p * p)).add ((hG 1 1 le_rfl).mul (q * q))).add ((hG 2 2 le_rfl).mul (r * r))).add ((hG 3 3 le_rfl).mul (s * s))).add
    ((hG 0 1 (by omega)).mul (2 * p * q))).add ((hG 0 2 (by omega)).mul (2 * p * r))).add ((hG 0 3 (by omega)).mul (2 * p * s))).add
    ((hG 1 2 (by omega)).mul (2 * q * r))).add ((hG 1 3 (by omega)).mul (2 * q * s))).add ((hG 2 3 (by omega)).mul (2 * r * s)) |>.congr
    (g := fun z => m z * (p * φ 0 z + q * φ 1 z + r * φ 2 z + s * φ 3 z) ^ 2) (fun z => by ring) rfl
  --> Q : ∀ (p q r s : ℝ), HasInt volume (fun z => m z * (p * φ 0 z + q * φ 1 z + r * φ 2 z + s * φ 3 z) ^ 2) (p * p * G 0 0 + q * q * G 1 1 + r * r * G 2 2 + s * s * G 3 3 + 2 * p * q * G 0 1 + 2 * p * r * G 0 2 + 2 * p * s * G 0 3 + 2 * q * r * G 1 2 + 2 * q * s * G 1 3 + 2 * r * s * G 2 3)
  obtain ⟨t, ht⟩ : ∃ t, t = γ * (ζ 0 * x + ζ 1 * y) / 2 := ⟨_, rfl⟩
  have b := ((((h2_i k1 k2 k3 hY hF hW).add (ix.mul (2 * c 0 * x))).add (iy.mul (2 * c 1 * y))).sub ((dk.mul hF.dec).i.mul (4 * t))).le
    (((h2_i k1 k2 k3 hY' hF hW).add ((Q (c 0 * x) (c 1 * y) (-t) (-t)).mul (1 + η))).add ((Q 0 0 t (-t)).mul (1 + η⁻¹))) fun z => by
      --> z : ℂ × ℂ
      --> ⊢ h2 k1 k2 k3 Y F W z + 2 * c 0 * x * (φ 0 z * F z) + 2 * c 1 * y * (φ 1 z * F z) - 4 * t * (k z * F z) ≤ h2 k1 k2 k3 Y' F W z + (1 + η) * (m z * (c 0 * x * φ 0 z + c 1 * y * φ 1 z + -t * φ 2 z + -t * φ 3 z) ^ 2) + (1 + η⁻¹) * (m z * (0 * φ 0 z + 0 * φ 1 z + t * φ 2 z + -t * φ 3 z) ^ 2)
      obtain ⟨d, p0, p1, p2⟩ := room z
      --> d : ℝ;  p0 : 0 < d;  p1 : 1 ≤ d * m z;  p2 : Y z + d ≤ Y' z
      have p3 : d⁻¹ ≤ m z := (inv_le_iff_one_le_mul₀' p0).2 p1
      have m0 : 0 ≤ m z := le_trans (by positivity) p3
      have q1 := amgm p0 (c 0 * x * φ 0 z + c 1 * y * φ 1 z - 2 * t * k z) (F z)
      --> q1 : 2 * ((c 0 * x * φ 0 z + c 1 * y * φ 1 z - 2 * t * k z) * F z) ≤ d⁻¹ * ((c 0 * x * φ 0 z + c 1 * y * φ 1 z - 2 * t * k z) * (c 0 * x * φ 0 z + c 1 * y * φ 1 z - 2 * t * k z)) + d * F z ^ 2
      have q2 := mul_le_mul_of_nonneg_right p3 (mul_self_nonneg (c 0 * x * φ 0 z + c 1 * y * φ 1 z - 2 * t * k z))
      --> q2 : d⁻¹ * ((c 0 * x * φ 0 z + c 1 * y * φ 1 z - 2 * t * k z) * (c 0 * x * φ 0 z + c 1 * y * φ 1 z - 2 * t * k z)) ≤ m z * ((c 0 * x * φ 0 z + c 1 * y * φ 1 z - 2 * t * k z) * (c 0 * x * φ 0 z + c 1 * y * φ 1 z - 2 * t * k z))
      have q3 := mul_le_mul_of_nonneg_left (amgm hη (t * (φ 2 z + φ 3 z - 2 * k z)) (c 0 * x * φ 0 z + c 1 * y * φ 1 z - t * (φ 2 z + φ 3 z))) m0
      --> q3 : m z * (2 * (t * (φ 2 z + φ 3 z - 2 * k z) * (c 0 * x * φ 0 z + c 1 * y * φ 1 z - t * (φ 2 z + φ 3 z)))) ≤ m z * (η⁻¹ * (t * (φ 2 z + φ 3 z - 2 * k z) * (t * (φ 2 z + φ 3 z - 2 * k z))) + η * (c 0 * x * φ 0 z + c 1 * y * φ 1 z - t * (φ 2 z + φ 3 z)) ^ 2)
      have q4 := mul_nonneg (show 0 ≤ 4 * (1 + η⁻¹) * m z * t ^ 2 by positivity) (mul_nonneg (sub_nonneg.2 (hk z).1) (sub_nonneg.2 (hk z).2))
      --> q4 : 0 ≤ 4 * (1 + η⁻¹) * m z * t ^ 2 * ((k z - φ 3 z) * (φ 2 z - k z))
      simp only [h2]; /-> ⊢ k1 * g2 F z + k2 * g2 W z + k3 * (F z - W z) ^ 2 + Y z * F z ^ 2 + 2 * c 0 * x * (φ 0 z * F z) + 2 * c 1 * y * (φ 1 z * F z) - 4 * t * (k z * F z) ≤ k1 * g2 F z + k2 * g2 W z + k3 * (F z - W z) ^ 2 + Y' z * F z ^ 2 + … + … -/ linear_combination q1 + q2 + q3 + q4 + mul_le_mul_of_nonneg_right p2 (sq_nonneg (F z))
  have e : 0 ≤ (c 0 - M 0 0) * x ^ 2 - 2 * M 0 1 * x * y + (c 1 - M 1 1) * y ^ 2 :=
    nonneg_of_mul_nonneg_right (by linear_combination sq_nonneg ((c 0 - M 0 0) * x - M 0 1 * y) + mul_le_mul_of_nonneg_right psd.2 (sq_nonneg y)) (sub_pos.2 psd.1)
  simp only [hM] at e; subst ht
  linear_combination a + b + e + mul_nonneg hγ (sq_nonneg ((∫ z, k z * F z) - (ζ 0 * x + ζ 1 * y)))⟩

lemma Fib.scale {k1 k2 k3 γ l : ℝ} {Y k : ℂ × ℂ → ℝ} (hl : 0 < l) (h : Fib k1 k2 k3 Y γ fun z => k (l • z)) :
    Fib (l ^ 2 * k1) (l ^ 2 * k2) k3 (fun z => Y (l⁻¹ • z)) (γ / l ^ 4) k := ⟨h.1.comp (by fun_prop), fun F W hF hW pF => by
  --> ⊢ 0 ≤ (∫ (z : ℂ × ℂ), h2 (l ^ 2 * k1) (l ^ 2 * k2) k3 (fun z => Y (l⁻¹ • z)) F W z) + γ / l ^ 4 * (∫ (z : ℂ × ℂ), k z * F z) ^ 2
  let L : (ℂ × ℂ) ≃L[ℝ] ℂ × ℂ := (LinearEquiv.smulOfNeZero ℝ _ l hl.ne').toContinuousLinearEquiv
  have d {F : ℂ × ℂ → ℝ} (hF : Sm F) (v z) : D (fun z => F (l • z)) v z = l * D F v (l • z) := (D_equiv hF.cd L v z).trans (D_vsmul _ _ _ _)
  have I (f : ℂ × ℂ → ℝ) : ∫ z, f (l • z) = (l ^ 4)⁻¹ * ∫ z, f z := by
    rw [Measure.integral_comp_smul_of_nonneg _ f l (hR := hl.le)]; /-> ⊢ (l ^ Module.finrank ℝ (ℂ × ℂ))⁻¹ • ∫ (x : ℂ × ℂ), f x ∂volume = (l ^ 4)⁻¹ * ∫ (z : ℂ × ℂ), f z -/ simp
  have a := h.2 (fun z => F (l • z)) (fun z => W (l • z)) (hF.equiv L) (hW.equiv L) (by simp only [smul_neg, pF, implies_true])
  --> a : 0 ≤ (∫ (z : ℂ × ℂ), h2 k1 k2 k3 Y (fun z => F (l • z)) (fun z => W (l • z)) z) + γ * (∫ (z : ℂ × ℂ), (fun z => k (l • z)) z * F (l • z)) ^ 2
  have e (z) : h2 k1 k2 k3 Y (fun z => F (l • z)) (fun z => W (l • z)) z = h2 (l ^ 2 * k1) (l ^ 2 * k2) k3 (fun z => Y (l⁻¹ • z)) F W (l • z) := by
    simp only [h2, g2, d hF, d hW, inv_smul_smul₀ hl.ne']; ring
  simp only [e] at a; rw [I, I fun z => k z * F z] at a
  --> a : 0 ≤ ((l ^ 4)⁻¹ * ∫ (z : ℂ × ℂ), h2 (l ^ 2 * k1) (l ^ 2 * k2) k3 (fun z => Y (l⁻¹ • z)) F W z) + γ * ((l ^ 4)⁻¹ * ∫ (z : ℂ × ℂ), k z * F z) ^ 2
  exact (mul_nonneg (pow_pos hl 4).le a).trans (le_of_eq (by field_simp))⟩

lemma Fib.mix {a1 a2 a3 b1 b2 b3 k1 k2 k3 α β γ s t : ℝ} {A B Y k : ℂ × ℂ → ℝ} (ha : Fib a1 a2 a3 A α k) (hb : Fib b1 b2 b3 B β k) (hs : 0 ≤ s) (ht : 0 ≤ t)
    (hY : Tame Y) (p1 : s * a1 + t * b1 ≤ k1) (p2 : s * a2 + t * b2 ≤ k2) (p3 : s * a3 + t * b3 ≤ k3) (p4 : ∀ z, s * A z + t * B z ≤ Y z) (p5 : s * α + t * β ≤ γ) :
    Fib k1 k2 k3 Y γ k := ⟨hY, fun F W hF hW pF => by
  --> ⊢ 0 ≤ (∫ (z : ℂ × ℂ), h2 k1 k2 k3 Y F W z) + γ * (∫ (z : ℂ × ℂ), k z * F z) ^ 2
  have := (((h2_i a1 a2 a3 ha.1 hF hW).mul s).add ((h2_i b1 b2 b3 hb.1 hF hW).mul t)).le (h2_i k1 k2 k3 hY hF hW) fun z => by
    --> z : ℂ × ℂ  ⊢ s * h2 a1 a2 a3 A F W z + t * h2 b1 b2 b3 B F W z ≤ h2 k1 k2 k3 Y F W z
    simp only [h2]; linear_combination mul_le_mul_of_nonneg_right p1 (g2_nonneg F z) + mul_le_mul_of_nonneg_right p2 (g2_nonneg W z)
      + (F z - W z) ^ 2 * p3 + F z ^ 2 * p4 z
  --> this : (s * ∫ (z : ℂ × ℂ), h2 a1 a2 a3 A F W z) + t * ∫ (z : ℂ × ℂ), h2 b1 b2 b3 B F W z ≤ ∫ (z : ℂ × ℂ), h2 k1 k2 k3 Y F W z
  linear_combination this + s * ha.2 F W hF hW pF + t * hb.2 F W hF hW pF + (∫ z, k z * F z) ^ 2 * p5⟩
lemma Fib.mono {a1 a2 a3 k1 k2 k3 α γ : ℝ} {A Y k : ℂ × ℂ → ℝ} (ha : Fib a1 a2 a3 A α k)
    (hY : Tame Y) (p1 : a1 ≤ k1) (p2 : a2 ≤ k2) (p3 : a3 ≤ k3) (p4 : ∀ z, A z ≤ Y z) (p5 : α ≤ γ) : Fib k1 k2 k3 Y γ k :=
  ha.mix ha zero_le_one le_rfl hY (by linarith) (by linarith) (by linarith) (fun z => by linarith [p4 z]) (by linarith)

lemma int_two {a b : ℝ} (h : 0 < a + b) (x y : ℂ) :
    HasInt volume (fun z : ℂ => exp (-a * ‖z - x‖ ^ 2) * exp (-b * ‖z - y‖ ^ 2)) (π / (a + b) * exp (-(a * b / (a + b)) * ‖x - y‖ ^ 2)) := by
  have : ∫ z : ℂ, exp (-a * ‖z - x‖ ^ 2) * exp (-b * ‖z - y‖ ^ 2) = π / (a + b) * exp (-(a * b / (a + b)) * ‖x - y‖ ^ 2) := by
    have g : ∫ z : ℂ, exp (-(a + b) * ‖z‖ ^ 2) = π / (a + b) := by rw [GaussianFourier.integral_rexp_neg_mul_sq_norm h]; /-> ⊢ (π / (a + b)) ^ (↑(Module.finrank ℝ ℂ) / 2) = π / (a + b) -/ simp
    rw [← integral_add_right_eq_self _ ((a / (a + b)) • x + (b / (a + b)) • y), ← g, ← integral_mul_const]
    --> ⊢ ∫ (x_1 : ℂ), rexp (-a * ‖x_1 + ((a / (a + b)) • x + (b / (a + b)) • y) - x‖ ^ 2) * rexp (-b * ‖x_1 + ((a / (a + b)) • x + (b / (a + b)) • y) - y‖ ^ 2) ∂volume = ∫ (a_1 : ℂ), rexp (-(a + b) * ‖a_1‖ ^ 2) * …
    congr 1; ext z; rw [← exp_add, ← exp_add]; congr 1
    --> z : ℂ
    --> ⊢ -a * ‖z + … - x‖ ^ 2 + -b * ‖z + … - y‖ ^ 2 = -(a + b) * ‖z‖ ^ 2 + -(a * b / (a + b)) * ‖x - y‖ ^ 2
    simp only [nsq, Complex.sub_re, Complex.sub_im, Complex.add_re, Complex.add_im, Complex.smul_re, Complex.smul_im, smul_eq_mul]; field_simp; /-> ⊢ -(a * ((z.re * (a + b) + (a * x.re + b * y.re) - (a + b) * x.re) ^ 2 + ((a + b) * z.im + (a * x.im + b * y.im) - (a + b) * x.im) ^ 2)) + -(b * ((z.re * (a + b) + (a * x.re + b * y.re) - (a + b) * y.re) ^ 2 + ((a + b) * z.im + (a * x.im + b * y.im) - (a + b) * y.im) ^ 2)) = (a + b) * (-((a + b) ^ 2 * (z.re ^ 2 + z.im ^ 2)) + -(a * b * ((x.re - y.re) ^ 2 + (x.im - y.im) ^ 2))) -/ ring
  exact ⟨.of_integral_ne_zero (by rw [this]; positivity), this⟩
def four (a x b y m : ℝ) : ℝ := let u := 1 / (a * b + m * (a + b)); u * exp (-(a * b * m * u * (x - y) * (x - y)))
lemma int_four {e : ℂ} (he : ‖e‖ = 1) {a b m : ℝ} (ha : 0 < a ∧ 0 < a + 2 * m) (hb : 0 < b ∧ 0 < b + 2 * m) (x y : ℝ) :
    HasInt volume (fun z : ℂ × ℂ => term 0 1 a (x • e) z.1 * (exp (-m * ‖z.1 - z.2‖ ^ 2) * term 0 1 b (y • e) z.2)) (π * π * four a x b y m) := by
  have p : 0 < m + b := by linarith
  have q : 0 < a * b + m * (a + b) := by linarith [mul_pos ha.1 hb.2, mul_pos hb.1 ha.2]
  have r : a + m * b / (m + b) = (a * b + m * (a + b)) / (m + b) := by field_simp; /-> ⊢ a * (m + b) + m * b = a * b + m * (a + b) -/ ring
  have i (w : ℂ) := (int_two p w (y • e)).mul (exp (-a * ‖w - x • e‖ ^ 2))
  --> i : ∀ (w : ℂ), HasInt volume (fun x_1 => rexp (-a * ‖w - x • e‖ ^ 2) * (rexp (-m * ‖x_1 - w‖ ^ 2) * rexp (-b * ‖x_1 - y • e‖ ^ 2))) (rexp (-a * ‖w - x • e‖ ^ 2) * (π / (m + b) * rexp (-(m * b / (m + b)) * ‖w - y • e‖ ^ 2)))
  have j := ((int_two (a := a) (b := m * b / (m + b)) (by rw [r]; positivity) (x • e) (y • e)).mul (π / (m + b))).congr (fun z => mul_left_comm _ _ _) rfl
  --> j : HasInt volume (fun z => rexp (-a * ‖z - x • e‖ ^ 2) * (π / (m + b) * rexp (-(m * b / (m + b)) * ‖z - y • e‖ ^ 2))) (π / (m + b) * (π / (a + m * b / (m + b)) * rexp (-(a * (m * b / (m + b)) / (a + m * b / (m + b))) * ‖x • e - y • e‖ ^ 2)))
  simp only [term, zero_mul, zero_add, one_mul, norm_sub_rev (Prod.fst (_ : ℂ × ℂ)) (Prod.snd _)]
  --> ⊢ HasInt volume (fun z => rexp (-a * ‖z.1 - x • e‖ ^ 2) * (rexp (-m * ‖z.2 - z.1‖ ^ 2) * rexp (-b * ‖z.2 - y • e‖ ^ 2))) (π * π * four a x b y m)
  have k : Integrable fun z : ℂ × ℂ => exp (-a * ‖z.1 - x • e‖ ^ 2) * (exp (-m * ‖z.2 - z.1‖ ^ 2) * exp (-b * ‖z.2 - y • e‖ ^ 2)) :=
    (integrable_prod_iff (Continuous.aestronglyMeasurable (by fun_prop))).2 ⟨.of_forall fun w => (i w).1, by
      --> ⊢ Integrable (fun x_1 => ∫ (y_1 : ℂ), ‖rexp (-a * ‖(x_1, y_1).1 - x • e‖ ^ 2) * (rexp (-m * ‖(x_1, y_1).2 - (x_1, y_1).1‖ ^ 2) * rexp (-b * ‖(x_1, y_1).2 - y • e‖ ^ 2))‖) volume
      simp only [norm_mul, norm_eq_abs, abs_exp, fun w => (i w).2]; /-> ⊢ Integrable (fun x_1 => rexp (-a * ‖x_1 - x • e‖ ^ 2) * (π / (m + b) * rexp (-(m * b / (m + b)) * ‖x_1 - y • e‖ ^ 2))) volume -/ exact j.1⟩
  refine ⟨k, (integral_prod _ k).trans ?_⟩
  --> ⊢ ∫ (x_1 : ℂ) (y_1 : ℂ), rexp (-a * ‖(x_1, y_1).1 - x • e‖ ^ 2) * (rexp (-m * ‖(x_1, y_1).2 - (x_1, y_1).1‖ ^ 2) * rexp (-b * ‖(x_1, y_1).2 - y • e‖ ^ 2)) = π * π * four a x b y m
  simp only [fun w => (i w).2]; rw [j.2, r, ← sub_smul, norm_smul, he, mul_one, norm_eq_abs, sq_abs, four, ← mul_assoc, ← mul_assoc (π * π)]
  --> ⊢ π / (m + b) * (π / ((a * b + m * (a + b)) / (m + b))) * rexp (-(a * (m * b / (m + b)) / ((a * b + m * (a + b)) / (m + b))) * (x - y) ^ 2) = π * π * (1 / (a * b + m * (a + b))) * rexp (-(a * b * m * (1 / (a * b + m * (a + b))) * (x - y) * (x - y)))
  generalize a * b + m * (a + b) = t at q
  --> t : ℝ;  q : 0 < t
  --> ⊢ π / (m + b) * (π / (t / (m + b))) * rexp (-(a * (m * b / (m + b)) / (t / (m + b))) * (x - y) ^ 2) = π * π * (1 / t) * rexp (-(a * b * m * (1 / t) * (x - y) * (x - y)))
  congr 1; field_simp; congr 1; /-> ⊢ -(a * (m * b / (m + b)) / (t / (m + b))) * (x - y) ^ 2 = -(a * b * m * (1 / t) * (x - y) * (x - y)) -/ field_simp

/-- A sum of Gaussians whose centres are on the line through `e`. -/
def orb (e : ℂ) (n : ℕ) (c a x : ℕ → ℝ) : ℂ → ℝ := comb n c fun i => term 0 1 (a i) (x i • e)
lemma orb_S (e : ℂ) {n : ℕ} (c : ℕ → ℝ) {a : ℕ → ℝ} (x : ℕ → ℝ) (h : ∀ i < n, 0 < a i) : IsS (orb e n c a x) := IsS.comb (fun i hi => term_S (h i hi) _ _ _) _
lemma int_total {e : ℂ} (he : ‖e‖ = 1) {n n' : ℕ} (c a x c' a' x' : ℕ → ℝ) {m : ℝ} (h : ∀ i < n, ∀ j < n', 0 < a i + a' j ∧ 0 < a i + a' j + 2 * m) :
    HasInt volume (fun z : ℂ × ℂ => orb e n c a x z.1 * orb e n' c' a' x' z.1 * (exp (-m * ‖z.1 - z.2‖ ^ 2) * (orb e n c a x z.2 * orb e n' c' a' x' z.2)))
      (π * π * ∑ i ∈ range n, ∑ j ∈ range n', c i * c' j * fade (a i) (x i) (a' j) (x' j) * ∑ p ∈ range n, ∑ q ∈ range n', c p * c' q * fade (a p) (x p) (a' q) (x' q) *
        four (a i + a' j) (mean (a i) (x i) (a' j) (x' j)) (a p + a' q) (mean (a p) (x p) (a' q) (x' q)) m) := by
  simp only [← mem_range] at h
  --> h : ∀ i ∈ range n, ∀ j ∈ range n', 0 < a i + a' j ∧ 0 < a i + a' j + 2 * m
  have pr (z) : orb e n c a x z * orb e n' c' a' x' z = ∑ i ∈ range n, ∑ j ∈ range n', c i * c' j * fade (a i) (x i) (a' j) (x' j) *
      term 0 1 (a i + a' j) (mean (a i) (x i) (a' j) (x' j) • e) z := by
    simp only [orb, comb, sum_mul_sum]; refine sum_congr rfl fun i hi => sum_congr rfl fun j hj => ?_
    --> i : ℕ;  hi : i ∈ range n;  j : ℕ;  hj : j ∈ range n'
    --> ⊢ c i * term 0 1 (a i) (x i • e) z * (c' j * term 0 1 (a' j) (x' j • e) z) = …
    rw [mul_mul_mul_comm, ← term_mul he (h i hi j hj).1]; simp only [term]; /-> ⊢ (0 * ‖z - mean (a i) (x i) (a' j) (x' j) • e‖ ^ 2 + …) * rexp (-(a i + a' j) * ‖z - mean (a i) (x i) (a' j) (x' j) • e‖ ^ 2) = c i * c' j * fade (a i) (x i) (a' j) (x' j) * ((0 * ‖z - mean (a i) (x i) (a' j) (x' j) • e‖ ^ 2 + 1) * rexp (-(a i + a' j) * ‖z - mean (a i) (x i) (a' j) (x' j) • e‖ ^ 2)) -/ ring
  refine (HasInt.sum fun i hi => HasInt.sum fun j hj => HasInt.sum fun p hp => HasInt.sum fun q hq => (int_four he (h i hi j hj) (h p hp q hq)
    (mean (a i) (x i) (a' j) (x' j)) (mean (a p) (x p) (a' q) (x' q))).mul (c i * c' j * fade (a i) (x i) (a' j) (x' j) * (c p * c' q * fade (a p) (x p) (a' q) (x' q)))).congr (fun z => ?_) ?_
  --> z : ℂ × ℂ
  --> ⊢ ∑ i ∈ range n, ∑ i_1 ∈ range n', ∑ i_2 ∈ range n, ∑ i_3 ∈ range n', c i * c' i_1 * fade (a i) (x i) (a' i_1) (x' i_1) * (c i_2 * c' i_3 * fade (a i_2) (x i_2) (a' i_3) (x' i_3)) * (term 0 1 (a i + a' i_1) (mean (a i) (x i) (a' i_1) (x' i_1) • e) z.1 * (rexp (-m * ‖z.1 - z.2‖ ^ 2) * term 0 1 (a i_2 + a' i_3) (mean (a i_2) (x i_2) (a' i_3) (x' i_3) • e) z.2)) = …
  · simp only [pr]; simp only [sum_mul]; simp only [mul_sum]
    --> ⊢ … = ∑ x_1 ∈ range n, ∑ x_2 ∈ range n', ∑ x_3 ∈ range n, ∑ i ∈ range n', c x_1 * c' x_2 * fade (a x_1) (x x_1) (a' x_2) (x' x_2) * term 0 1 (a x_1 + a' x_2) (mean (a x_1) (x x_1) (a' x_2) (x' x_2) • e) z.1 * (rexp (-m * ‖z.1 - z.2‖ ^ 2) * (c x_3 * c' i * fade (a x_3) (x x_3) (a' i) (x' i) * term 0 1 (a x_3 + a' i) (mean (a x_3) (x x_3) (a' i) (x' i) • e) z.2))
    exact sum_congr rfl fun _ _ => sum_congr rfl fun _ _ => sum_congr rfl fun _ _ => sum_congr rfl fun _ _ => by ring
  --> ⊢ ∑ i ∈ range n, ∑ i_1 ∈ range n', ∑ i_2 ∈ range n, ∑ i_3 ∈ range n', c i * c' i_1 * fade (a i) (x i) (a' i_1) (x' i_1) * (c i_2 * c' i_3 * fade (a i_2) (x i_2) (a' i_3) (x' i_3)) * (π * π * four (a i + a' i_1) (mean (a i) (x i) (a' i_1) (x' i_1)) (a i_2 + a' i_3) (mean (a i_2) (x i_2) (a' i_3) (x' i_3)) m) = π * π * …
  · simp only [mul_sum]
    --> ⊢ … = ∑ x_1 ∈ range n, ∑ x_2 ∈ range n', ∑ x_3 ∈ range n, ∑ i ∈ range n', π * π * (c x_1 * c' x_2 * fade (a x_1) (x x_1) (a' x_2) (x' x_2) * (c x_3 * c' i * fade (a x_3) (x x_3) (a' i) (x' i) * four (a x_1 + a' x_2) (mean (a x_1) (x x_1) (a' x_2) (x' x_2)) (a x_3 + a' i) (mean (a x_3) (x x_3) (a' i) (x' i)) m))
    exact sum_congr rfl fun _ _ => sum_congr rfl fun _ _ => sum_congr rfl fun _ _ => sum_congr rfl fun _ _ => by ring

def probe (p s : ℝ) (z : ℂ × ℂ) : ℝ := exp (-p * ‖z.1 - z.2‖ ^ 2) * exp (-(s / 4) * ‖z.1 + z.2‖ ^ 2)
lemma probe_dec {p s : ℝ} (hp : 0 < p) (hs : 0 < s) : Dec (probe p s) :=
  (((term_S hp 0 1 0).dec.prod (term_S (a := s / 4) (by positivity) 0 1 0).dec).aff
    (((ContinuousLinearMap.fst ℝ ℂ ℂ) - .snd ℝ ℂ ℂ).prod (.fst ℝ ℂ ℂ + .snd ℝ ℂ ℂ)) (fun a b h => by simp at h; ext1 <;> grind) 0).congr
    fun z => by simp [term, probe]
lemma probe_eq (p s : ℝ) (e : ℂ) (z : ℂ × ℂ) :
    probe p s z = term 0 1 (s / 2) ((0 : ℝ) • e) z.1 * (exp (-(p - s / 4) * ‖z.1 - z.2‖ ^ 2) * term 0 1 (s / 2) ((0 : ℝ) • e) z.2) := by
  simp [probe, term, ← exp_add, nsq]; /-> ⊢ -(p * ((z.1.re - z.2.re) ^ 2 + (z.1.im - z.2.im) ^ 2)) + -(s / 4 * ((z.1.re + z.2.re) ^ 2 + (z.1.im + z.2.im) ^ 2)) = -(s / 2 * (z.1.re ^ 2 + z.1.im ^ 2)) + ((s / 4 - p) * ((z.1.re - z.2.re) ^ 2 + (z.1.im - z.2.im) ^ 2) + -(s / 2 * (z.2.re ^ 2 + z.2.im ^ 2))) -/ ring
lemma probe_cauchy {p s β : ℝ} (hβ : 0 ≤ β) (hp : β < 2 * p) (hs : 0 < s) {F : ℂ × ℂ → ℝ} (hF : Dec F) :
    (∫ z, probe p s z * F z) ^ 2 ≤ π * π / ((2 * p - β) * (2 * s)) * ∫ z : ℂ × ℂ, exp (-β * ‖z.1 - z.2‖ ^ 2) * F z ^ 2 := by
  have := cauchy (probe_dec (p := p - β / 2) (by linarith) hs) ((Tame.bdd (f := fun z : ℂ × ℂ => exp (-(β / 2 * ‖z.1 - z.2‖ ^ 2))) (by fun_prop) 1
    fun z => by simp; positivity).dec hF)
  --> this : (∫ (z : ℂ × ℂ), probe (p - β / 2) s z * (rexp (-(β / 2 * ‖z.1 - z.2‖ ^ 2)) * F z)) ^ 2 ≤ (∫ (z : ℂ × ℂ), probe (p - β / 2) s z ^ 2) * ∫ (z : ℂ × ℂ), (rexp (-(β / 2 * ‖z.1 - z.2‖ ^ 2)) * F z) ^ 2
  have i := (int_four (e := 1) (a := 2 * s / 2) (b := 2 * s / 2) (m := 2 * p - β - 2 * s / 4) (by simp) ⟨by linarith, by linarith⟩ ⟨by linarith, by linarith⟩ 0 0).val
    (g := fun z => probe (p - β / 2) s z ^ 2) fun z => by rw [← probe_eq, pow_two]; simp only [probe, ← exp_add]; congr 1; /-> z : ℂ × ℂ  ⊢ -(2 * p - β) * ‖z.1 - z.2‖ ^ 2 + -(2 * s / 4) * ‖z.1 + z.2‖ ^ 2 = -(p - β / 2) * ‖z.1 - z.2‖ ^ 2 + -(s / 4) * ‖z.1 + z.2‖ ^ 2 + (-(p - β / 2) * ‖z.1 - z.2‖ ^ 2 + -(s / 4) * ‖z.1 + z.2‖ ^ 2) -/ ring
  --> i : ∫ (x : ℂ × ℂ), probe (p - β / 2) s x ^ 2 = π * π * four (2 * s / 2) 0 (2 * s / 2) 0 (2 * p - β - 2 * s / 4)
  rw [i] at this; refine le_of_eq_of_le ?_ (this.trans_eq ?_)
  --> this : … ≤ π * π * four (2 * s / 2) 0 (2 * s / 2) 0 (2 * p - β - 2 * s / 4) * …
  --> ⊢ … = (∫ (z : ℂ × ℂ), probe (p - β / 2) s z * (rexp (-(β / 2 * ‖z.1 - z.2‖ ^ 2)) * F z)) ^ 2
  · congr 2; ext z; simp only [probe, ← mul_assoc, ← exp_add]; congr 2; /-> z : ℂ × ℂ  ⊢ -p * ‖z.1 - z.2‖ ^ 2 + -(s / 4) * ‖z.1 + z.2‖ ^ 2 = -(p - β / 2) * ‖z.1 - z.2‖ ^ 2 + -(s / 4) * ‖z.1 + z.2‖ ^ 2 + -(β / 2 * ‖z.1 - z.2‖ ^ 2) -/ ring
  --> this : … ≤ π * π * four (2 * s / 2) 0 (2 * s / 2) 0 (2 * p - β - 2 * s / 4) * …
  --> ⊢ π * π * four (2 * s / 2) 0 (2 * s / 2) 0 (2 * p - β - 2 * s / 4) * ∫ (z : ℂ × ℂ), (rexp (-(β / 2 * ‖z.1 - z.2‖ ^ 2)) * F z) ^ 2 = …
  · congr 1
    --> ⊢ π * π * four (2 * s / 2) 0 (2 * s / 2) 0 (2 * p - β - 2 * s / 4) = π * π / ((2 * p - β) * (2 * s))
    · simp only [four, sub_self, mul_zero, neg_zero, exp_zero, mul_one, mul_one_div]; congr 1; /-> ⊢ 2 * s / 2 * (2 * s / 2) + (2 * p - β - 2 * s / 4) * (2 * s / 2 + 2 * s / 2) = (2 * p - β) * (2 * s) -/ ring
    --> ⊢ ∫ (z : ℂ × ℂ), (rexp (-(β / 2 * ‖z.1 - z.2‖ ^ 2)) * F z) ^ 2 = ∫ (z : ℂ × ℂ), rexp (-β * ‖z.1 - z.2‖ ^ 2) * F z ^ 2
    · congr 1; ext z; rw [mul_pow, ← exp_nat_mul]; congr 2; /-> z : ℂ × ℂ  ⊢ ↑2 * -(β / 2 * ‖z.1 - z.2‖ ^ 2) = -β * ‖z.1 - z.2‖ ^ 2 -/ ring

/-! ## Softened Coulomb potentials, and interpolation between two distances of the centres -/
def soft (d r : ℝ) : ℝ := 1 / √(r * r + d * d)
lemma soft_nonneg (d r : ℝ) : 0 ≤ soft d r := by unfold soft; /-> ⊢ 0 ≤ 1 / √(r * r + d * d) -/ positivity
lemma soft_anti {d d' r r' : ℝ} (hd : 0 < d) (hr : 0 ≤ r) (h : d ≤ d') (k : r ≤ r') : soft d' r' ≤ soft d r := by
  have := hr.trans k; have := hd.trans_le h; unfold soft; /-> this✝ : 0 ≤ r';  this : 0 < d'  ⊢ 1 / √(r' * r' + d' * d') ≤ 1 / √(r * r + d * d) -/ gcongr
lemma soft_tame {d : ℝ} (h : 0 < d) : Tame (soft d) := .bdd (by unfold soft; fun_prop) (soft d 0) fun r => by
  --> ⊢ |soft d r| ≤ soft d 0
  rw [abs_of_nonneg (soft_nonneg _ _)]; /-> ⊢ soft d r ≤ soft d 0 -/ simpa [soft] using soft_anti h le_rfl le_rfl (abs_nonneg r)
lemma soft_scale {l : ℝ} (hl : 0 < l) (d r : ℝ) : soft d (l⁻¹ * r) = l * soft (l * d) r := by
  rw [soft, soft, show l⁻¹ * r * (l⁻¹ * r) + d * d = (r * r + l * d * (l * d)) / l ^ 2 by field_simp, sqrt_div' _ (sq_nonneg l), sqrt_sq hl.le, one_div_div]; /-> ⊢ l / √(r * r + l * d * (l * d)) = l * (1 / √(r * r + l * d * (l * d))) -/ ring
lemma soft_tangent {d d' : ℝ} (h : 0 < d) (h' : 0 < d') (r : ℝ) : soft d r + soft d r ^ 3 * (d ^ 2 - d' ^ 2) / 2 ≤ soft d' r := by
  have p {d : ℝ} (h : 0 < d) : 0 < r * r + d * d := add_pos_of_nonneg_of_pos (mul_self_nonneg r) (mul_pos h h)
  rw [show d ^ 2 - d' ^ 2 = √(r * r + d * d) ^ 2 - √(r * r + d' * d') ^ 2 by rw [sq_sqrt (p h).le, sq_sqrt (p h').le]; ring, ← sub_nonneg]
  --> ⊢ 0 ≤ soft d' r - (soft d r + soft d r ^ 3 * (√(r * r + d * d) ^ 2 - √(r * r + d' * d') ^ 2) / 2)
  have a := sqrt_pos.2 (p h); have b := sqrt_pos.2 (p h')
  --> a : 0 < √(r * r + d * d);  b : 0 < √(r * r + d' * d')
  unfold soft; generalize √(r * r + d * d) = x at a; generalize √(r * r + d' * d') = y at b
  --> x : ℝ;  a : 0 < x;  y : ℝ;  b : 0 < y  ⊢ 0 ≤ 1 / y - (1 / x + (1 / x) ^ 3 * (x ^ 2 - y ^ 2) / 2)
  exact le_of_le_of_eq (b := (x - y) ^ 2 * (2 * x + y) / (2 * x ^ 3 * y)) (by positivity) (by field_simp; /-> ⊢ (x - y) ^ 2 * (x * 2 + y) = x ^ 3 * 2 - y * (x ^ 2 * 2 + (x ^ 2 - y ^ 2)) -/ ring)
/-- The potential when the fixed particles are at `c / 2` and `-c / 2`. -/
def pot (ε d : ℝ) (c : ℂ) (z : ℂ × ℂ) : ℝ := soft ε ‖z.1 - z.2‖ + soft ε ‖c‖ -
  (soft d ‖z.1 - (2⁻¹ : ℝ) • c‖ + soft d ‖z.1 + (2⁻¹ : ℝ) • c‖ + soft d ‖z.2 - (2⁻¹ : ℝ) • c‖ + soft d ‖z.2 + (2⁻¹ : ℝ) • c‖)
lemma pot_tame {ε d : ℝ} (h : 0 < ε) (k : 0 < d) (c : ℂ) : Tame (pot ε d c) := by
  have := soft_tame h; have := soft_tame k; unfold pot; /-> this✝ : Tame (soft ε);  this : Tame (soft d)  ⊢ Tame fun z => soft ε ‖z.1 - z.2‖ + soft ε ‖c‖ - (soft d ‖z.1 - 2⁻¹ • c‖ + soft d ‖z.1 + 2⁻¹ • c‖ + soft d ‖z.2 - 2⁻¹ • c‖ + soft d ‖z.2 + 2⁻¹ • c‖) -/ fun_prop

lemma fib_cell {ε d K1 K2 k3 γ sp : ℝ} {Z : ℝ → ℝ} {k : ℂ × ℂ → ℝ} (tZ : Tame Z) (hε : 0 < ε) (hd : 0 < d) (hγ : 0 ≤ γ) (R k1 k2 d' : ℕ → ℝ) (R0 : 0 < R 0) (R1 : R 0 < R 1) (R2 : R 1 ≤ 2 * R 0)
    (hsp : sp = (R 1 - R 0) ^ 2 / (4 * R 0 * R 1))
    (par : ∀ t < 2, 0 ≤ k1 t ∧ 0 ≤ k2 t ∧ 0 < d' t ∧ (1 + sp) * k1 t ≤ K1 ∧ (1 + sp) * k2 t ≤ K2 ∧ (1 + sp * (2 + R 1 / R 0)) * d' t ^ 2 ≤ d ^ 2)
    (h : ∀ t < 2, ∀ e : ℂ, ‖e‖ = 1 → ∀ l, R 0 / R t ≤ l → l ≤ R 1 / R t → Fib (k1 t) (k2 t) k3 (fun z => pot (2 * ε) (d' t) (R t • e) z + Z (l * ‖z.1 - z.2‖))
      (γ * l ^ 4) fun z => k (l • z))
    {c : ℂ} (c0 : R 0 ≤ ‖c‖) (c1 : ‖c‖ ≤ R 1) : Fib K1 K2 k3 (fun z => pot ε d c z + Z ‖z.1 - z.2‖) γ k := by
  have cp := R0.trans_le c0; have Rp := R0.trans R1; have dR := sub_pos.2 R1
  --> cp : 0 < ‖c‖;  Rp : 0 < R 1;  dR : 0 < R 1 - R 0
  have F (t) (ht : t < 2) (p : 0 < R t) := (h t ht (‖c‖⁻¹ • c) (by rw [norm_smul, norm_inv, norm_norm, inv_mul_cancel₀ cp.ne']) (‖c‖ / R t) (by gcongr) (by gcongr)).scale (div_pos cp p)
  --> F : ∀ t < 2, 0 < R t → Fib ((‖c‖ / R t) ^ 2 * k1 t) ((‖c‖ / R t) ^ 2 * k2 t) k3 (fun z => pot (2 * ε) (d' t) (R t • ‖c‖⁻¹ • c) ((‖c‖ / R t)⁻¹ • z) + Z (‖c‖ / R t * ‖((‖c‖ / R t)⁻¹ • z).1 - ((‖c‖ / R t)⁻¹ • z).2‖)) (γ * (‖c‖ / R t) ^ 4 / (‖c‖ / R t) ^ 4) k
  have F0 := F 0 (by omega) R0; have F1 := F 1 (by omega) Rp
  --> F0 : Fib ((‖c‖ / R 0) ^ 2 * k1 0) ((‖c‖ / R 0) ^ 2 * k2 0) k3 (fun z => pot (2 * ε) (d' 0) (R 0 • ‖c‖⁻¹ • c) ((‖c‖ / R 0)⁻¹ • z) + Z (‖c‖ / R 0 * ‖((‖c‖ / R 0)⁻¹ • z).1 - ((‖c‖ / R 0)⁻¹ • z).2‖)) (γ * (‖c‖ / R 0) ^ 4 / (‖c‖ / R 0) ^ 4) k
  --> F1 : Fib ((‖c‖ / R 1) ^ 2 * k1 1) ((‖c‖ / R 1) ^ 2 * k2 1) k3 (fun z => pot (2 * ε) (d' 1) (R 1 • ‖c‖⁻¹ • c) ((‖c‖ / R 1)⁻¹ • z) + Z (‖c‖ / R 1 * ‖((‖c‖ / R 1)⁻¹ • z).1 - ((‖c‖ / R 1)⁻¹ • z).2‖)) (γ * (‖c‖ / R 1) ^ 4 / (‖c‖ / R 1) ^ 4) k
  simp only [smul_smul, ← div_eq_mul_inv, ← inv_div ‖c‖] at F0 F1
  --> F0 : Fib ((‖c‖ / R 0) ^ 2 * k1 0) ((‖c‖ / R 0) ^ 2 * k2 0) k3 (fun z => pot (2 * ε) (d' 0) ((‖c‖ / R 0)⁻¹ • c) ((‖c‖ / R 0)⁻¹ • z) + …) … k
  --> F1 : Fib ((‖c‖ / R 1) ^ 2 * k1 1) ((‖c‖ / R 1) ^ 2 * k2 1) k3 (fun z => pot (2 * ε) (d' 1) ((‖c‖ / R 1)⁻¹ • c) ((‖c‖ / R 1)⁻¹ • z) + …) … k
  have G (t) (p : 0 < R t) : γ * (‖c‖ / R t) ^ 4 / (‖c‖ / R t) ^ 4 ≤ γ := (mul_div_cancel_right₀ _ (by positivity)).le
  have G0 := G 0 R0; have G1 := G 1 Rp
  --> G0 : γ * (‖c‖ / R 0) ^ 4 / (‖c‖ / R 0) ^ 4 ≤ γ;  G1 : γ * (‖c‖ / R 1) ^ 4 / (‖c‖ / R 1) ^ 4 ≤ γ
  obtain ⟨s, t, s0, t0, e0, e1, e2, e3⟩ : ∃ s t : ℝ, 0 ≤ s ∧ 0 ≤ t ∧ s + t = 1 ∧ s * (‖c‖ / R 0) + t * (‖c‖ / R 1) = 1 ∧
      s * (‖c‖ / R 0) ^ 2 + t * (‖c‖ / R 1) ^ 2 ≤ 1 + sp ∧ s * (‖c‖ / R 0) ^ 3 + t * (‖c‖ / R 1) ^ 3 ≤ 1 + sp * (2 + R 1 / R 0) := by
    have a := sub_nonneg.2 c0; have b := sub_nonneg.2 c1
    --> a : 0 ≤ ‖c‖ - R 0;  b : 0 ≤ R 1 - ‖c‖
    have v : (‖c‖ - R 0) * (R 1 - ‖c‖) * 4 / (4 * R 0 * R 1) ≤ sp := by rw [hsp]; gcongr; /-> ⊢ (‖c‖ - R 0) * (R 1 - ‖c‖) * 4 ≤ (R 1 - R 0) ^ 2 -/ linarith [sq_nonneg (R 0 + R 1 - 2 * ‖c‖)]
    refine ⟨R 0 * (R 1 - ‖c‖) / (‖c‖ * (R 1 - R 0)), R 1 * (‖c‖ - R 0) / (‖c‖ * (R 1 - R 0)), by positivity, by positivity, by field_simp; ring, by field_simp; /-> ⊢ R 1 - ‖c‖ + (‖c‖ - R 0) = R 1 - R 0 -/ ring,
      le_of_eq_of_le (by field_simp; ring) (add_le_add le_rfl v), le_of_eq_of_le (by field_simp; /-> ⊢ ‖c‖ ^ 2 * (R 1 ^ 2 * (R 1 - ‖c‖) + R 0 ^ 2 * (‖c‖ - R 0)) = (R 1 - R 0) * (R 0 ^ 2 * R 1 ^ 2 + (R 1 - ‖c‖) * (‖c‖ - R 0) * (R 0 * (R 1 + ‖c‖) + R 1 * ‖c‖)) -/ ring)
      (add_le_add le_rfl (mul_le_mul v (show 1 + ‖c‖ / R 1 + ‖c‖ / R 0 ≤ _ from ?_) (by positivity) (by rw [hsp]; /-> ⊢ 0 ≤ (R 1 - R 0) ^ 2 / (4 * R 0 * R 1) -/ positivity)))⟩
    --> ⊢ 1 + ‖c‖ / R 1 + ‖c‖ / R 0 ≤ 2 + R 1 / R 0
    gcongr; /-> ⊢ 1 + ‖c‖ / R 1 ≤ 2 -/ linarith [(div_le_one Rp).2 c1]
  have l0 : 2⁻¹ ≤ ‖c‖ / R 0 := by rw [le_div_iff₀ R0]; /-> ⊢ 2⁻¹ * R 0 ≤ ‖c‖ -/ linarith
  have l1 : 2⁻¹ ≤ ‖c‖ / R 1 := by rw [le_div_iff₀ Rp]; /-> ⊢ 2⁻¹ * R 1 ≤ ‖c‖ -/ linarith
  generalize ‖c‖ / R 0 = x at *; generalize ‖c‖ / R 1 = y at *
  --> x : ℝ
  --> F0 : Fib (x ^ 2 * k1 0) (x ^ 2 * k2 0) k3 (fun z => pot (2 * ε) (d' 0) (x⁻¹ • c) (x⁻¹ • z) + Z (x * ‖(x⁻¹ • z).1 - (x⁻¹ • z).2‖)) (γ * x ^ 4 / x ^ 4) k
  --> G0 : γ * x ^ 4 / x ^ 4 ≤ γ;  l0 : 2⁻¹ ≤ x;  y : ℝ
  --> F1 : Fib (y ^ 2 * k1 1) (y ^ 2 * k2 1) k3 (fun z => pot (2 * ε) (d' 1) (y⁻¹ • c) (y⁻¹ • z) + Z (y * ‖(y⁻¹ • z).1 - (y⁻¹ • z).2‖)) (γ * y ^ 4 / y ^ 4) k
  --> G1 : γ * y ^ 4 / y ^ 4 ≤ γ;  l1 : 2⁻¹ ≤ y;  e1 : s * x + t * y = 1
  --> e2 : s * x ^ 2 + t * y ^ 2 ≤ 1 + sp;  e3 : s * x ^ 3 + t * y ^ 3 ≤ 1 + sp * (2 + R 1 / R 0)
  have x0 : 0 < x := by linarith
  have y0 : 0 < y := by linarith
  obtain ⟨a1, a2, a3, a4, a5, a6⟩ := par 0 (by omega); obtain ⟨b1, b2, b3, b4, b5, b6⟩ := par 1 (by omega)
  --> a1 : 0 ≤ k1 0;  a2 : 0 ≤ k2 0;  a3 : 0 < d' 0;  a4 : (1 + sp) * k1 0 ≤ K1;  a5 : (1 + sp) * k2 0 ≤ K2
  --> a6 : (1 + sp * (2 + R 1 / R 0)) * d' 0 ^ 2 ≤ d ^ 2;  b1 : 0 ≤ k1 1;  b2 : 0 ≤ k2 1;  b3 : 0 < d' 1
  --> b4 : (1 + sp) * k1 1 ≤ K1;  b5 : (1 + sp) * k2 1 ≤ K2
  --> b6 : (1 + sp * (2 + R 1 / R 0)) * d' 1 ^ 2 ≤ d ^ 2
  have avg {p q V u v K : ℝ} (h : s * p + t * q ≤ V) (hp : 0 ≤ p) (hq : 0 ≤ q) (u0 : 0 ≤ u) (v0 : 0 ≤ v) (hu : V * u ≤ K) (hv : V * v ≤ K) : s * (p * u) + t * (q * v) ≤ K := by
    rcases le_total u v with w | w
    --> w : u ≤ v
    · linear_combination s * p * w + v * h + hv
    --> w : v ≤ u
    · linear_combination t * q * w + u * h + hu
  have := pot_tame hε hd c
  --> this : Tame (pot ε d c)
  refine F0.mix F1 s0 t0 (by fun_prop) (avg e2 (sq_nonneg _) (sq_nonneg _) a1 b1 a4 b4) (avg e2 (sq_nonneg _) (sq_nonneg _) a2 b2 a5 b5)
    (by linear_combination k3 * e0) (fun z => ?_) (by linear_combination s * G0 + t * G1 + γ * e0)
  --> z : ℂ × ℂ
  --> ⊢ s * (pot (2 * ε) (d' 0) (x⁻¹ • c) (x⁻¹ • z) + Z (x * ‖(x⁻¹ • z).1 - (x⁻¹ • z).2‖)) + t * (pot (2 * ε) (d' 1) (y⁻¹ • c) (y⁻¹ • z) + Z (y * ‖(y⁻¹ • z).1 - (y⁻¹ • z).2‖)) ≤ pot ε d c z + Z ‖z.1 - z.2‖
  have rep (w : ℂ) : s * soft (2 * ε) (x⁻¹ * ‖w‖) + t * soft (2 * ε) (y⁻¹ * ‖w‖) ≤ soft ε ‖w‖ := by
    rw [soft_scale x0, soft_scale y0]
    --> ⊢ s * (x * soft (x * (2 * ε)) ‖w‖) + t * (y * soft (y * (2 * ε)) ‖w‖) ≤ soft ε ‖w‖
    linear_combination s * x * soft_anti (d' := x * (2 * ε)) hε (norm_nonneg w) (by linear_combination 2 * ε * l0) le_rfl
      + t * y * soft_anti (d' := y * (2 * ε)) hε (norm_nonneg w) (by linear_combination 2 * ε * l1) le_rfl + soft ε ‖w‖ * e1
  have att (w : ℂ) : soft d ‖w‖ ≤ s * soft (d' 0) (x⁻¹ * ‖w‖) + t * soft (d' 1) (y⁻¹ * ‖w‖) := by
    rw [soft_scale x0, soft_scale y0]; have := soft_nonneg d ‖w‖
    --> this : 0 ≤ soft d ‖w‖  ⊢ soft d ‖w‖ ≤ s * (x * soft (x * d' 0) ‖w‖) + t * (y * soft (y * d' 1) ‖w‖)
    linear_combination s * x * soft_tangent hd (mul_pos x0 a3) ‖w‖ + t * y * soft_tangent hd (mul_pos y0 b3) ‖w‖ - (soft d ‖w‖ + soft d ‖w‖ ^ 3 * d ^ 2 / 2) * e1
      + soft d ‖w‖ ^ 3 / 2 * avg e3 (by positivity) (by positivity) (sq_nonneg _) (sq_nonneg _) a6 b6
  simp only [pot, Prod.smul_fst, Prod.smul_snd, smul_comm (2⁻¹ : ℝ) x⁻¹, smul_comm (2⁻¹ : ℝ) y⁻¹, ← smul_sub, ← smul_add, norm_smul, norm_inv, norm_of_nonneg x0.le, norm_of_nonneg y0.le,
    mul_inv_cancel_left₀ x0.ne', mul_inv_cancel_left₀ y0.ne']
  linear_combination rep (z.1 - z.2) + rep c + att (z.1 - (2⁻¹ : ℝ) • c) + att (z.1 + (2⁻¹ : ℝ) • c) + att (z.2 - (2⁻¹ : ℝ) • c) + att (z.2 + (2⁻¹ : ℝ) • c) + Z ‖z.1 - z.2‖ * e0
end BX
end

/-! ## The six relative coordinates: adding up the fibres, and symmetrising -/
noncomputable section
namespace BX
open Finset Real Filter Topology

abbrev T3 := ℂ × ℂ × ℂ
def proj (k : ℂ × ℂ → ℝ) (Ψ : T3 → ℝ) (c : ℂ) : ℝ := ∫ z, k z * Ψ (c, z)
lemma proj_dec {k : ℂ × ℂ → ℝ} {Ψ : T3 → ℝ} (dk : Dec k) (h : Dec Ψ) : Dec (proj k Ψ) := ((dk.tame.comp Tame.snd).dec h).intR volume
lemma proj_sm {k : ℂ × ℂ → ℝ} {Ψ : T3 → ℝ} (dk : Dec k) (ck : Continuous k) (h : Sm Ψ) :
    Sm (proj k Ψ) ∧ ∀ v, D (proj k Ψ) v = proj k (D Ψ (v, 0)) := by
  have tk : Tame fun x : T3 => k x.2 := dk.tame.comp Tame.snd
  obtain ⟨a, ia, ha⟩ := (tk.dec (h.d (1, 0))).dom volume 0
  --> a : ℂ × ℂ → ℝ;  ia : Integrable a volume
  --> ha : ∀ (x : ℂ) (y : ℂ × ℂ), |k (x, y).2 * D Ψ (1, 0) (x, y)| * (1 + ‖x‖) ^ 0 ≤ a y
  obtain ⟨b, ib, hb⟩ := (tk.dec (h.d (.I, 0))).dom volume 0
  --> b : ℂ × ℂ → ℝ;  ib : Integrable b volume
  --> hb : ∀ (x : ℂ) (y : ℂ × ℂ), |k (x, y).2 * D Ψ (Complex.I, 0) (x, y)| * (1 + ‖x‖) ^ 0 ≤ b y
  simp only [pow_zero, mul_one] at ha hb
  --> ha : ∀ (x : ℂ) (y : ℂ × ℂ), |k y * D Ψ (1, 0) (x, y)| ≤ a y
  --> hb : ∀ (x : ℂ) (y : ℂ × ℂ), |k y * D Ψ (Complex.I, 0) (x, y)| ≤ b y
  let F (c : ℂ) (z : ℂ × ℂ) : ℂ →L[ℝ] ℝ := k z • (fderiv ℝ Ψ (c, z)).comp (.inl ℝ ℂ (ℂ × ℂ))
  have c1 := h.cd.continuous_fderiv one_ne_zero
  --> c1 : Continuous (fderiv ℝ Ψ)
  have cF (c) : Continuous (F c) := by unfold F; /-> ⊢ Continuous fun z => k z • fderiv ℝ Ψ (c, z) ∘SL ContinuousLinearMap.inl ℝ ℂ (ℂ × ℂ) -/ fun_prop
  have bd (c z) : ‖F c z‖ ≤ a z + b z := by
    refine le_trans (ContinuousLinearMap.opNorm_le_bound _ (by positivity) fun v => ?_) (add_le_add (ha c z) (hb c z))
    --> v : ℂ  ⊢ ‖(F c z) v‖ ≤ (|k z * D Ψ (1, 0) (c, z)| + |k z * D Ψ (Complex.I, 0) (c, z)|) * ‖v‖
    have : F c z v = v.re * F c z 1 + v.im * F c z .I := by
      rw [← smul_eq_mul, ← smul_eq_mul, ← (F c z).map_smul, ← (F c z).map_smul, ← (F c z).map_add]; congr 1; /-> ⊢ v = v.re • 1 + v.im • Complex.I -/ simp
    rw [this, add_mul]; refine norm_add_le_of_le ?_ ?_ <;> rw [norm_mul, mul_comm]
    --> ⊢ ‖(F c z) 1‖ * ‖v.re‖ ≤ |k z * D Ψ (1, 0) (c, z)| * ‖v‖
    · exact mul_le_mul_of_nonneg_left (Complex.abs_re_le_norm v) (abs_nonneg _)
    --> ⊢ ‖(F c z) Complex.I‖ * ‖v.im‖ ≤ |k z * D Ψ (Complex.I, 0) (c, z)| * ‖v‖
    · exact mul_le_mul_of_nonneg_left (Complex.abs_im_le_norm v) (abs_nonneg _)
  have d (c) : HasFDerivAt (proj k Ψ) (∫ z, F c z) c := hasFDerivAt_integral_of_dominated_of_fderiv_le (F' := F) (F := fun c z => k z * Ψ (c, z)) univ_mem
    (.of_forall fun c => (dk.mul (h.dec.right c)).i.1.1) (dk.mul (h.dec.right c)).i.1 (cF c).aestronglyMeasurable (.of_forall fun z c _ => bd c z) (ia.add ib)
    (.of_forall fun z c _ => ((h.has _).comp c (hasFDerivAt_prodMk_left c z)).const_mul (k z))
  have e (v) : D (proj k Ψ) v = proj k (D Ψ (v, 0)) := funext fun c => (D_of (d c) v).trans
    (ContinuousLinearMap.integral_apply ((ia.add ib).mono' (cF c).aestronglyMeasurable (.of_forall (bd c))) v)
  exact ⟨⟨contDiff_one_iff_hasFDerivAt.2 ⟨_, continuous_of_dominated (fun c => (cF c).aestronglyMeasurable) (fun c => .of_forall (bd c)) (ia.add ib)
    (.of_forall fun z => by unfold F; fun_prop), d⟩, proj_dec dk h.dec, fun v => e v ▸ proj_dec dk (h.d _)⟩, e⟩

def g3 (F : T3 → ℝ) (x : T3) : ℝ := D F (0, 1, 0) x ^ 2 + D F (0, .I, 0) x ^ 2 + D F (0, 0, 1) x ^ 2 + D F (0, 0, .I) x ^ 2
lemma Sm.g3 {F : T3 → ℝ} (h : Sm F) : Dec (g3 F) := (((h.d _).sq.add (h.d _).sq).add (h.d _).sq).add (h.d _).sq
lemma side {K Γ : ℂ → ℝ} {K2 K3 : ℝ} {Y Ψ W : T3 → ℝ} {k : ℂ × ℂ → ℝ} (h : ∀ c, Fib (K c) K2 K3 (fun z => Y (c, z)) (Γ c) k) (tK : Tame K) (tΓ : Tame Γ) (tY : Tame Y)
    (dk : Dec k) (hΨ : Sm Ψ) (hW : Sm W) (ev : ∀ c z, Ψ (c, -z) = Ψ (c, z)) :
    ∃ I, HasInt volume (fun x => K x.1 * g3 Ψ x + K2 * g3 W x + K3 * (Ψ x - W x) ^ 2 + Y x * Ψ x ^ 2) I ∧ 0 ≤ I + ∫ c, Γ c * proj k Ψ c ^ 2 := by
  have d := ((((tK.comp Tame.fst).dec hΨ.g3).add (hW.g3.cmul K2)).add ((hΨ.sub hW).dec.sq.cmul K3)).add (tY.dec hΨ.dec.sq)
  --> d : Dec fun x => K x.1 * g3 Ψ x + K2 * g3 W x + K3 * (Ψ x - W x) ^ 2 + Y x * Ψ x ^ 2
  exact ⟨_, d.i, (d.iR.add (tΓ.dec (proj_dec dk hΨ.dec).sq).i).nonneg fun c => by
    --> c : ℂ
    --> ⊢ 0 ≤ (∫ (y : ℂ × ℂ), K (c, y).1 * g3 Ψ (c, y) + K2 * g3 W (c, y) + K3 * (Ψ (c, y) - W (c, y)) ^ 2 + Y (c, y) * Ψ (c, y) ^ 2) + Γ c * proj k Ψ c ^ 2
    simpa only [h2, g2, g3, proj, D_right hΨ.cd, D_right hW.cd] using (h c).2 _ _ (hΨ.right c) (hW.right c) (ev c)⟩

abbrev E6 := PiLp 2 fun _ : Fin 3 => ℂ
def mk3 (a b c : ℂ) : E6 := WithLp.toLp 2 ![a, b, c]
@[simp] lemma mk3_0 (a b c) : mk3 a b c 0 = a := rfl
@[simp] lemma mk3_1 (a b c) : mk3 a b c 1 = b := rfl
@[simp] lemma mk3_2 (a b c) : mk3 a b c 2 = c := rfl
lemma ext3 {X Y : E6} (a : X 0 = Y 0) (b : X 1 = Y 1) (c : X 2 = Y 2) : X = Y := by ext i : 1; /-> i : Fin 3  ⊢ X.ofLp i = Y.ofLp i -/ fin_cases i <;> assumption
lemma dim6 : Module.finrank ℝ E6 = 6 := by rw [(WithLp.linearEquiv 2 ℝ _).finrank_eq]; /-> ⊢ Module.finrank ℝ ((i : Fin 3) → (fun x => ℂ) i) = 6 -/ simp [Module.finrank_pi_fintype]
@[fun_prop] lemma Tame.coord (i : Fin 3) : Tame fun X : E6 => X i := Tame.clm (PiLp.proj 2 (𝕜 := ℝ) (fun _ : Fin 3 => ℂ) i)
lemma D_mk3 (f : E6 → ℝ) (a b c : ℝ) (v : ℂ) {w : E6} (h : w = mk3 (a • v) (b • v) (c • v)) (X : E6) :
    D f w X = a * D f (mk3 v 0 0) X + b * D f (mk3 0 v 0) X + c * D f (mk3 0 0 v) X := by
  rw [h, ← D_vsmul, ← D_vsmul, ← D_vsmul, ← D_vadd, ← D_vadd]; congr 1; /-> ⊢ mk3 (a • v) (b • v) (c • v) = a • mk3 v 0 0 + b • mk3 0 v 0 + c • mk3 0 0 v -/ apply ext3 <;> simp
def t0 (f : E6 → ℝ) (X : E6) : ℝ := D f (mk3 1 0 0) X ^ 2 + D f (mk3 .I 0 0) X ^ 2
def t1 (f : E6 → ℝ) (X : E6) : ℝ := D f (mk3 0 1 0) X ^ 2 + D f (mk3 0 .I 0) X ^ 2
def t2 (f : E6 → ℝ) (X : E6) : ℝ := D f (mk3 0 0 1) X ^ 2 + D f (mk3 0 0 .I) X ^ 2
/-- The density of the kinetic energy. -/
def TT (f : E6 → ℝ) (X : E6) : ℝ := t0 f X + t1 f X + t2 f X
lemma Sm.t0 {f : E6 → ℝ} (h : Sm f) : Dec (t0 f) := (h.d _).sq.add (h.d _).sq
lemma Sm.t1 {f : E6 → ℝ} (h : Sm f) : Dec (t1 f) := (h.d _).sq.add (h.d _).sq
lemma Sm.t2 {f : E6 → ℝ} (h : Sm f) : Dec (t2 f) := (h.d _).sq.add (h.d _).sq
lemma Sm.TT {f : E6 → ℝ} (h : Sm f) : Dec (TT f) := (h.t0.add h.t1).add h.t2
def dot3 (a b c : ℝ) (X : E6) : ℂ := a • X 0 + b • X 1 + c • X 2
/-- The repulsions and attractions, where the electrons differ by `X 0`, the holes by `s • X 1`, and their midpoints by `t • X 2`. -/
def rep (ε s : ℝ) (X : E6) : ℝ := soft ε ‖dot3 1 0 0 X‖ + soft ε ‖dot3 0 s 0 X‖
def att (d s t : ℝ) (X : E6) : ℝ := soft d ‖dot3 (1 / 2) (-s / 2) t X‖ + soft d ‖dot3 (1 / 2) (s / 2) t X‖ +
  soft d ‖dot3 (-1 / 2) (-s / 2) t X‖ + soft d ‖dot3 (-1 / 2) (s / 2) t X‖
def VV (ε d s t : ℝ) (X : E6) : ℝ := rep ε s X - att d s t X
lemma att_tame {d : ℝ} (k : 0 < d) (s t : ℝ) : Tame (att d s t) := by have := soft_tame k; unfold att dot3; /-> this : Tame (soft d)  ⊢ Tame fun X => soft d ‖(1 / 2) • X.ofLp 0 + (-s / 2) • X.ofLp 1 + t • X.ofLp 2‖ + soft d ‖(1 / 2) • X.ofLp 0 + (s / 2) • X.ofLp 1 + t • X.ofLp 2‖ + soft d ‖(-1 / 2) • X.ofLp 0 + (-s / 2) • X.ofLp 1 + t • X.ofLp 2‖ + soft d ‖(-1 / 2) • X.ofLp 0 + (s / 2) • X.ofLp 1 + t • X.ofLp 2‖ -/ fun_prop
lemma VV_tame {ε d : ℝ} (h : 0 < ε) (k : 0 < d) (s t : ℝ) : Tame (VV ε d s t) := by
  have := soft_tame h; have := att_tame k s t; unfold VV rep dot3; /-> this✝ : Tame (soft ε);  this : Tame (att d s t)  ⊢ Tame fun X => soft ε ‖1 • X.ofLp 0 + 0 • X.ofLp 1 + 0 • X.ofLp 2‖ + soft ε ‖0 • X.ofLp 0 + s • X.ofLp 1 + 0 • X.ofLp 2‖ - att d s t X -/ fun_prop

lemma exists_equiv {F G : Type*} [NormedAddCommGroup F] [NormedSpace ℝ F] [FiniteDimensional ℝ F] [NormedAddCommGroup G] [NormedSpace ℝ G] [FiniteDimensional ℝ G]
    (f : F → G) (dim : Module.finrank ℝ F = Module.finrank ℝ G)
    (a : ∀ x y, f (x + y) = f x + f y) (b : ∀ (c : ℝ) x, f (c • x) = c • f x) (c : ∀ x, f x = 0 → x = 0) : ∃ L : F ≃L[ℝ] G, ∀ x, L x = f x :=
  ⟨(LinearMap.linearEquivOfInjective ⟨⟨f, a⟩, b⟩ ((injective_iff_map_eq_zero _).2 c) dim).toContinuousLinearEquiv, fun _ => rfl⟩

def rot (a b c : ℂ) (X : E6) : E6 := mk3 (a * X 0) (b * X 1) (c * X 2)
def sa (s : ℕ) : ℝ := if s % 2 = 0 then 1 else -1
def sb (s : ℕ) : ℝ := if s < 2 then 1 else -1
/-- The four exchanges of like particles, combined with a half turn. -/
def flip (s : ℕ) : E6 → E6 := rot (sa s) (sb s) (sa s * sb s)
def Sym (m : ℕ) (f : E6 → ℝ) : Prop := (∀ s < 4, ∀ X, f (flip s X) = f X) ∧ ∀ X, f (rot (cis (2 * π / m)) (cis (2 * π / m)) (cis (2 * π / m)) X) = f X

theorem gap {ε d s t θ κ b1 bH K3 bR β kP kS ρ leak cK : ℝ} {m n : ℕ} {Z0 Z1 : ℝ × ℝ → ℝ} {w : ℝ → ℝ} {kj : ℕ → ℂ → ℝ}
    (hε : 0 < ε) (hd : 0 < d) (hs : 0 < s) (ht : 0 < t) (θ0 : 0 < θ) (θ1 : θ < 1) (e0 : θ * κ * 2 = 1) (e1 : (1 - θ) * κ * 2 = s ^ 2) (e2 : κ = 2 * t ^ 2)
    (hR : 0 ≤ bR) (hβ : 0 ≤ β) (hP : β < 2 * kP) (hS : 0 < kS) (hl : 0 ≤ leak) (hK : 0 ≤ cK) (hK' : cK * (π * π / ((2 * kP - β) * (2 * kS))) ≤ bR * s ^ 2)
    (tZ0 : Tame Z0) (tZ1 : Tame Z1) (tw : Tame w)
    (hZ : ∀ R r, θ * Z0 (R, r) + (1 - θ) * Z1 (r, R) + leak * (π * π / ((2 * kP - β) * (2 * kS))) * exp (-β * r ^ 2) ≤ -ρ ∨ r < 0)
    (F0 : ∀ c, Fib (κ * b1) (κ * bH) K3 (fun z => pot ε d c z + Z0 (‖c‖, ‖z.1 - z.2‖)) (θ⁻¹ * w ‖c‖) (probe kP kS))
    (F1 : ∀ c, Fib (κ * (b1 - bR * exp (-β * ‖c‖ ^ 2))) (κ * bH) K3 (fun z => pot ε d c z + Z1 (‖c‖, ‖z.1 - z.2‖)) 0 (probe kP kS))
    (rad : ∀ f, Sm f → (∀ z, f (cis (2 * π / m) * z) = f z) → (∀ j < n, ∫ z, kj j z * f z = 0) → 0 ≤ ∫ z, cK * gs f z - (w ‖z‖ - leak) * f z ^ 2)
    {ψ u : E6 → ℝ} (dj : ∀ j < n, Dec (kj j)) (hψ : Sm ψ) (hu : Sm u) (sym : Sym m ψ)
    (ker : ∀ j < n, ∫ X : E6, kj j (s • X 1) * (exp (-kP * ‖X 0‖ ^ 2) * exp (-(kS * t ^ 2) * ‖X 2‖ ^ 2)) * ψ X = 0) :
    0 ≤ ∫ X, b1 * TT ψ X + bH * TT u X + K3 * (ψ X - u X) ^ 2 + (VV ε d s t X - ρ) * ψ X ^ 2 := by
  have sn := hs.ne'; have tn := ht.ne'
  --> sn : s ≠ 0;  tn : t ≠ 0
  obtain ⟨L, hL⟩ := exists_equiv (fun x : T3 => mk3 (x.2.1 - x.2.2) (s⁻¹ • x.1) ((2 * t)⁻¹ • (x.2.1 + x.2.2))) (by rw [dim6]; /-> ⊢ Module.finrank ℝ T3 = 6 -/ simp)
    (fun _ _ => by apply ext3 <;> simp <;> ring) (fun _ _ => by apply ext3 <;> simp <;> ring) fun x h => by
      --> x : T3;  h : mk3 (x.2.1 - x.2.2) (s⁻¹ • x.1) ((2 * t)⁻¹ • (x.2.1 + x.2.2)) = 0  ⊢ x = 0
      have a := congrArg (· 0) h; have b := congrArg (· 1) h; have c := congrArg (· 2) h
      --> a : (mk3 (x.2.1 - x.2.2) (s⁻¹ • x.1) ((2 * t)⁻¹ • (x.2.1 + x.2.2))).ofLp 0 = WithLp.ofLp 0 0
      --> b : (mk3 (x.2.1 - x.2.2) (s⁻¹ • x.1) ((2 * t)⁻¹ • (x.2.1 + x.2.2))).ofLp 1 = WithLp.ofLp 0 1
      --> c : (mk3 (x.2.1 - x.2.2) (s⁻¹ • x.1) ((2 * t)⁻¹ • (x.2.1 + x.2.2))).ofLp 2 = WithLp.ofLp 0 2
      simp [-smul_add, sn, tn] at a b c; /-> a : x.2.1 - x.2.2 = 0;  b : x.1 = 0;  c : x.2.1 + x.2.2 = 0 -/ refine Prod.ext b (Prod.ext ?_ ?_) <;> simp <;> grind
  --> L : T3 ≃L[ℝ] E6;  hL : ∀ (x : T3), L x = mk3 (x.2.1 - x.2.2) (s⁻¹ • x.1) ((2 * t)⁻¹ • (x.2.1 + x.2.2))
  obtain ⟨N, hN⟩ := exists_equiv (fun x : T3 => mk3 x.1 (s⁻¹ • (x.2.1 - x.2.2)) ((2 * t)⁻¹ • (x.2.1 + x.2.2))) (by rw [dim6]; simp)
    (fun _ _ => by apply ext3 <;> simp <;> ring) (fun _ _ => by apply ext3 <;> simp <;> ring) fun x h => by
      --> x : T3;  h : mk3 x.1 (s⁻¹ • (x.2.1 - x.2.2)) ((2 * t)⁻¹ • (x.2.1 + x.2.2)) = 0  ⊢ x = 0
      have a := congrArg (· 0) h; have b := congrArg (· 1) h; have c := congrArg (· 2) h
      --> a : (mk3 x.1 (s⁻¹ • (x.2.1 - x.2.2)) ((2 * t)⁻¹ • (x.2.1 + x.2.2))).ofLp 0 = WithLp.ofLp 0 0
      --> b : (mk3 x.1 (s⁻¹ • (x.2.1 - x.2.2)) ((2 * t)⁻¹ • (x.2.1 + x.2.2))).ofLp 1 = WithLp.ofLp 0 1
      --> c : (mk3 x.1 (s⁻¹ • (x.2.1 - x.2.2)) ((2 * t)⁻¹ • (x.2.1 + x.2.2))).ofLp 2 = WithLp.ofLp 0 2
      simp [-smul_add, sn, tn] at a b c; /-> a : x.1 = 0;  b : x.2.1 - x.2.2 = 0;  c : x.2.1 + x.2.2 = 0 -/ refine Prod.ext a (Prod.ext ?_ ?_) <;> simp <;> grind
  --> N : T3 ≃L[ℝ] E6;  hN : ∀ (x : T3), N x = mk3 x.1 (s⁻¹ • (x.2.1 - x.2.2)) ((2 * t)⁻¹ • (x.2.1 + x.2.2))
  have VL (x) : VV ε d s t (L x) = pot ε d x.1 x.2 := by
    simp only [VV, rep, att, pot, dot3, hL, mk3_0, mk3_1, mk3_2]
    congrm soft _ ‖?_‖ + soft _ ‖?_‖ - (soft _ ‖?_‖ + soft _ ‖?_‖ + soft _ ‖?_‖ + soft _ ‖?_‖) <;> match_scalars <;> (try field_simp) <;> ring
  have VN (x) : VV ε d s t (N x) = pot ε d x.1 x.2 := by
    rw [VV, rep, att, add_comm, show ∀ a b c d : ℝ, a + b + c + d = d + b + c + a by intros; ring]; simp only [pot, dot3, hN, mk3_0, mk3_1, mk3_2]
    congrm soft _ ‖?_‖ + soft _ ‖?_‖ - (soft _ ‖?_‖ + soft _ ‖?_‖ + soft _ ‖?_‖ + soft _ ‖?_‖) <;> match_scalars <;> (try field_simp) <;> ring
  have gL {f : E6 → ℝ} (h : Sm f) (x) : g3 (fun x => f (L x)) x = 2 * t0 f (L x) + (2 * t ^ 2)⁻¹ * t2 f (L x) := by
    have a (v) := D_mk3 f 1 0 (2 * t)⁻¹ v (w := L (0, v, 0)) (by simp [hL])
    --> a : ∀ (v : ℂ) (X : E6), D f (L (0, v, 0)) X = 1 * D f (mk3 v 0 0) X + 0 * D f (mk3 0 v 0) X + (2 * t)⁻¹ * D f (mk3 0 0 v) X
    have b (v) := D_mk3 f (-1) 0 (2 * t)⁻¹ v (w := L (0, 0, v)) (by simp [hL])
    --> b : ∀ (v : ℂ) (X : E6), D f (L (0, 0, v)) X = -1 * D f (mk3 v 0 0) X + 0 * D f (mk3 0 v 0) X + (2 * t)⁻¹ * D f (mk3 0 0 v) X
    simp only [g3, D_equiv h.cd, a, b, t0, t2]; ring
  have gN {f : E6 → ℝ} (h : Sm f) (x) : g3 (fun x => f (N x)) x = 2 / s ^ 2 * t1 f (N x) + (2 * t ^ 2)⁻¹ * t2 f (N x) := by
    have a (v) := D_mk3 f 0 s⁻¹ (2 * t)⁻¹ v (w := N (0, v, 0)) (by simp [hN])
    --> a : ∀ (v : ℂ) (X : E6), D f (N (0, v, 0)) X = 0 * D f (mk3 v 0 0) X + s⁻¹ * D f (mk3 0 v 0) X + (2 * t)⁻¹ * D f (mk3 0 0 v) X
    have b (v) := D_mk3 f 0 (-s⁻¹) (2 * t)⁻¹ v (w := N (0, 0, v)) (by simp [hN])
    --> b : ∀ (v : ℂ) (X : E6), D f (N (0, 0, v)) X = 0 * D f (mk3 v 0 0) X + -s⁻¹ * D f (mk3 0 v 0) X + (2 * t)⁻¹ * D f (mk3 0 0 v) X
    simp only [g3, D_equiv h.cd, a, b, t1, t2]; ring
  have dk := probe_dec (p := kP) (by linarith) hS
  --> dk : Dec (probe kP kS)
  have tV := VV_tame hε hd s t
  --> tV : Tame (VV ε d s t)
  have tE : Tame fun c : ℂ => exp (-β * ‖c‖ ^ 2) := .bdd (by fun_prop) 1 fun z => by simp; /-> z : ℂ  ⊢ 0 ≤ β * ‖z‖ ^ 2 -/ positivity
  have tP : Tame fun x : T3 => (‖x.1‖, ‖x.2.1 - x.2.2‖) := by
    simpa using (by fun_prop : Tame fun x : T3 => ‖x.1‖ • ((1, 0) : ℝ × ℝ) + ‖x.2.1 - x.2.2‖ • ((0, 1) : ℝ × ℝ))
  have tp : Tame fun x : T3 => pot ε d x.1 x.2 := by simpa only [ContinuousLinearEquiv.coe_coe, VL] using tV.comp (Tame.clm (L : T3 →L[ℝ] E6))
  obtain ⟨I, iI, pI⟩ := side (Y := fun x => pot ε d x.1 x.2 + Z0 (‖x.1‖, ‖x.2.1 - x.2.2‖)) F0 (.const _) (by fun_prop) (tp.add (tZ0.comp tP)) dk (hψ.equiv L) (hu.equiv L)
    fun c z => Eq.trans (by congr 1; apply ext3 <;> simp [hL, flip, rot, sa, sb] <;> ring) (sym.1 1 (by omega) _)
  --> I : ℝ
  --> iI : HasInt volume (fun x => κ * b1 * g3 (fun x => ψ (L x)) x + κ * bH * g3 (fun x => u (L x)) x + K3 * (ψ (L x) - u (L x)) ^ 2 + (pot ε d x.1 x.2 + Z0 (‖x.1‖, ‖x.2.1 - x.2.2‖)) * ψ (L x) ^ 2) I
  --> pI : 0 ≤ I + ∫ (c : ℂ), θ⁻¹ * w ‖c‖ * proj (probe kP kS) (fun x => ψ (L x)) c ^ 2
  obtain ⟨J, iJ, pJ⟩ := side (Y := fun x => pot ε d x.1 x.2 + Z1 (‖x.1‖, ‖x.2.1 - x.2.2‖)) F1 ((Tame.const _).mul ((Tame.const _).sub ((Tame.const _).mul tE))) (.const _)
    (tp.add (tZ1.comp tP)) dk (hψ.equiv N) (hu.equiv N) fun c z => Eq.trans (by congr 1; apply ext3 <;> simp [hN, flip, rot, sa, sb] <;> ring) (sym.1 2 (by omega) _)
  --> J : ℝ
  --> iJ : HasInt volume (fun x => κ * (b1 - bR * rexp (-β * ‖x.1‖ ^ 2)) * g3 (fun x => ψ (N x)) x + κ * bH * g3 (fun x => u (N x)) x + K3 * (ψ (N x) - u (N x)) ^ 2 + (pot ε d x.1 x.2 + Z1 (‖x.1‖, ‖x.2.1 - x.2.2‖)) * ψ (N x) ^ 2) J
  --> pJ : 0 ≤ J + ∫ (c : ℂ), 0 * proj (probe kP kS) (fun x => ψ (N x)) c ^ 2
  obtain ⟨cL, pL, iL⟩ := change L
  --> cL : ℝ;  pL : 0 < cL;  iL : ∀ (f : E6 → ℝ), ∫ (x : T3), f (L x) = cL * ∫ (y : E6), f y
  obtain ⟨sf, df⟩ := proj_sm dk (by unfold probe; fun_prop) (hψ.equiv L)
  --> sf : Sm (proj (probe kP kS) fun x => ψ (L x))
  --> df : ∀ (v : ℂ), D (proj (probe kP kS) fun x => ψ (L x)) v = proj (probe kP kS) (D (fun x => ψ (L x)) (v, 0))
  have r := rad _ sf (fun c => by
      --> c : ℂ
      --> ⊢ proj (probe kP kS) (fun x => ψ (L x)) (cis (2 * π / ↑m) * c) = proj (probe kP kS) (fun x => ψ (L x)) c
      let U : ℂ ≃ₗᵢ[ℝ] ℂ := rotation ⟨cis (2 * π / m), by simp [Submonoid.unitSphere]⟩
      have hU (z) : U z = cis (2 * π / m) * z := rfl
      refine ((U.measurePreserving.prod U.measurePreserving).integral_comp (U.toHomeomorph.prodCongr U.toHomeomorph).measurableEmbedding _).symm.trans
        (integral_congr_ae (.of_forall fun z => congrArg₂ (· * ·) ?_ (Eq.trans ?_ (sym.2 _))))
      --> z : ℂ × ℂ  ⊢ probe kP kS (Prod.map (⇑U) (⇑U) z) = probe kP kS z
      · simp [probe, hU, ← mul_sub, ← mul_add]
      --> z : ℂ × ℂ
      --> ⊢ (fun x => ψ (L x)) (cis (2 * π / ↑m) * c, Prod.map (⇑U) (⇑U) z) = ψ (rot (cis (2 * π / ↑m)) (cis (2 * π / ↑m)) (cis (2 * π / ↑m)) (L (c, z)))
      · simp only []; congr 1; /-> ⊢ L … = rot (cis (2 * π / ↑m)) (cis (2 * π / ↑m)) (cis (2 * π / ↑m)) (L (c, z)) -/ apply ext3 <;> simp [hL, rot, hU] <;> ring)
    fun j hj => by
      --> j : ℕ;  hj : j < n  ⊢ ∫ (z : ℂ), kj j z * proj (probe kP kS) (fun x => ψ (L x)) z = 0
      refine ((((dj j hj).prod dk).mul (hψ.equiv L).dec).iR.val fun c => by simp only [proj, mul_assoc, integral_const_mul]).trans
        (Eq.trans ?_ ((iL _).trans (mul_eq_zero_of_right _ (ker j hj))))
      --> ⊢ ∫ (z : ℂ × ℂ × ℂ), kj j z.1 * probe kP kS z.2 * ψ (L z) = ∫ (x : T3), kj j (s • (L x).ofLp 1) * (rexp (-kP * ‖(L x).ofLp 0‖ ^ 2) * rexp (-(kS * t ^ 2) * ‖(L x).ofLp 2‖ ^ 2)) * ψ (L x)
      congr 1; ext x; simp only [hL, mk3_0, mk3_1, mk3_2, smul_inv_smul₀ sn, probe, norm_smul, mul_pow, norm_eq_abs, sq_abs]; congr 4; field_simp; /-> x : ℂ × ℂ × ℂ  ⊢ -(‖x.2.1 + x.2.2‖ ^ 2 * 2 ^ 2) = -(4 * ‖x.2.1 + x.2.2‖ ^ 2) -/ ring
  --> r : 0 ≤ ∫ (z : ℂ), cK * gs (proj (probe kP kS) fun x => ψ (L x)) z - (w ‖z‖ - leak) * proj (probe kP kS) (fun x => ψ (L x)) z ^ 2
  have CS0 : 0 < π * π / ((2 * kP - β) * (2 * kS)) := by have := sub_pos.2 hP; /-> this : 0 < 2 * kP - β -/ positivity
  have cs {F : T3 → ℝ} (h : Dec F) := (proj_dec dk h).sq.i.le (((tE.comp (g := fun x : T3 => x.2.1 - x.2.2) (by fun_prop)).dec h.sq).iR.mul (π * π / ((2 * kP - β) * (2 * kS))))
    fun c => probe_cauchy hβ hP hS (h.right c)
  --> cs : ∀ {F : T3 → ℝ}, Dec F → ∫ (x : ℂ), proj (probe kP kS) F x ^ 2 ≤ π * π / ((2 * kP - β) * (2 * kS)) * ∫ (z : ℂ × ℂ × ℂ), rexp (-β * ‖z.2.1 - z.2.2‖ ^ 2) * F z ^ 2
  have ie {F : T3 → ℝ} (h : Dec F) := ((tE.comp (g := fun x : T3 => x.2.1 - x.2.2) (by fun_prop)).dec h.sq).i
  --> ie : ∀ {F : T3 → ℝ}, Dec F → HasInt volume (fun x => rexp (-β * ‖x.2.1 - x.2.2‖ ^ 2) * F x ^ 2) (∫ (x : T3), rexp (-β * ‖x.2.1 - x.2.2‖ ^ 2) * F x ^ 2)
  generalize π * π / ((2 * kP - β) * (2 * kS)) = CS at *
  --> CS : ℝ;  hK' : cK * CS ≤ bR * s ^ 2
  --> hZ : ∀ (R r : ℝ), θ * Z0 (R, r) + (1 - θ) * Z1 (r, R) + leak * CS * rexp (-β * r ^ 2) ≤ -ρ ∨ r < 0
  --> CS0 : 0 < CS;  cs : ∀ {F : T3 → ℝ}, Dec F → … ≤ CS * …
  have r' := (h0_dec cK (U := fun z => w ‖z‖ - leak) (by fun_prop) sf).i.le (((((sf.d 1).sq.i.add (sf.d .I).sq.i).mul cK).add (sf.dec.sq.i.mul leak)).sub
    ((Tame.dec (f := fun c : ℂ => θ⁻¹ * w ‖c‖) (by fun_prop) sf.dec.sq).i.mul θ)) fun z => le_of_eq (by unfold gs; field_simp; /-> z : ℂ  ⊢ cK * (D (proj (probe kP kS) fun x => ψ (L x)) 1 z ^ 2 + D (proj (probe kP kS) fun x => ψ (L x)) Complex.I z ^ 2) - (w ‖z‖ - leak) * proj (probe kP kS) (fun x => ψ (L x)) z ^ 2 = cK * (D (proj (probe kP kS) fun x => ψ (L x)) 1 z ^ 2 + D (proj (probe kP kS) fun x => ψ (L x)) Complex.I z ^ 2) + leak * proj (probe kP kS) (fun x => ψ (L x)) z ^ 2 - w ‖z‖ * proj (probe kP kS) (fun x => ψ (L x)) z ^ 2 -/ ring)
  --> r' : ∫ (x : ℂ), cK * gs (proj (probe kP kS) fun x => ψ (L x)) x - (w ‖x‖ - leak) * proj (probe kP kS) (fun x => ψ (L x)) x ^ 2 ≤ (cK * ((∫ (x : ℂ), D (proj (probe kP kS) fun x => ψ (L x)) 1 x ^ 2) + ∫ (x : ℂ), D (proj (probe kP kS) fun x => ψ (L x)) Complex.I x ^ 2) + leak * ∫ (x : ℂ), proj (probe kP kS) (fun x => ψ (L x)) x ^ 2) - θ * ∫ (x : ℂ), θ⁻¹ * w ‖x‖ * proj (probe kP kS) (fun x => ψ (L x)) x ^ 2
  simp only [df] at r'
  --> r' : … ≤ (cK * ((∫ (x : ℂ), proj (probe kP kS) (D (fun x => ψ (L x)) (1, 0)) x ^ 2) + ∫ (x : ℂ), proj (probe kP kS) (D (fun x => ψ (L x)) (Complex.I, 0)) x ^ 2) + …) - …
  have back (L : T3 ≃L[ℝ] E6) {f : T3 → ℝ} {a : ℝ} (h : HasInt volume f a) (p : 0 ≤ a) : ∃ g b, HasInt volume g b ∧ 0 ≤ b ∧ ∀ x, g (L x) = f x := by
    obtain ⟨c, c0, hc⟩ := change L.symm
    --> c : ℝ;  c0 : 0 < c;  hc : ∀ (f : T3 → ℝ), ∫ (x : E6), f (L.symm x) = c * ∫ (y : T3), f y
    refine ⟨fun X => f (L.symm X), _, .of ?_, by rw [hc, h.2]; positivity, by simp⟩
    --> ⊢ Integrable (fun X => f (L.symm X)) volume
    refine (L.symm.toHomeomorph.measurableEmbedding.integrable_map_iff (g := f)).1 ?_
    --> ⊢ Integrable f (Measure.map (⇑L.symm.toHomeomorph) volume)
    change Integrable f (volume.map L.symm)
    rw [Measure.isAddLeftInvariant_eq_smul (volume.map L.symm) volume]; /-> ⊢ Integrable f ((Measure.map (⇑L.symm) volume).addHaarScalarFactor volume • volume) -/ exact h.1.smul_measure_nnreal
  obtain ⟨A, a, iA, pA, hA⟩ := back L (((iI.mul θ).add (((ie ((hψ.equiv L).d (1, 0))).add (ie ((hψ.equiv L).d (.I, 0)))).mul (cK * CS))).add ((ie (hψ.equiv L).dec).mul (leak * CS)))
    (by linear_combination θ * pI + r + r' + cK * cs ((hψ.equiv L).d (1, 0)) + cK * cs ((hψ.equiv L).d (.I, 0)) + leak * cs (hψ.equiv L).dec)
  --> A : E6 → ℝ;  a : ℝ;  iA : HasInt volume A a;  pA : 0 ≤ a
  --> hA : ∀ (x : T3), A (L x) = θ * (κ * b1 * g3 (fun x => ψ (L x)) x + κ * bH * g3 (fun x => u (L x)) x + K3 * (ψ (L x) - u (L x)) ^ 2 + (pot ε d x.1 x.2 + Z0 (‖x.1‖, ‖x.2.1 - x.2.2‖)) * ψ (L x) ^ 2) + cK * CS * (rexp (-β * ‖x.2.1 - x.2.2‖ ^ 2) * D (fun x => ψ (L x)) (1, 0) x ^ 2 + rexp (-β * ‖x.2.1 - x.2.2‖ ^ 2) * D (fun x => ψ (L x)) (Complex.I, 0) x ^ 2) + leak * CS * (rexp (-β * ‖x.2.1 - x.2.2‖ ^ 2) * ψ (L x) ^ 2)
  obtain ⟨B, b, iB, pB, hB⟩ := back N iJ (by simpa using pJ)
  --> B : E6 → ℝ;  b : ℝ;  iB : HasInt volume B b;  pB : 0 ≤ b
  --> hB : ∀ (x : T3), B (N x) = κ * (b1 - bR * rexp (-β * ‖x.1‖ ^ 2)) * g3 (fun x => ψ (N x)) x + κ * bH * g3 (fun x => u (N x)) x + K3 * (ψ (N x) - u (N x)) ^ 2 + (pot ε d x.1 x.2 + Z1 (‖x.1‖, ‖x.2.1 - x.2.2‖)) * ψ (N x) ^ 2
  refine le_trans (add_nonneg pA (mul_nonneg (sub_pos.2 θ1).le pB)) ((iA.add (iB.mul (1 - θ))).le
    ((((hψ.TT.cmul b1).add (hu.TT.cmul bH)).add ((hψ.sub hu).dec.sq.cmul K3)).add ((tV.sub (.const ρ)).dec hψ.dec.sq)).i fun X => ?_)
  --> X : E6
  --> ⊢ A X + (1 - θ) * B X ≤ b1 * TT ψ X + bH * TT u X + K3 * (ψ X - u X) ^ 2 + (VV ε d s t X - ρ) * ψ X ^ 2
  obtain ⟨x, hx⟩ := L.surjective X; obtain ⟨y, hy⟩ := N.surjective X
  --> x : T3;  hx : L x = X;  y : T3;  hy : N y = X
  have dc (v) := D_mk3 ψ 0 s⁻¹ 0 v (w := L (v, 0)) (by simp [hL])
  --> dc : ∀ (v : ℂ) (X : E6), D ψ (L (v, 0)) X = 0 * D ψ (mk3 v 0 0) X + s⁻¹ * D ψ (mk3 0 v 0) X + 0 * D ψ (mk3 0 0 v) X
  have x1 : ‖x.1‖ = ‖s • X 1‖ := by rw [← hx, hL, mk3_1, smul_inv_smul₀ sn]
  have x2 : x.2.1 - x.2.2 = X 0 := by rw [← hx, hL, mk3_0]
  have y1 : ‖y.1‖ = ‖X 0‖ := by rw [← hy, hN, mk3_0]
  have y2 : y.2.1 - y.2.2 = s • X 1 := by rw [← hy, hN, mk3_1, smul_inv_smul₀ sn]
  have a := hA x; have b := hB y
  --> iA : HasInt volume A a✝;  pA : 0 ≤ a✝;  iB : HasInt volume B b✝;  pB : 0 ≤ b✝
  --> a : A (L x) = θ * (κ * b1 * g3 (fun x => ψ (L x)) x + κ * bH * g3 (fun x => u (L x)) x + K3 * (ψ (L x) - u (L x)) ^ 2 + (pot ε d x.1 x.2 + Z0 (‖x.1‖, ‖x.2.1 - x.2.2‖)) * ψ (L x) ^ 2) + cK * CS * (rexp (-β * ‖x.2.1 - x.2.2‖ ^ 2) * D (fun x => ψ (L x)) (1, 0) x ^ 2 + rexp (-β * ‖x.2.1 - x.2.2‖ ^ 2) * D (fun x => ψ (L x)) (Complex.I, 0) x ^ 2) + leak * CS * (rexp (-β * ‖x.2.1 - x.2.2‖ ^ 2) * ψ (L x) ^ 2)
  --> b : B (N y) = κ * (b1 - bR * rexp (-β * ‖y.1‖ ^ 2)) * g3 (fun x => ψ (N x)) y + κ * bH * g3 (fun x => u (N x)) y + K3 * (ψ (N y) - u (N y)) ^ 2 + (pot ε d y.1 y.2 + Z1 (‖y.1‖, ‖y.2.1 - y.2.2‖)) * ψ (N y) ^ 2
  simp only [gL hψ, gL hu, ← VL, D_equiv hψ.cd, dc, hx, x1, x2] at a
  simp only [gN hψ, gN hu, ← VN, hy, y1, y2] at b
  --> b : B X = κ * (b1 - bR * rexp (-β * ‖X.ofLp 0‖ ^ 2)) * (2 / s ^ 2 * t1 ψ X + (2 * t ^ 2)⁻¹ * t2 ψ X) + κ * bH * (2 / s ^ 2 * t1 u X + (2 * t ^ 2)⁻¹ * t2 u X) + K3 * (ψ X - u X) ^ 2 + (VV ε d s t X + Z1 (‖X.ofLp 0‖, ‖s • X.ofLp 1‖)) * ψ X ^ 2
  have z := (hZ ‖s • X 1‖ ‖X 0‖).resolve_right (by simp)
  --> z : θ * Z0 (‖s • X.ofLp 1‖, ‖X.ofLp 0‖) + (1 - θ) * Z1 (‖X.ofLp 0‖, ‖s • X.ofLp 1‖) + leak * CS * rexp (-β * ‖X.ofLp 0‖ ^ 2) ≤ -ρ
  have E0 := exp_pos (-β * ‖X 0‖ ^ 2)
  --> E0 : 0 < rexp (-β * ‖X.ofLp 0‖ ^ 2)
  rw [a, b]; generalize exp (-β * ‖X 0‖ ^ 2) = E at z E0
  --> E : ℝ
  --> z : θ * Z0 (‖s • X.ofLp 1‖, ‖X.ofLp 0‖) + (1 - θ) * Z1 (‖X.ofLp 0‖, ‖s • X.ofLp 1‖) + leak * CS * E ≤ -ρ
  --> E0 : 0 < E  ⊢ (long)
  have f1 : (1 - θ) * κ * (2 / s ^ 2) = 1 := by field_simp; /-> ⊢ (1 - θ) * κ * 2 = s ^ 2 -/ linarith
  have f2 : κ * (2 * t ^ 2)⁻¹ = 1 := by rw [e2]; /-> ⊢ 2 * t ^ 2 * (2 * t ^ 2)⁻¹ = 1 -/ field_simp
  have f3 : cK * CS / s ^ 2 ≤ bR := (div_le_iff₀ (by positivity)).2 hK'
  have f4 : 0 ≤ (1 - θ) * bR * E * t2 ψ X := by have := sub_pos.2 θ1; unfold t2; /-> this : 0 < 1 - θ  ⊢ 0 ≤ (1 - θ) * bR * E * (D ψ (mk3 0 0 1) X ^ 2 + D ψ (mk3 0 0 Complex.I) X ^ 2) -/ positivity
  have f5 := mul_le_mul_of_nonneg_left f3 (show 0 ≤ E * t1 ψ X by unfold t1; /-> ⊢ 0 ≤ E * (D ψ (mk3 0 1 0) X ^ 2 + D ψ (mk3 0 Complex.I 0) X ^ 2) -/ positivity)
  --> f5 : E * t1 ψ X * (cK * CS / s ^ 2) ≤ E * t1 ψ X * bR  ⊢ (long)
  have f6 : t1 ψ X = D ψ (mk3 0 1 0) X ^ 2 + D ψ (mk3 0 .I 0) X ^ 2 := rfl
  unfold TT
  linear_combination ψ X ^ 2 * z + f4 + f5 - cK * CS * E / s ^ 2 * f6 + (b1 * t0 ψ X + bH * t0 u X) * e0 + ((b1 - bR * E) * t1 ψ X + bH * t1 u X) * f1
    + ((b1 - (1 - θ) * bR * E) * t2 ψ X + bH * t2 u X) * f2

lemma norm6 (X : E6) : ‖X‖ ^ 2 = ‖X 0‖ ^ 2 + ‖X 1‖ ^ 2 + ‖X 2‖ ^ 2 := by rw [PiLp.norm_sq_eq_of_L2, Fin.sum_univ_three]
lemma rot_iso {a b c : ℂ} (ha : ‖a‖ = 1) (hb : ‖b‖ = 1) (hc : ‖c‖ = 1) : ∃ U : E6 ≃ₗᵢ[ℝ] E6, (∀ X, U X = rot a b c X) ∧
    ∀ f, Sm f → ∀ X, TT (fun X => f (U X)) X = TT f (U X) := by
  let l : E6 →ₗᵢ[ℝ] E6 := ⟨⟨⟨rot a b c, fun _ _ => by apply ext3 <;> simp [rot] <;> ring⟩, fun _ _ => by apply ext3 <;> simp [rot] <;> ring⟩,
    fun X => (sq_eq_sq₀ (norm_nonneg _) (norm_nonneg _)).1 (by simp [norm6, rot, ha, hb, hc])⟩
  refine ⟨l.toLinearIsometryEquiv rfl, fun _ => rfl, fun f hf X => ?_⟩
  --> f : E6 → ℝ;  hf : Sm f;  X : E6
  --> ⊢ TT (fun X => f ((l.toLinearIsometryEquiv ⋯) X)) X = TT f ((l.toLinearIsometryEquiv ⋯) X)
  change TT (fun X => f (rot a b c X)) X = TT f (rot a b c X)
  have d (v) : D (fun X => f (rot a b c X)) v X = D f (rot a b c v) (rot a b c X) := D_equiv hf.cd (l.toLinearIsometryEquiv rfl).toContinuousLinearEquiv v X
  simp only [TT, t0, t1, t2, d]; generalize rot a b c X = Y
  --> Y : E6
  --> ⊢ D f (rot a b c (mk3 1 0 0)) Y ^ 2 + D f (rot a b c (mk3 Complex.I 0 0)) Y ^ 2 + (D f (rot a b c (mk3 0 1 0)) Y ^ 2 + D f (rot a b c (mk3 0 Complex.I 0)) Y ^ 2) + (D f (rot a b c (mk3 0 0 1)) Y ^ 2 + D f (rot a b c (mk3 0 0 Complex.I)) Y ^ 2) = D f (mk3 1 0 0) Y ^ 2 + D f (mk3 Complex.I 0 0) Y ^ 2 + (D f (mk3 0 1 0) Y ^ 2 + D f (mk3 0 Complex.I 0) Y ^ 2) + (D f (mk3 0 0 1) Y ^ 2 + D f (mk3 0 0 Complex.I) Y ^ 2)
  have k (p q r : ℂ) {a : ℂ} (h : ‖a‖ = 1) := rot_sq ((fderiv ℝ f Y).comp (LinearMap.toContinuousLinearMap ⟨⟨fun z => mk3 (p * z) (q * z) (r * z),
    fun _ _ => by apply ext3 <;> simp <;> ring⟩, fun _ _ => by apply ext3 <;> simp <;> ring⟩)) h
  have k0 := k 1 0 0 ha; have k1 := k 0 1 0 hb; have k2 := k 0 0 1 hc
  simp at k0 k1 k2; simp [rot, D, k0, k1, k2]
@[simp] lemma abs_sa (s) : |sa s| = 1 := by unfold sa; split_ifs <;> simp
@[simp] lemma abs_sb (s) : |sb s| = 1 := by unfold sb; /-> ⊢ |if s < 2 then 1 else -1| = 1 -/ split_ifs <;> simp
lemma flip_iso (s : ℕ) : ∃ U : E6 ≃ₗᵢ[ℝ] E6, ⇑U = flip s :=
  let ⟨U, h, _⟩ := rot_iso (a := sa s) (b := sb s) (c := sa s * sb s) (by simp) (by simp) (by simp); ⟨U, funext h⟩
lemma flip_sum (f : E6 → ℝ) {t : ℕ} (h : t < 4) (X : E6) : ∑ s ∈ range 4, f (flip s (flip t X)) = ∑ s ∈ range 4, f (flip s X) := by
  interval_cases t <;> simp [sum_range_succ, flip, rot, sa, sb] <;> ring
lemma rot_rot (a b c p q r X) : rot a b c (rot p q r X) = rot (a * p) (b * q) (c * r) X := by simp [rot, mul_assoc]
lemma rep_flip (ε s : ℝ) (k : ℕ) (X : E6) : rep ε s (flip k X) = rep ε s X := by simp [rep, dot3, flip, rot]
lemma att_flip (d s t : ℝ) (k : ℕ) (X : E6) : att d s t (flip k X) = att d s t X := by
  have h (a b) : ‖dot3 a b t (flip k X)‖ = ‖dot3 (sb k * a) (sa k * b) t X‖ := by
    rw [show dot3 a b t (flip k X) = (sa k * sb k) • dot3 (sb k * a) (sa k * b) t X by unfold flip sa sb; split_ifs <;> simp [dot3, rot] <;> ring]; /-> ⊢ ‖(sa k * sb k) • dot3 (sb k * a) (sa k * b) t X‖ = ‖dot3 (sb k * a) (sa k * b) t X‖ -/ simp
  simp only [att, h]; unfold sa sb; split_ifs <;> simp only [neg_div, neg_mul, one_mul, neg_neg] <;> ring
lemma VV_rot (ε d s t θ : ℝ) (X : E6) : VV ε d s t (rot (cis θ) (cis θ) (cis θ) X) = VV ε d s t X := by
  have h (a b c) : dot3 a b c (rot (cis θ) (cis θ) (cis θ) X) = cis θ * dot3 a b c X := by simp [dot3, rot]; /-> ⊢ ↑a * (cis θ * X.ofLp 0) + ↑b * (cis θ * X.ofLp 1) + ↑c * (cis θ * X.ofLp 2) = cis θ * (↑a * X.ofLp 0 + ↑b * X.ofLp 1 + ↑c * X.ofLp 2) -/ ring
  simp only [VV, rep, att, h, norm_mul, norm_cis, one_mul]

/-- The quadratic form of `T + V`. -/
def QQ (V f : E6 → ℝ) : ℝ := ∫ X, TT f X + V X * f X ^ 2
lemma QQ_i {V f : E6 → ℝ} (hV : Tame V) (h : Sm f) : HasInt volume (fun X => TT f X + V X * f X ^ 2) (QQ V f) := (h.TT.add (hV.dec h.dec.sq)).i

lemma root_sum {ι : Type*} (S : Finset ι) {f : ι → E6 → ℝ} (hf : ∀ i, ContDiff ℝ (⊤ : ℕ∞) (f i)) (cf : ∀ i, HasCompactSupport (f i)) {V : E6 → ℝ} (hV : Tame V)
    (h : ∀ g : ℝ → ℝ, IsS (fun X => g (∑ i ∈ S, f i X ^ 2)) → 0 ≤ QQ V fun X => g (∑ i ∈ S, f i X ^ 2)) : 0 ≤ ∑ i ∈ S, QQ V (f i) := by
  have sm (i) := (IsS.compact (hf i) (cf i)).sm
  --> sm : ∀ (i : ι), Sm (f i)
  let N (X) := ∑ i ∈ S, f i X ^ 2
  have N0 (X) : 0 ≤ N X := by positivity
  have dN : Dec N := Dec.sum fun i _ => (sm i).dec.sq
  have cN : HasCompactSupport N := by
    simpa only [← Finset.sum_apply, Finset.sum_fn] using Finset.sum_induction (s := S) (fun i X => f i X ^ 2) HasCompactSupport (fun _ _ => HasCompactSupport.add) .zero
      fun i _ => (cf i).comp_left (g := fun x => x ^ 2) (by simp)
  have iT := HasInt.sum (s := S) fun i _ => (sm i).TT.i
  --> iT : HasInt volume (fun x => ∑ i ∈ S, TT (f i) x) (∑ i ∈ S, ∫ (x : E6), TT (f i) x)
  have sS {e : ℝ} (he : 0 < e) : IsS fun X => √(N X + e ^ 2) - e := .compact (.sub (.sqrt (by unfold N; fun_prop) fun X => by have := N0 X; positivity) contDiff_const)
    (cN.comp_left (g := fun x => √(x + e ^ 2) - e) (by simp [sqrt_sq he.le]))
  have key {e : ℝ} (he : 0 < e) : 0 ≤ (∑ i ∈ S, ∫ X, TT (f i) X) + ∫ X, V X * (√(N X + e ^ 2) - e) ^ 2 := by
    refine (h (fun x => √(x + e ^ 2) - e) (sS he)).trans ((QQ_i hV (sS he).sm).le (iT.add (hV.dec (sS he).dec.sq).i) fun X => ?_)
    --> X : E6
    --> ⊢ TT (fun X => √(N X + e ^ 2) - e) X + V X * (√(N X + e ^ 2) - e) ^ 2 ≤ ∑ i ∈ S, TT (f i) X + V X * (√(N X + e ^ 2) - e) ^ 2
    have p : 0 < N X + e ^ 2 := by have := N0 X; /-> this : 0 ≤ N X -/ positivity
    have d (v) : D (fun X => √(N X + e ^ 2) - e) v X ^ 2 ≤ ∑ i ∈ S, D (f i) v X ^ 2 := by
      rw [show D (fun X => √(N X + e ^ 2) - e) v X = (∑ i ∈ S, D (f i) v X * f i X) / √(N X + e ^ 2) from
        (D_of ((((HasFDerivAt.fun_sum (u := S) fun i _ => ((sm i).has X).pow 2).add_const (e ^ 2)).sqrt p.ne').sub_const e) v).trans (by
          --> ⊢ ((1 / (2 * √(∑ i ∈ S, f i X ^ 2 + e ^ 2))) • ∑ i ∈ S, (2 • f i X ^ (2 - 1)) • fderiv ℝ (f i) X) v = (∑ i ∈ S, D (f i) v X * f i X) / √(N X + e ^ 2)
          simp [D, N, mul_sum, sum_div]; exact sum_congr rfl fun _ _ => by ring), div_pow, sq_sqrt p.le, div_le_iff₀ p]
      --> ⊢ (∑ i ∈ S, D (f i) v X * f i X) ^ 2 ≤ (∑ i ∈ S, D (f i) v X ^ 2) * (N X + e ^ 2)
      exact (sum_mul_sq_le_sq_mul_sq _ _ _).trans (mul_le_mul_of_nonneg_left (le_add_of_nonneg_right (sq_nonneg e)) (by positivity))
    simp only [TT, t0, t1, t2, sum_add_distrib]
    linarith [d (mk3 1 0 0), d (mk3 .I 0 0), d (mk3 0 1 0), d (mk3 0 .I 0), d (mk3 0 0 1), d (mk3 0 0 .I)]
  have lim : Tendsto (fun e : ℝ => ∫ X, V X * (√(N X + e ^ 2) - e) ^ 2) (𝓝[>] 0) (𝓝 (∫ X, V X * N X)) :=
    tendsto_integral_filter_of_dominated_convergence _ (eventually_nhdsWithin_of_forall fun e he => (hV.dec (sS he).dec.sq).i.1.1)
      (eventually_nhdsWithin_of_forall fun e (he : 0 < e) => .of_forall fun X => by
        --> e : ℝ;  he : 0 < e;  X : E6  ⊢ ‖V X * (√(N X + e ^ 2) - e) ^ 2‖ ≤ ‖V X * N X‖
        have a := sq_sqrt (add_nonneg (N0 X) (sq_nonneg e))
        --> a : √(N X + e ^ 2) ^ 2 = N X + e ^ 2
        have b : e ≤ √(N X + e ^ 2) := le_sqrt_of_sq_le (by linarith [N0 X])
        rw [norm_mul, norm_mul, norm_of_nonneg (N0 X), norm_of_nonneg (sq_nonneg _)]; gcongr; linarith [mul_le_mul_of_nonneg_left b he.le]) (hV.dec dN).i.1.norm
      (.of_forall fun X => tendsto_nhdsWithin_of_tendsto_nhds (Continuous.tendsto' (by fun_prop) _ _ (by simp [N0 X])))
  refine (ge_of_tendsto (lim.const_add _) (eventually_nhdsWithin_of_forall fun e he => key he)).trans
    ((iT.add (hV.dec dN).i).le (HasInt.sum fun i _ => QQ_i hV (sm i)) fun X => by simp only [N, mul_sum, sum_add_distrib, le_rfl])

theorem symmetrise {V : E6 → ℝ} (hV : Tame V) (Vf : ∀ s X, V (flip s X) = V X) (Vr : ∀ θ X, V (rot (cis θ) (cis θ) (cis θ) X) = V X) {m : ℕ} (hm : 0 < m)
    (h : ∀ f, IsS f → Sym m f → 0 ≤ QQ V f) {f : E6 → ℝ} (hf : ContDiff ℝ (⊤ : ℕ∞) f) (cf : HasCompactSupport f) : 0 ≤ QQ V f := by
  let c (j : ℕ) := cis (2 * π / m * j)
  choose U hU hT using fun p : ℕ × ℕ => rot_iso (a := c p.1 * sa p.2) (b := c p.1 * sb p.2) (c := c p.1 * (sa p.2 * sb p.2)) (by simp [c]) (by simp [c]) (by simp [c])
  --> U : ℕ × ℕ → E6 ≃ₗᵢ[ℝ] E6
  --> hU : ∀ (p : ℕ × ℕ) (X : E6), (U p) X = rot (c p.1 * ↑(sa p.2)) (c p.1 * ↑(sb p.2)) (c p.1 * (↑(sa p.2) * ↑(sb p.2))) X
  --> hT : ∀ (p : ℕ × ℕ) (f : E6 → ℝ), Sm f → ∀ (X : E6), TT (fun X => f ((U p) X)) X = TT f ((U p) X)
  replace hU (p X) : U p X = rot (c p.1) (c p.1) (c p.1) (flip p.2 X) := by rw [hU, flip, rot_rot]
  have e (p) : QQ V (fun X => f (U p X)) = QQ V f := Eq.trans (by simp only [QQ, hT p f (IsS.compact hf cf).sm]; simp only [hU, c, Vr, Vf]) (MeasureTheory.integral_comp (U p) _)
  have := root_sum (range m ×ˢ range 4) (f := fun p X => f (U p X)) (fun p => hf.comp (U p).contDiff) (fun p => cf.comp_homeomorph (U p).toHomeomorph) hV
    fun g hg => h _ hg ⟨fun s hs X => ?_, fun X => ?_⟩
  --> this : 0 ≤ ∑ i ∈ range m ×ˢ range 4, QQ V fun X => f ((U i) X)
  · simp only [e, sum_const, card_product, card_range, nsmul_eq_mul] at this
    --> this : 0 ≤ ↑(m * 4) * QQ V f
    exact nonneg_of_mul_nonneg_right this (by positivity)
  --> g : ℝ → ℝ;  hg : IsS fun X => g (∑ i ∈ range m ×ˢ range 4, f ((U i) X) ^ 2);  s : ℕ;  hs : s < 4
  --> X : E6
  --> ⊢ (fun X => g (∑ i ∈ range m ×ˢ range 4, f ((U i) X) ^ 2)) (flip s X) = (fun X => g (∑ i ∈ range m ×ˢ range 4, f ((U i) X) ^ 2)) X
  · simp only [sum_product, hU]; congr 1; /-> ⊢ ∑ x ∈ range m, ∑ x_1 ∈ range 4, f (rot (c x) (c x) (c x) (flip x_1 (flip s X))) ^ 2 = ∑ x ∈ range m, ∑ x_1 ∈ range 4, f (rot (c x) (c x) (c x) (flip x_1 X)) ^ 2 -/ exact sum_congr rfl fun j _ => flip_sum (fun X => f (rot (c j) (c j) (c j) X) ^ 2) hs X
  --> g : ℝ → ℝ;  hg : IsS fun X => g (∑ i ∈ range m ×ˢ range 4, f ((U i) X) ^ 2);  X : E6
  --> ⊢ (fun X => g (∑ i ∈ range m ×ˢ range 4, f ((U i) X) ^ 2)) (rot (cis (2 * π / ↑m)) (cis (2 * π / ↑m)) (cis (2 * π / ↑m)) X) = (fun X => g (∑ i ∈ range m ×ˢ range 4, f ((U i) X) ^ 2)) X
  · simp only [sum_product_right, hU]; congr 1; refine sum_congr rfl fun s _ => ?_
    --> s : ℕ;  x✝ : s ∈ range 4
    --> ⊢ ∑ x ∈ range m, f (rot (c x) (c x) (c x) (flip s …)) ^ 2 = ∑ x ∈ range m, f (rot (c x) (c x) (c x) (flip s X)) ^ 2
    have k (j) : rot (c j) (c j) (c j) (flip s (rot (cis (2 * π / m)) (cis (2 * π / m)) (cis (2 * π / m)) X)) = rot (c (j + 1)) (c (j + 1)) (c (j + 1)) (flip s X) := by
      simp only [flip, rot_rot, c, Nat.cast_succ, mul_add_one, cis_add]; /-> ⊢ rot (cis (2 * π / ↑m * ↑j) * (↑(sa s) * cis (2 * π / ↑m))) (cis (2 * π / ↑m * ↑j) * (↑(sb s) * cis (2 * π / ↑m))) (cis (2 * π / ↑m * ↑j) * (↑(sa s) * ↑(sb s) * cis (2 * π / ↑m))) X = rot (cis (2 * π / ↑m) * cis (2 * π / ↑m * ↑j) * ↑(sa s)) (cis (2 * π / ↑m) * cis (2 * π / ↑m * ↑j) * ↑(sb s)) (cis (2 * π / ↑m) * cis (2 * π / ↑m * ↑j) * (↑(sa s) * ↑(sb s))) X -/ congr 1 <;> ring
    have z : c m = c 0 := by simp only [c]; rw [div_mul_cancel₀ _ (by positivity)]; /-> ⊢ cis (2 * π) = cis (2 * π / ↑m * ↑0) -/ simp [cis]
    have := sum_range_sub (fun j => f (rot (c j) (c j) (c j) (flip s X)) ^ 2) m
    --> this : ∑ i ∈ range m, (f (rot (c (i + 1)) (c (i + 1)) (c (i + 1)) (flip s X)) ^ 2 - f (rot (c i) (c i) (c i) (flip s X)) ^ 2) = f (rot (c m) (c m) (c m) (flip s X)) ^ 2 - f (rot (c 0) (c 0) (c 0) (flip s X)) ^ 2
    rw [sum_sub_distrib, z] at this; simp only [k]; /-> this : ∑ x ∈ range m, f (rot (c (x + 1)) (c (x + 1)) (c (x + 1)) (flip s X)) ^ 2 - ∑ x ∈ range m, f (rot (c x) (c x) (c x) (flip s X)) ^ 2 = … - f (rot (c 0) (c 0) (c 0) (flip s X)) ^ 2  ⊢ ∑ x ∈ range m, f (rot (c (x + 1)) (c (x + 1)) (c (x + 1)) (flip s X)) ^ 2 = … -/ linarith
end BX
end

/-! ## Gaussian means of the potentials, and rational bounds on them -/
noncomputable section
namespace BX
open Finset Real Filter Topology

/-- The softened potential is the mixture of `exp (-σ² r²)` with this measure. -/
def mu (d : ℝ) : Measure ℝ := volume.withDensity fun σ => ENNReal.ofReal ((√π)⁻¹ * exp (-(d * d) * σ ^ 2))
instance (d : ℝ) : SFinite (mu d) := by unfold mu; /-> ⊢ SFinite (volume.withDensity fun σ => ENNReal.ofReal ((√π)⁻¹ * rexp (-(d * d) * σ ^ 2))) -/ infer_instance
lemma mu_int (d : ℝ) (h : ℝ → ℝ) : ∫ σ, h σ ∂mu d = (√π)⁻¹ * ∫ σ, exp (-(d * d) * σ ^ 2) * h σ := by
  rw [mu, integral_withDensity_eq_integral_toReal_smul (by fun_prop) (.of_forall fun _ => ENNReal.ofReal_lt_top), ← integral_const_mul]
  --> ⊢ ∫ (x : ℝ), (ENNReal.ofReal ((√π)⁻¹ * rexp (-(d * d) * x ^ 2))).toReal • h x ∂volume = ∫ (a : ℝ), (√π)⁻¹ * (rexp (-(d * d) * a ^ 2) * h a)
  congr 1; ext σ; /-> σ : ℝ  ⊢ (ENNReal.ofReal ((√π)⁻¹ * rexp (-(d * d) * σ ^ 2))).toReal • h σ = (√π)⁻¹ * (rexp (-(d * d) * σ ^ 2) * h σ) -/ rw [ENNReal.toReal_ofReal (by positivity), smul_eq_mul, mul_assoc]
lemma mu_fin {d : ℝ} (h : 0 < d) : IsFiniteMeasure (mu d) :=
  isFiniteMeasure_withDensity_ofReal ((integrable_exp_neg_mul_sq (mul_pos h h)).const_mul _).2
lemma soft_eq (d r : ℝ) : soft d r = ∫ σ, exp (-σ ^ 2 * r ^ 2) ∂mu d := by
  rw [mu_int]; simp only [← exp_add, show ∀ σ : ℝ, -(d * d) * σ ^ 2 + -σ ^ 2 * r ^ 2 = -(r * r + d * d) * σ ^ 2 from fun _ => by ring]
  --> ⊢ soft d r = (√π)⁻¹ * ∫ (σ : ℝ), rexp (-(r * r + d * d) * σ ^ 2)
  rw [integral_gaussian, sqrt_div pi_pos.le, soft, ← mul_div_assoc, inv_mul_cancel₀ (by positivity)]

def yy (x σ : ℝ) : ℝ := x * σ ^ 2 / (1 + x * σ ^ 2)
def II (d x : ℝ) (n : ℕ) : ℝ := ∫ σ, yy x σ ^ n ∂mu d
def MM (d x : ℝ) (n : ℕ) : ℝ := II d x n - II d x (n + 1)
def ff (d x : ℝ) : ℝ := ∫ σ, (1 + x * σ ^ 2)⁻¹ ∂mu d
variable {d x : ℝ}
lemma yy_mem (hx : 0 ≤ x) (σ : ℝ) : 0 ≤ yy x σ ∧ yy x σ ≤ 1 := ⟨by unfold yy; positivity, div_le_one_of_le₀ (by simp) (by positivity)⟩
lemma II_i (hd : 0 < d) (hx : 0 ≤ x) (n : ℕ) : HasInt (mu d) (fun σ => yy x σ ^ n) (II d x n) :=
  have := mu_fin hd
  .of (.of_bound (Measurable.aestronglyMeasurable (by unfold yy; fun_prop)) 1 (.of_forall fun σ => by
    --> ⊢ ‖yy x σ ^ n‖ ≤ 1
    rw [norm_pow, norm_of_nonneg (yy_mem hx σ).1]; /-> ⊢ yy x σ ^ n ≤ 1 -/ exact pow_le_one₀ (yy_mem hx σ).1 (yy_mem hx σ).2))
lemma MM_i (hd : 0 < d) (hx : 0 ≤ x) (n : ℕ) : HasInt (mu d) (fun σ => (1 + x * σ ^ 2)⁻¹ * yy x σ ^ n) (MM d x n) :=
  ((II_i hd hx n).sub (II_i hd hx (n + 1))).congr (fun σ => by rw [pow_succ]; generalize yy x σ ^ n = t; unfold yy; field_simp; ring) rfl
lemma ff_eq (hd : 0 < d) (hx : 0 ≤ x) : ff d x = MM d x 0 := (MM_i hd hx 0).val (by simp)
lemma ff_i (hd : 0 < d) (hx : 0 ≤ x) : HasInt (mu d) (fun σ => (1 + x * σ ^ 2)⁻¹) (ff d x) := (MM_i hd hx 0).congr (by simp) (ff_eq hd hx).symm
lemma II_zero (hd : 0 < d) (x : ℝ) : II d x 0 = 1 / d := by simpa [II, soft, sqrt_mul_self hd.le] using (soft_eq d 0).symm
lemma ff_anti (hd : 0 < d) (hx : 0 ≤ x) {y : ℝ} (h : x ≤ y) : ff d y ≤ ff d x := (ff_i hd (hx.trans h)).le (ff_i hd hx) fun σ => by gcongr
lemma ff_le (hd : 0 < d) (hx : 0 ≤ x) : ff d x ≤ 1 / d := (ff_anti hd le_rfl hx).trans (by rw [← II_zero hd 0]; /-> ⊢ ff d 0 ≤ II d 0 0 -/ simp [ff, II])
lemma ff_bare (hx : 0 < x) : ff 0 x = √(π / x) := by
  have := Measure.integral_comp_mul_left (fun t : ℝ => (1 + t ^ 2)⁻¹) √x
  --> this : ∫ (x_1 : ℝ), (1 + (√x * x_1) ^ 2)⁻¹ = |(√x)⁻¹| • ∫ (y : ℝ), (1 + y ^ 2)⁻¹
  simp only [mul_pow, sq_sqrt hx.le, integral_univ_inv_one_add_sq] at this
  --> this : ∫ (x_1 : ℝ), (1 + x * x_1 ^ 2)⁻¹ = |(√x)⁻¹| • π
  rw [ff, mu_int]; simp only [mul_zero, neg_zero, zero_mul, exp_zero, one_mul]
  --> ⊢ (√π)⁻¹ * ∫ (σ : ℝ), (1 + x * σ ^ 2)⁻¹ = √(π / x)
  rw [this, abs_of_pos (by positivity), sqrt_div pi_pos.le, smul_eq_mul]; field_simp; /-> ⊢ π = √π ^ 2 -/ rw [sq_sqrt pi_pos.le]

lemma MM_rec (hd : 0 < d) (hx : 0 < x) (n : ℕ) : (2 * n + 1) * MM d x n - (2 * n + 2) * MM d x (n + 1) - 2 * (d * d / x) * II d x (n + 1) = 0 := by
  have i := (((MM_i hd hx.le n).mul (2 * n + 1)).sub ((MM_i hd hx.le (n + 1)).mul (2 * n + 2))).sub ((II_i hd hx.le (n + 1)).mul (2 * (d * d / x)))
  --> i : HasInt (mu d) (fun x_1 => (2 * ↑n + 1) * ((1 + x * x_1 ^ 2)⁻¹ * yy x x_1 ^ n) - (2 * ↑n + 2) * ((1 + x * x_1 ^ 2)⁻¹ * yy x x_1 ^ (n + 1)) - 2 * (d * d / x) * yy x x_1 ^ (n + 1)) ((2 * ↑n + 1) * MM d x n - (2 * ↑n + 2) * MM d x (n + 1) - 2 * (d * d / x) * II d x (n + 1))
  rw [← i.2, mu_int]; refine mul_eq_zero_of_right _ ?_
  --> ⊢ ∫ (σ : ℝ), rexp (-(d * d) * σ ^ 2) * ((2 * ↑n + 1) * ((1 + x * σ ^ 2)⁻¹ * yy x σ ^ n) - (2 * ↑n + 2) * ((1 + x * σ ^ 2)⁻¹ * yy x σ ^ (n + 1)) - 2 * (d * d / x) * yy x σ ^ (n + 1)) = 0
  by_contra ne; refine ne ?_
  --> ne : ¬∫ (σ : ℝ), rexp (-(d * d) * σ ^ 2) * ((2 * ↑n + 1) * ((1 + x * σ ^ 2)⁻¹ * yy x σ ^ n) - (2 * ↑n + 2) * ((1 + x * σ ^ 2)⁻¹ * yy x σ ^ (n + 1)) - 2 * (d * d / x) * yy x σ ^ (n + 1)) = 0
  have der (n : ℕ) (σ : ℝ) : HasDerivAt (fun σ => σ * exp (-(d * d) * σ ^ 2) * yy x σ ^ n)
      (exp (-(d * d) * σ ^ 2) * yy x σ ^ n * (1 - 2 * d * d * σ ^ 2 + 2 * n / (1 + x * σ ^ 2))) σ := by
    have a := (hasDerivAt_pow 2 σ).const_mul x
    --> a : HasDerivAt (fun y => x * y ^ 2) (x * (↑2 * σ ^ (2 - 1))) σ
    have b : HasDerivAt (yy x) _ σ := a.fun_div (a.const_add 1) (by positivity)
    --> b : HasDerivAt (yy x) ((x * (↑2 * σ ^ (2 - 1)) * (1 + x * σ ^ 2) - x * σ ^ 2 * (x * (↑2 * σ ^ (2 - 1)))) / (1 + x * σ ^ 2) ^ 2) σ
    refine (((hasDerivAt_id' σ).fun_mul ((hasDerivAt_pow 2 σ).const_mul (-(d * d))).exp).fun_mul (b.fun_pow n)).congr_deriv ?_
    --> ⊢ (1 * rexp (-(d * d) * σ ^ 2) + σ * (rexp (-(d * d) * σ ^ 2) * (-(d * d) * (↑2 * σ ^ (2 - 1))))) * yy x σ ^ n + σ * rexp (-(d * d) * σ ^ 2) * (↑n * yy x σ ^ (n - 1) * ((x * (↑2 * σ ^ (2 - 1)) * (1 + x * σ ^ 2) - x * σ ^ 2 * (x * (↑2 * σ ^ (2 - 1)))) / (1 + x * σ ^ 2) ^ 2)) = … * …
    generalize exp _ = t
    --> t : ℝ
    --> ⊢ (1 * t + σ * (t * (-(d * d) * (↑2 * σ ^ (2 - 1))))) * yy x σ ^ n + σ * t * … = t * yy x σ ^ n * …
    cases n with
    --> i : HasInt (mu d) (fun x_1 => (2 * ↑n + 1) * ((1 + x * x_1 ^ 2)⁻¹ * yy x x_1 ^ n) - (2 * ↑n + 2) * ((1 + x * x_1 ^ 2)⁻¹ * yy x x_1 ^ (n + 1)) - 2 * (d * d / x) * yy x x_1 ^ (n + 1)) ((2 * ↑n + 1) * MM d x n - (2 * ↑n + 2) * MM d x (n + 1) - 2 * (d * d / x) * II d x (n + 1))
    --> ne : ¬∫ (σ : ℝ), rexp (-(d * d) * σ ^ 2) * ((2 * ↑n + 1) * ((1 + x * σ ^ 2)⁻¹ * yy x σ ^ n) - (2 * ↑n + 2) * ((1 + x * σ ^ 2)⁻¹ * yy x σ ^ (n + 1)) - 2 * (d * d / x) * yy x σ ^ (n + 1)) = 0
    --> ⊢ … * yy x σ ^ 0 + σ * t * (↑0 * yy x σ ^ (0 - 1) * …) = t * yy x σ ^ 0 * (1 - 2 * d * d * σ ^ 2 + 2 * ↑0 / (1 + x * σ ^ 2))
    | zero => simp; /-> ⊢ t + -(σ * (t * (d * d * (2 * σ)))) = t * (1 - 2 * d * d * σ ^ 2) -/ ring
    --> ⊢ … * yy x σ ^ (n + 1) + σ * t * (↑(n + 1) * yy x σ ^ (n + 1 - 1) * …) = t * yy x σ ^ (n + 1) * (1 - 2 * d * d * σ ^ 2 + 2 * ↑(n + 1) / (1 + x * σ ^ 2))
    | succ n => rw [Nat.add_sub_cancel, pow_succ _ n]; generalize yy x σ ^ n = u; unfold yy; norm_num; field_simp; /-> u : ℝ  ⊢ t * σ ^ 2 * u * ((1 + -(σ ^ 2 * d ^ 2 * 2)) * (1 + σ ^ 2 * x) + 2 * (↑n + 1) * (1 + σ ^ 2 * x - σ ^ 2 * x)) = t * σ ^ 2 * u * ((1 + σ ^ 2 * x) * (1 - σ ^ 2 * d ^ 2 * 2) + 2 * (↑n + 1)) -/ ring
  have int (n : ℕ) : Integrable fun σ => σ * exp (-(d * d) * σ ^ 2) * yy x σ ^ n := (integrable_mul_exp_neg_mul_sq (mul_pos hd hd)).mul_bdd (c := 1)
    (Measurable.aestronglyMeasurable (by unfold yy; fun_prop)) (.of_forall fun σ => by
      --> i : HasInt (mu d) (fun x_1 => (2 * ↑n✝ + 1) * ((1 + x * x_1 ^ 2)⁻¹ * yy x x_1 ^ n✝) - (2 * ↑n✝ + 2) * ((1 + x * x_1 ^ 2)⁻¹ * yy x x_1 ^ (n✝ + 1)) - 2 * (d * d / x) * yy x x_1 ^ (n✝ + 1)) ((2 * ↑n✝ + 1) * MM d x n✝ - (2 * ↑n✝ + 2) * MM d x (n✝ + 1) - 2 * (d * d / x) * II d x (n✝ + 1))
      --> ne : ¬∫ (σ : ℝ), rexp (-(d * d) * σ ^ 2) * ((2 * ↑n✝ + 1) * ((1 + x * σ ^ 2)⁻¹ * yy x σ ^ n✝) - (2 * ↑n✝ + 2) * ((1 + x * σ ^ 2)⁻¹ * yy x σ ^ (n✝ + 1)) - 2 * (d * d / x) * yy x σ ^ (n✝ + 1)) = 0
      --> σ : ℝ  ⊢ ‖yy x σ ^ n‖ ≤ 1
      rw [norm_pow, norm_of_nonneg (yy_mem hx.le σ).1]; exact pow_le_one₀ (yy_mem hx.le σ).1 (yy_mem hx.le σ).2)
  refine integral_eq_zero_of_hasDerivAt_of_integrable (fun σ => ((der n σ).sub (der (n + 1) σ)).congr_deriv ?_) (.of_integral_ne_zero ne) ((int n).sub (int (n + 1)))
  --> σ : ℝ
  --> ⊢ rexp (-(d * d) * σ ^ 2) * yy x σ ^ n * (1 - 2 * d * d * σ ^ 2 + 2 * ↑n / (1 + x * σ ^ 2)) - rexp (-(d * d) * σ ^ 2) * yy x σ ^ (n + 1) * (1 - 2 * d * d * σ ^ 2 + 2 * ↑(n + 1) / (1 + x * σ ^ 2)) = …
  rw [pow_succ _ n]; generalize yy x σ ^ n = u; generalize exp _ = t; unfold yy; push_cast; field_simp; /-> u t : ℝ  ⊢ t * u * ((1 + σ ^ 2 * x) * ((1 - 2 * d ^ 2 * σ ^ 2) * (1 + σ ^ 2 * x) + 2 * ↑n) - σ ^ 2 * x * ((1 - 2 * d ^ 2 * σ ^ 2) * (1 + σ ^ 2 * x) + 2 * (↑n + 1))) = t * u * ((1 + σ ^ 2 * x) * (2 * ↑n + 1) - 2 * σ ^ 2 * x * (↑n + 1) - 2 * d ^ 2 * σ ^ 2 * (1 + σ ^ 2 * x)) -/ ring

lemma ff_erf (hd : 0 < d) (hx : 0 < x) : ff d x = √(π / x) * exp (d * d / x) * (1 - 2 / √π * ∫ t in (0 : ℝ)..√(d * d / x), exp (-t ^ 2)) := by
  have a0 : 0 < √(d * d / x) := by positivity
  have a2 := sq_sqrt (show 0 ≤ d * d / x by positivity)
  --> a2 : √(d * d / x) ^ 2 = d * d / x
  generalize √(d * d / x) = a at *
  --> a : ℝ;  a0 : 0 < a;  a2 : a ^ 2 = d * d / x
  have g : Integrable fun t : ℝ => exp (-t ^ 2) := by simpa using integrable_exp_neg_mul_sq one_pos
  let F (u σ : ℝ) := 2 * u * exp (-u ^ 2) * exp (-(x * u ^ 2) * σ ^ 2)
  have i1 : ∀ u ∈ Set.Ioi a, ∫ σ, F u σ = 2 * √(π / x) * exp (-u ^ 2) := fun u hu => by
    --> u : ℝ;  hu : u ∈ Set.Ioi a  ⊢ ∫ (σ : ℝ), F u σ = 2 * √(π / x) * rexp (-u ^ 2)
    have : 0 < u := a0.trans hu
    simp only [F]; rw [integral_const_mul, integral_gaussian, ← div_div, sqrt_div' _ (sq_nonneg u), sqrt_sq this.le]; /-> ⊢ 2 * u * rexp (-u ^ 2) * (√(π / x) / u) = 2 * √(π / x) * rexp (-u ^ 2) -/ field_simp
  have pos : ∀ u ∈ Set.Ioi a, ∀ σ, 0 ≤ F u σ := fun u hu σ => by have : 0 < u := a0.trans hu; /-> u : ℝ;  hu : u ∈ Set.Ioi a;  σ : ℝ  ⊢ 0 ≤ F u σ -/ positivity
  have i2 (σ) : ∫ u in Set.Ioi a, F u σ = exp (-a ^ 2) * (exp (-(d * d) * σ ^ 2) * (1 + x * σ ^ 2)⁻¹) := by
    have p : 0 < 1 + x * σ ^ 2 := by positivity
    have e (u : ℝ) : exp (-((1 + x * σ ^ 2) * u ^ 2)) = exp (-u ^ 2) * exp (-(x * u ^ 2) * σ ^ 2) := by rw [← exp_add]; congr 1; /-> ⊢ -((1 + x * σ ^ 2) * u ^ 2) = -u ^ 2 + -(x * u ^ 2) * σ ^ 2 -/ ring
    rw [integral_Ioi_of_hasDerivAt_of_nonneg' (g := fun u => -(1 + x * σ ^ 2)⁻¹ * exp (-((1 + x * σ ^ 2) * u ^ 2))) (g' := fun u => F u σ)
      (fun u _ => (((hasDerivAt_pow 2 u).const_mul _).fun_neg.exp.const_mul _).congr_deriv (by simp only [F, e]; norm_num; field_simp)) (fun u hu => pos u hu σ)
      ((tendsto_exp_neg_atTop_nhds_zero.comp ((tendsto_pow_atTop two_ne_zero).const_mul_atTop p)).const_mul _), e, a2, mul_div_cancel₀ _ hx.ne']; /-> ⊢ -(1 + x * σ ^ 2)⁻¹ * 0 - -(1 + x * σ ^ 2)⁻¹ * (rexp (-(d * d / x)) * rexp (-(d * d) * σ ^ 2)) = rexp (-(d * d / x)) * … -/ ring
  have := integral_integral_swap (f := F) (μ := volume.restrict (Set.Ioi a)) (ν := volume) ((integrable_prod_iff (Continuous.aestronglyMeasurable (by unfold F; fun_prop))).2
    ⟨ae_restrict_of_forall_mem measurableSet_Ioi fun u hu => (integrable_exp_neg_mul_sq (mul_pos hx (pow_pos (a0.trans hu) 2))).const_mul (2 * u * exp (-u ^ 2)),
      (g.const_mul (2 * √(π / x))).integrableOn.congr_fun (fun u hu => by simp only [Function.uncurry, norm_of_nonneg (pos u hu _), i1 u hu]) measurableSet_Ioi⟩)
  --> this : ∫ (x : ℝ) in Set.Ioi a, ∫ (y : ℝ), F x y = ∫ (y : ℝ), ∫ (x : ℝ) in Set.Ioi a, F x y
  rw [setIntegral_congr_fun measurableSet_Ioi i1] at this; simp only [i2, integral_const_mul] at this
  --> this : 2 * √(π / x) * ∫ (a : ℝ) in Set.Ioi a, rexp (-a ^ 2) ∂volume = rexp (-a ^ 2) * ∫ (a : ℝ), rexp (-(d * d) * a ^ 2) * (1 + x * a ^ 2)⁻¹
  have h := intervalIntegral.integral_interval_add_Ioi (a := 0) (b := a) g.integrableOn g.integrableOn
  --> h : (∫ (x : ℝ) in 0..a, rexp (-x ^ 2)) + ∫ (x : ℝ) in Set.Ioi a, rexp (-x ^ 2) ∂volume = ∫ (x : ℝ) in Set.Ioi 0, rexp (-x ^ 2) ∂volume
  have k := integral_gaussian_Ioi 1
  --> k : ∫ (x : ℝ) in Set.Ioi 0, rexp (-1 * x ^ 2) = √(π / 1) / 2
  simp only [neg_mul, one_mul, div_one] at k
  --> k : ∫ (x : ℝ) in Set.Ioi 0, rexp (-x ^ 2) = √π / 2
  rw [exp_neg, eq_inv_mul_iff_mul_eq₀ (exp_pos _).ne'] at this
  --> this : rexp (a ^ 2) * (2 * √(π / x) * …) = …
  rw [ff, mu_int, ← this, ← a2, eq_sub_of_add_eq h, k]; field_simp; /-> ⊢ 2 * ∫ (a : ℝ) in Set.Ioi a, rexp (-a ^ 2) ∂volume = √π - (√π - 2 * ∫ (a : ℝ) in Set.Ioi a, rexp (-a ^ 2) ∂volume) -/ ring

/-- Continued-fraction bounds on the moments. -/
lemma MM_frac (hd : 0 < d) (hx : 0 < x) (r : ℕ → ℕ → ℕ → ℝ) (r0 : ∀ h n, r h n 0 = h)
    (rs : ∀ h n k, r h n (k + 1) = 1 / (1 + (2 * (n : ℝ) + 1) / (2 * (d * d / x) + (2 * n + 2) * r h (n + 1) k))) (k n : ℕ) :
    1 / d * (∏ j ∈ range n, (1 - r 1 j k)) * r 0 n k ≤ MM d x n ∧ MM d x n ≤ 1 / d * (∏ j ∈ range n, (1 - r 0 j k)) * r 1 n k := by
  have I0 (n) : 0 ≤ II d x n := (II_i hd hx.le n).nonneg fun σ => pow_nonneg (yy_mem hx.le σ).1 _
  have mem (h) (hh : h ≤ 1) (k) : ∀ n, 0 ≤ r h n k ∧ r h n k ≤ 1 := by
    induction k with
    --> ⊢ ∀ (n : ℕ), 0 ≤ r h n 0 ∧ r h n 0 ≤ 1
    | zero => simpa [r0]
    --> ih : ∀ (n : ℕ), 0 ≤ r h n k ∧ r h n k ≤ 1  ⊢ ∀ (n : ℕ), 0 ≤ r h n (k + 1) ∧ r h n (k + 1) ≤ 1
    | succ k ih => intro n; have := (ih (n + 1)).1; rw [rs]; /-> this : 0 ≤ r h (n + 1) k  ⊢ 0 ≤ 1 / (1 + (2 * ↑n + 1) / (2 * (d * d / x) + (2 * ↑n + 2) * r h (n + 1) k)) ∧ 1 / (1 + (2 * ↑n + 1) / (2 * (d * d / x) + (2 * ↑n + 2) * r h (n + 1) k)) ≤ 1 -/ exact ⟨by positivity, div_le_one_of_le₀ (by simp; positivity) (by positivity)⟩
  have key (k) : ∀ n, r 0 n k * II d x n ≤ MM d x n ∧ MM d x n ≤ r 1 n k * II d x n := by
    induction k with
    --> ⊢ ∀ (n : ℕ), r 0 n 0 * II d x n ≤ MM d x n ∧ MM d x n ≤ r 1 n 0 * II d x n
    | zero => intro n; simp only [r0, Nat.cast_zero, Nat.cast_one, zero_mul, one_mul]
              --> ⊢ 0 ≤ MM d x n ∧ MM d x n ≤ II d x n
              exact ⟨(MM_i hd hx.le n).nonneg fun σ => by unfold yy; positivity, sub_le_self _ (I0 _)⟩
    | succ k ih =>
      --> ih : ∀ (n : ℕ), r 0 n k * II d x n ≤ MM d x n ∧ MM d x n ≤ r 1 n k * II d x n
      --> ⊢ ∀ (n : ℕ), r 0 n (k + 1) * II d x n ≤ MM d x n ∧ MM d x n ≤ r 1 n (k + 1) * II d x n
      intro n; have a := (mem 0 (by omega) k (n + 1)).1; have b := (mem 1 le_rfl k (n + 1)).1
      --> a : 0 ≤ r 0 (n + 1) k;  b : 0 ≤ r 1 (n + 1) k
      have e : II d x n = MM d x n + II d x (n + 1) := by simp [MM]
      rw [rs, rs, one_add_div (by positivity), one_add_div (by positivity), one_div_div, one_div_div, div_mul_eq_mul_div, div_mul_eq_mul_div,
        div_le_iff₀ (by positivity), le_div_iff₀ (by positivity), e]
      --> ⊢ (2 * (d * d / x) + (2 * ↑n + 2) * r 0 (n + 1) k) * (MM d x n + II d x (n + 1)) ≤ MM d x n * (2 * (d * d / x) + (2 * ↑n + 2) * r 0 (n + 1) k + (2 * ↑n + 1)) ∧ MM d x n * (2 * (d * d / x) + (2 * ↑n + 2) * r 1 (n + 1) k + (2 * ↑n + 1)) ≤ (2 * (d * d / x) + (2 * ↑n + 2) * r 1 (n + 1) k) * (MM d x n + II d x (n + 1))
      exact ⟨by linear_combination (2 * n + 2) * (ih (n + 1)).1 - MM_rec hd hx n, by linear_combination (2 * n + 2) * (ih (n + 1)).2 + MM_rec hd hx n⟩
  have : 1 / d * ∏ j ∈ range n, (1 - r 1 j k) ≤ II d x n ∧ II d x n ≤ 1 / d * ∏ j ∈ range n, (1 - r 0 j k) := by
    induction n with
    --> ⊢ 1 / d * ∏ j ∈ range 0, (1 - r 1 j k) ≤ II d x 0 ∧ II d x 0 ≤ 1 / d * ∏ j ∈ range 0, (1 - r 0 j k)
    | zero => simp [II_zero hd]
    | succ n ih =>
      --> ih : 1 / d * ∏ j ∈ range n, (1 - r 1 j k) ≤ II d x n ∧ II d x n ≤ 1 / d * ∏ j ∈ range n, (1 - r 0 j k)
      --> ⊢ 1 / d * ∏ j ∈ range (n + 1), (1 - r 1 j k) ≤ II d x (n + 1) ∧ II d x (n + 1) ≤ 1 / d * ∏ j ∈ range (n + 1), (1 - r 0 j k)
      have := key k n; simp only [prod_range_succ, MM] at this ⊢
      --> this : r 0 n k * II d x n ≤ II d x n - II d x (n + 1) ∧ II d x n - II d x (n + 1) ≤ r 1 n k * II d x n
      --> ⊢ 1 / d * ((∏ j ∈ range n, (1 - r 1 j k)) * (1 - r 1 n k)) ≤ II d x (n + 1) ∧ II d x (n + 1) ≤ 1 / d * ((∏ j ∈ range n, (1 - r 0 j k)) * (1 - r 0 n k))
      exact ⟨by linarith [mul_le_mul_of_nonneg_right ih.1 (sub_nonneg.2 (mem 1 le_rfl k n).2)], by linarith [mul_le_mul_of_nonneg_right ih.2 (sub_nonneg.2 (mem 0 (by omega) k n).2)]⟩
  exact ⟨by linarith [mul_le_mul_of_nonneg_right this.1 (mem 0 (by omega) k n).1, (key k n).1], by linarith [mul_le_mul_of_nonneg_right this.2 (mem 1 le_rfl k n).1, (key k n).2]⟩

def rval (N : ℕ) (w p : ℕ → ℝ) (x : ℝ) : ℝ := ∑ k ∈ range N, w k / (x + p k)
variable {N : ℕ} {w p : ℕ → ℝ}
lemma rval_anti (h : ∀ k < N, 0 ≤ w k ∧ 0 < p k) (hx : 0 ≤ x) {y : ℝ} (hy : x ≤ y) : rval N w p y ≤ rval N w p x :=
  sum_le_sum fun k hk => by obtain ⟨a, b⟩ := h k (mem_range.1 hk); /-> a : 0 ≤ w k;  b : 0 < p k  ⊢ w k / (y + p k) ≤ w k / (x + p k) -/ gcongr
lemma rval_nonneg (h : ∀ k < N, 0 ≤ w k ∧ 0 < p k) (hx : 0 ≤ x) : 0 ≤ rval N w p x :=
  sum_nonneg fun k hk => by obtain ⟨a, b⟩ := h k (mem_range.1 hk); /-> a : 0 ≤ w k;  b : 0 < p k  ⊢ 0 ≤ w k / (x + p k) -/ positivity

lemma rule_close (hd : 0 < d) (h : ∀ k < N, 0 ≤ w k ∧ 0 < p k) {c δ : ℝ} (hc : 0 < c) (hx : 0 ≤ x) (δ1 : δ < 1) (hδ : |1 - x / c| ≤ δ) {lo hi : ℕ → ℝ}
    (hM : ∀ n, lo n ≤ MM d c n ∧ MM d c n ≤ hi n) (m : ℕ → ℝ) (hm : ∀ n, m n = ∑ k ∈ range N, w k / (c + p k) * (c / (c + p k)) ^ n) (T : ℕ) :
    |ff d x - rval N w p x| ≤ ∑ n ∈ range T, δ ^ n * max (hi n - m n) (m n - lo n) + δ ^ T / (1 - δ) * (hi T + m T) := by
  have δ0 := (abs_nonneg _).trans hδ; have δ2 := sub_pos.2 δ1
  --> δ0 : 0 ≤ δ;  δ2 : 0 < 1 - δ
  have geo {u v y : ℝ} (u0 : 0 ≤ u) (hy : 0 ≤ y ∧ y ≤ 1) (e : v * (1 - (1 - x / c) * y) = u) :
      |v - ∑ n ∈ range T, (1 - x / c) ^ n * (u * y ^ n)| ≤ δ ^ T / (1 - δ) * (u * y ^ T) := by
    generalize 1 - x / c = t at hδ e; obtain ⟨y0, y1⟩ := hy
    --> t : ℝ;  hδ : |t| ≤ δ;  e : v * (1 - t * y) = u;  y0 : 0 ≤ y;  y1 : y ≤ 1
    --> ⊢ |v - ∑ n ∈ range T, t ^ n * (u * y ^ n)| ≤ δ ^ T / (1 - δ) * (u * y ^ T)
    have q : 1 - δ ≤ 1 - t * y := by nlinarith [(abs_le.1 hδ).2]
    have q0 := δ2.trans_le q
    --> q0 : 0 < 1 - t * y
    have : v - ∑ n ∈ range T, t ^ n * (u * y ^ n) = t ^ T * y ^ T * v := by
      induction T with
      --> ⊢ v - ∑ n ∈ range 0, t ^ n * (u * y ^ n) = t ^ 0 * y ^ 0 * v
      | zero => simp
      --> ih : v - ∑ n ∈ range T, t ^ n * (u * y ^ n) = t ^ T * y ^ T * v
      --> ⊢ v - ∑ n ∈ range (T + 1), t ^ n * (u * y ^ n) = t ^ (T + 1) * y ^ (T + 1) * v
      | succ T ih => rw [sum_range_succ]; /-> ⊢ v - (∑ x ∈ range T, t ^ x * (u * y ^ x) + t ^ T * (u * y ^ T)) = t ^ (T + 1) * y ^ (T + 1) * v -/ linear_combination ih + t ^ T * y ^ T * e
    rw [this, eq_div_of_mul_eq q0.ne' e, mul_assoc, abs_mul, abs_pow, abs_of_nonneg (a := _ * _) (by positivity)]
    --> ⊢ |t| ^ T * (y ^ T * (u / (1 - t * y))) ≤ δ ^ T / (1 - δ) * (u * y ^ T)
    calc _ ≤ δ ^ T * (y ^ T * (u / (1 - δ))) := by gcongr
      _ = _ := by ring
  have i := (ff_i hd hx).sub (HasInt.sum (s := range T) fun n _ => (MM_i hd hc.le n).mul ((1 - x / c) ^ n))
  --> i : HasInt (mu d) (fun x_1 => (1 + x * x_1 ^ 2)⁻¹ - ∑ i ∈ range T, (1 - x / c) ^ i * ((1 + c * x_1 ^ 2)⁻¹ * yy c x_1 ^ i)) (ff d x - ∑ i ∈ range T, (1 - x / c) ^ i * MM d c i)
  have j := (MM_i hd hc.le T).mul (δ ^ T / (1 - δ))
  --> j : HasInt (mu d) (fun x => δ ^ T / (1 - δ) * ((1 + c * x ^ 2)⁻¹ * yy c x ^ T)) (δ ^ T / (1 - δ) * MM d c T)
  have a := norm_integral_le_of_norm_le (f := fun σ => (1 + x * σ ^ 2)⁻¹ - ∑ n ∈ range T, (1 - x / c) ^ n * ((1 + c * σ ^ 2)⁻¹ * yy c σ ^ n)) j.1
    (.of_forall fun σ => geo (by positivity) (yy_mem hc.le σ) (by unfold yy; field_simp; /-> σ : ℝ  ⊢ 1 + σ ^ 2 * c - σ ^ 2 * (c - x) = 1 + x * σ ^ 2 -/ ring))
  --> a : ‖∫ (x_1 : ℝ), (1 + x * x_1 ^ 2)⁻¹ - ∑ n ∈ range T, (1 - x / c) ^ n * ((1 + c * x_1 ^ 2)⁻¹ * yy c x_1 ^ n) ∂mu d‖ ≤ ∫ (x : ℝ), δ ^ T / (1 - δ) * ((1 + c * x ^ 2)⁻¹ * yy c x ^ T) ∂mu d
  rw [i.2, j.2, norm_eq_abs] at a
  --> a : |ff d x - ∑ i ∈ range T, (1 - x / c) ^ i * MM d c i| ≤ δ ^ T / (1 - δ) * MM d c T
  have b : |rval N w p x - ∑ n ∈ range T, (1 - x / c) ^ n * m n| ≤ δ ^ T / (1 - δ) * m T := by
    simp only [hm, mul_sum, rval]; rw [sum_comm, ← sum_sub_distrib]
    --> ⊢ |∑ x_1 ∈ range N, (w x_1 / (x + p x_1) - ∑ x_2 ∈ range T, (1 - x / c) ^ x_2 * (w x_1 / (c + p x_1) * (c / (c + p x_1)) ^ x_2))| ≤ ∑ i ∈ range N, δ ^ T / (1 - δ) * (w i / (c + p i) * (c / (c + p i)) ^ T)
    refine (abs_sum_le_sum_abs _ _).trans (sum_le_sum fun k hk => ?_)
    --> k : ℕ;  hk : k ∈ range N
    --> ⊢ |w k / (x + p k) - ∑ x_1 ∈ range T, (1 - x / c) ^ x_1 * (w k / (c + p k) * (c / (c + p k)) ^ x_1)| ≤ δ ^ T / (1 - δ) * (w k / (c + p k) * (c / (c + p k)) ^ T)
    obtain ⟨a, b⟩ := h k (mem_range.1 hk)
    --> a : 0 ≤ w k;  b : 0 < p k
    exact geo (by positivity) ⟨by positivity, div_le_one_of_le₀ (by linarith) (by positivity)⟩ (by field_simp; /-> ⊢ w k * (c + p k - (c - x)) = w k * (x + p k) -/ ring)
  have e : |∑ n ∈ range T, (1 - x / c) ^ n * MM d c n - ∑ n ∈ range T, (1 - x / c) ^ n * m n| ≤ ∑ n ∈ range T, δ ^ n * max (hi n - m n) (m n - lo n) := by
    rw [← sum_sub_distrib]; refine (abs_sum_le_sum_abs _ _).trans (sum_le_sum fun n _ => ?_)
    --> n : ℕ;  x✝ : n ∈ range T
    --> ⊢ |(1 - x / c) ^ n * MM d c n - (1 - x / c) ^ n * m n| ≤ δ ^ n * max (hi n - m n) (m n - lo n)
    rw [← mul_sub, abs_mul, abs_pow]; gcongr
    --> ⊢ |MM d c n - m n| ≤ max (hi n - m n) (m n - lo n)
    exact abs_sub_le_iff.2 ⟨le_max_of_le_left (by linarith [(hM n).2]), le_max_of_le_right (by linarith [(hM n).1])⟩
  have := mul_le_mul_of_nonneg_left (hM T).2 (show 0 ≤ δ ^ T / (1 - δ) by positivity)
  --> this : δ ^ T / (1 - δ) * MM d c T ≤ δ ^ T / (1 - δ) * hi T
  rw [abs_le] at a b e ⊢; constructor <;> linarith

/-- The rational function bounds `c` times the mean from above, on an interval. -/
def Rule (c d : ℝ) (N : ℕ) (w p : ℕ → ℝ) (lo hi : ℝ) : Prop :=
  (∀ k < N, 0 ≤ w k ∧ 0 < p k) ∧ ∀ x, 0 ≤ x → lo ≤ x → x ≤ hi → c * ff d x ≤ c * rval N w p x

lemma rule_double {c d' a b c2 g I : ℝ} {N' : ℕ} {w' p' : ℕ → ℝ} (hd : 0 < d) (hd' : 0 < d') (ha : 0 < a) (hb : 0 < b) (c0 : 0 ≤ c2) (hg : c2 ≤ g * (a * b)) (g1 : g ≤ 1)
    (A : Rule c d N w p (a * (1 - g)) a) (B : Rule c d' N' w' p' (b * (1 - g)) b)
    (i : HasInt (mu d) (fun σ => ∫ τ, ((1 + a * σ ^ 2) * (1 + b * τ ^ 2) - c2 * σ ^ 2 * τ ^ 2)⁻¹ ∂mu d') I) :
    c * I ≤ c * ∑ k ∈ range N, w k * ∑ l ∈ range N', w' l / (a * b - c2 + p k * b + (a + p k) * p' l) := by
  have g0 : 0 ≤ g := nonneg_of_mul_nonneg_left (c0.trans hg) (by positivity)
  have g2 := sub_nonneg.2 g1
  --> g2 : 0 ≤ 1 - g
  have lo (l) (hl : l ∈ range N') : a * (1 - g) ≤ a - c2 / (b + p' l) := by
    have := (B.1 l (mem_range.1 hl)).2
    --> this : 0 < p' l
    have : c2 / (b + p' l) ≤ g * a := (div_le_iff₀ (by positivity)).2 (by linarith [show 0 ≤ g * a * p' l by positivity])
    linarith
  refine ((i.mul c).le (HasInt.sum fun l hl => ((ff_i hd (le_trans (by positivity) (lo l hl))).mul c).mul (w' l / (b + p' l))) fun σ => ?_).trans ?_
  --> σ : ℝ
  --> ⊢ c * ∫ (τ : ℝ), ((1 + a * σ ^ 2) * (1 + b * τ ^ 2) - c2 * σ ^ 2 * τ ^ 2)⁻¹ ∂mu d' ≤ ∑ i ∈ range N', w' i / (b + p' i) * (c * (1 + (a - c2 / (b + p' i)) * σ ^ 2)⁻¹)
  · have l : b * (1 - g) ≤ b - c2 * σ ^ 2 / (1 + a * σ ^ 2) := by
      have : c2 * σ ^ 2 / (1 + a * σ ^ 2) ≤ g * b := (div_le_iff₀ (by positivity)).2 (by linear_combination σ ^ 2 * hg + b * g0)
      linarith
    have z := le_trans (by positivity) l (a := 0)
    --> z : 0 ≤ b - c2 * σ ^ 2 / (1 + a * σ ^ 2)
    have P : 0 < 1 + a * σ ^ 2 := by positivity
    rw [((ff_i hd' z).mul (1 + a * σ ^ 2)⁻¹).val fun τ => by rw [← mul_inv]; congr 1; field_simp; ring, mul_left_comm]
    --> ⊢ (1 + a * σ ^ 2)⁻¹ * (c * ff d' (b - c2 * σ ^ 2 / (1 + a * σ ^ 2))) ≤ …
    refine (mul_le_mul_of_nonneg_left (B.2 _ z l (sub_le_self _ (by positivity))) (by positivity)).trans (le_of_eq ?_)
    --> ⊢ (1 + a * σ ^ 2)⁻¹ * (c * rval N' w' p' (b - c2 * σ ^ 2 / (1 + a * σ ^ 2))) = …
    simp only [rval, mul_sum]; refine sum_congr rfl fun l hl => ?_
    --> l : ℕ;  hl : l ∈ range N'
    --> ⊢ (1 + a * σ ^ 2)⁻¹ * (c * (w' l / (b - c2 * σ ^ 2 / (1 + a * σ ^ 2) + p' l))) = w' l / (b + p' l) * (c * (1 + (a - c2 / (b + p' l)) * σ ^ 2)⁻¹)
    have := (B.1 l (mem_range.1 hl)).2
    --> this : 0 < p' l
    have : (1 + a * σ ^ 2)⁻¹ * (b - c2 * σ ^ 2 / (1 + a * σ ^ 2) + p' l)⁻¹ = (b + p' l)⁻¹ * (1 + (a - c2 / (b + p' l)) * σ ^ 2)⁻¹ := by
      rw [← mul_inv, ← mul_inv]; congr 1; field_simp; /-> ⊢ (1 + a * σ ^ 2) * b - σ ^ 2 * c2 + (1 + a * σ ^ 2) * p' l = b + p' l + σ ^ 2 * (a * (b + p' l) - c2) -/ ring
    linear_combination c * w' l * this
  --> ⊢ ∑ i ∈ range N', w' i / (b + p' i) * (c * ff d (a - c2 / (b + p' i))) ≤ …
  · simp only [mul_sum]; rw [sum_comm]; refine sum_le_sum fun l hl => ?_
    --> l : ℕ;  hl : l ∈ range N'
    --> ⊢ w' l / (b + p' l) * (c * ff d (a - c2 / (b + p' l))) ≤ ∑ x ∈ range N, c * (w x * (w' l / (a * b - c2 + p x * b + (a + p x) * p' l)))
    obtain ⟨u, v⟩ := B.1 l (mem_range.1 hl)
    --> u : 0 ≤ w' l;  v : 0 < p' l
    refine (mul_le_mul_of_nonneg_left (A.2 _ (le_trans (by positivity) (lo l hl)) (lo l hl) (sub_le_self _ (by positivity))) (by positivity)).trans (le_of_eq ?_)
    --> ⊢ w' l / (b + p' l) * (c * rval N w p (a - c2 / (b + p' l))) = …
    simp only [rval, mul_sum]; refine sum_congr rfl fun k hk => ?_
    --> k : ℕ;  hk : k ∈ range N
    --> ⊢ w' l / (b + p' l) * (c * (w k / (a - c2 / (b + p' l) + p k))) = c * (w k * (w' l / (a * b - c2 + p k * b + (a + p k) * p' l)))
    have : (b + p' l)⁻¹ * (a - c2 / (b + p' l) + p k)⁻¹ = (a * b - c2 + p k * b + (a + p k) * p' l)⁻¹ := by rw [← mul_inv]; congr 1; field_simp; /-> ⊢ (b + p' l) * a - c2 + (b + p' l) * p k = b * a - c2 + b * p k + p' l * (a + p k) -/ ring
    linear_combination c * w' l * w k * this
end BX
end

/-! ## Correlated Gaussians, and the Fourier transform -/
noncomputable section
namespace BX
open Finset Real Filter Topology FourierTransform

/-- A symmetric matrix is the list of its entries 00, 11, 22, 01, 02, 12. -/
def mulv (A x : ℕ → ℝ) (r : ℕ) : ℝ :=
  if r = 0 then A 0 * x 0 + A 3 * x 1 + A 4 * x 2 else if r = 1 then A 3 * x 0 + A 1 * x 1 + A 5 * x 2 else A 4 * x 0 + A 5 * x 1 + A 2 * x 2
def dotv (x y : ℕ → ℝ) : ℝ := x 0 * y 0 + x 1 * y 1 + x 2 * y 2
def adj3 (M : ℕ → ℝ) (k : ℕ) : ℝ := if k = 0 then M 1 * M 2 - M 5 * M 5 else if k = 1 then M 0 * M 2 - M 4 * M 4 else if k = 2 then M 0 * M 1 - M 3 * M 3
  else if k = 3 then M 4 * M 5 - M 3 * M 2 else if k = 4 then M 3 * M 5 - M 4 * M 1 else M 3 * M 4 - M 0 * M 5
def det3 (M : ℕ → ℝ) : ℝ := M 0 * adj3 M 0 + M 3 * adj3 M 3 + M 4 * adj3 M 4
def inv3 (M : ℕ → ℝ) (k : ℕ) : ℝ := adj3 M k * (1 / det3 M)
def qf (A x : ℕ → ℝ) : ℝ := dotv (mulv A x) x
def outer (x : ℕ → ℝ) (k : ℕ) : ℝ := if k < 3 then x k * x k else if k = 3 then x 0 * x 1 else if k = 4 then x 0 * x 2 else x 1 * x 2
def vec (a b c : ℝ) (r : ℕ) : ℝ := if r = 0 then a else if r = 1 then b else c
def plus (A : ℕ → ℝ) (τ : ℝ) (k : ℕ) : ℝ := if k < 3 then A k + τ else A k
def Q6 (A : ℕ → ℝ) (X : E6) : ℝ := qf A (vec (X 0).re (X 1).re (X 2).re) + qf A (vec (X 0).im (X 1).im (X 2).im)
macro "m3" l:(Lean.Parser.Tactic.location)? : tactic =>
  `(tactic| simp only [Q6, qf, dotv, mulv, det3, adj3, outer, vec, plus, Nat.reduceEqDiff, Nat.reduceLT, ↓reduceIte] $[$l]?)
def PD (A : ℕ → ℝ) : Prop := ∀ x, 0 < dotv x x → 0 < qf A x
variable {A B M w : ℕ → ℝ}
lemma dot_zero {x : ℕ → ℝ} (h : ¬0 < dotv x x) : x 0 = 0 ∧ x 1 = 0 ∧ x 2 = 0 := by
  unfold dotv at h; /-> h : ¬0 < x 0 * x 0 + x 1 * x 1 + x 2 * x 2 -/ refine ⟨?_, ?_, ?_⟩ <;> apply mul_self_eq_zero.1 <;> linarith [mul_self_nonneg (x 0), mul_self_nonneg (x 1), mul_self_nonneg (x 2)]
lemma dot_nonneg (x : ℕ → ℝ) : 0 ≤ dotv x x := by simp only [dotv, ← pow_two]; /-> ⊢ 0 ≤ x 0 ^ 2 + x 1 ^ 2 + x 2 ^ 2 -/ positivity
lemma PD.nonneg (h : PD A) (x) : 0 ≤ qf A x := by
  by_cases k : 0 < dotv x x; /-> k : 0 < dotv x x -/ exacts [(h x k).le, by simp [qf, dotv, dot_zero k]]
lemma cholesky (h : 0 < A 0 ∧ 0 < adj3 A 2 ∧ 0 < det3 A) : ∃ a b c d e f : ℝ, 0 < a ∧ 0 < b ∧ 0 < c ∧
    A 0 = a ^ 2 ∧ A 1 = d ^ 2 + b ^ 2 ∧ A 2 = e ^ 2 + f ^ 2 + c ^ 2 ∧ A 3 = a * d ∧ A 4 = a * e ∧ A 5 = d * e + b * f := by
  have rt {x : ℝ} (h : 0 < x) : ∃ a, 0 < a ∧ x = a ^ 2 := ⟨√x, by positivity, (sq_sqrt h.le).symm⟩
  have dv {a : ℝ} (h : 0 < a) (x : ℝ) : ∃ d, x = a * d := ⟨x / a, by field_simp⟩
  obtain ⟨p, q, r⟩ := h; m3 at q r
  --> p : 0 < A 0;  q : 0 < A 0 * A 1 - A 3 * A 3
  --> r : 0 < A 0 * (A 1 * A 2 - A 5 * A 5) + A 3 * (A 4 * A 5 - A 3 * A 2) + A 4 * (A 3 * A 5 - A 4 * A 1)
  obtain ⟨a, ha, e0⟩ := rt p; obtain ⟨d, e3⟩ := dv ha (A 3); obtain ⟨e, e4⟩ := dv ha (A 4)
  --> a : ℝ;  ha : 0 < a;  e0 : A 0 = a ^ 2;  d : ℝ;  e3 : A 3 = a * d;  e : ℝ;  e4 : A 4 = a * e
  obtain ⟨b, hb, e1⟩ := rt (x := A 1 - d ^ 2) (pos_of_mul_pos_right (by rw [e0, e3] at q; linarith) (sq_nonneg a))
  --> b : ℝ;  hb : 0 < b;  e1 : A 1 - d ^ 2 = b ^ 2
  obtain ⟨f, e5⟩ := dv hb (A 5 - d * e); rw [sub_eq_iff_eq_add'] at e1 e5
  --> e1 : A 1 = d ^ 2 + b ^ 2;  f : ℝ;  e5 : A 5 = d * e + b * f
  obtain ⟨c, hc, e2⟩ := rt (x := A 2 - e ^ 2 - f ^ 2) (pos_of_mul_pos_right (by rw [e0, e1, e3, e4, e5] at r; linarith) (sq_nonneg (a * b)))
  --> c : ℝ;  hc : 0 < c;  e2 : A 2 - e ^ 2 - f ^ 2 = c ^ 2
  exact ⟨a, b, c, d, e, f, ha, hb, hc, e0, e1, by linarith, e3, e4, e5⟩
lemma PD.minors (h : PD A) : 0 < A 0 ∧ 0 < adj3 A 2 ∧ 0 < det3 A := by
  have a : 0 < A 0 := by have := h (vec 1 0 0); m3 at this; /-> this : 0 < 1 * 1 + 0 * 0 + 0 * 0 → 0 < (A 0 * 1 + A 3 * 0 + A 4 * 0) * 1 + (A 3 * 1 + A 1 * 0 + A 5 * 0) * 0 + (A 4 * 1 + A 5 * 0 + A 2 * 0) * 0 -/ simpa using this
  have b : 0 < adj3 A 2 := pos_of_mul_pos_right ((h (vec (-A 3) (A 0) 0) (by m3; nlinarith [mul_self_nonneg (A 3)])).trans_eq (by m3; ring)) a.le
  exact ⟨a, b, pos_of_mul_pos_right ((h (vec (adj3 A 4) (adj3 A 5) (adj3 A 2))
    (add_pos_of_nonneg_of_pos (add_nonneg (mul_self_nonneg _) (mul_self_nonneg _)) (mul_pos b b))).trans_eq (by m3; ring)) b.le⟩
lemma PD.of_minors (h : 0 < A 0 ∧ 0 < adj3 A 2 ∧ 0 < det3 A) : PD A := fun x hx => by
  --> ⊢ 0 < qf A x
  obtain ⟨a, b, c, d, e, f, ha, hb, hc, E⟩ := cholesky h
  --> a b c d e f : ℝ;  ha : 0 < a;  hb : 0 < b;  hc : 0 < c
  --> E : A 0 = a ^ 2 ∧ A 1 = d ^ 2 + b ^ 2 ∧ A 2 = e ^ 2 + f ^ 2 + c ^ 2 ∧ A 3 = a * d ∧ A 4 = a * e ∧ A 5 = d * e + b * f
  by_contra n
  --> n : ¬0 < qf A x  ⊢ False
  have := dot_zero (x := vec (a * x 0 + d * x 1 + e * x 2) (b * x 1 + f * x 2) (c * x 2)) fun k => n (k.trans_eq (by m3; simp only [E]; ring))
  --> this : vec (a * x 0 + d * x 1 + e * x 2) (b * x 1 + f * x 2) (c * x 2) 0 = 0 ∧ vec (a * x 0 + d * x 1 + e * x 2) (b * x 1 + f * x 2) (c * x 2) 1 = 0 ∧ vec (a * x 0 + d * x 1 + e * x 2) (b * x 1 + f * x 2) (c * x 2) 2 = 0
  m3 at this; obtain ⟨p, q, r⟩ := this
  --> p : a * x 0 + d * x 1 + e * x 2 = 0;  q : b * x 1 + f * x 2 = 0;  r : c * x 2 = 0
  simp [hc.ne'] at r; simp [r, hb.ne'] at q; simp [r, q, ha.ne'] at p; /-> r : x 2 = 0;  q : x 1 = 0;  p : x 0 = 0 -/ simp [dotv, p, q, r] at hx
lemma PD.det (h : PD A) : 0 < det3 A := h.minors.2.2

lemma lin6 (N : Matrix (Fin 3) (Fin 3) ℝ) (h : N.det ≠ 0) : ∃ L : E6 ≃L[ℝ] E6, (∀ X i, L X i = dot3 (N i 0) (N i 1) (N i 2) X) ∧
    ∀ f : E6 → ℂ, ∫ X, f (L X) = (N.det ^ 2)⁻¹ • ∫ X, f X := by
  let e : ((Fin 3 → ℝ) × (Fin 3 → ℝ)) ≃ₗ[ℝ] E6 := ⟨⟨⟨fun x => WithLp.toLp 2 fun i => ⟨x.1 i, x.2 i⟩, fun _ _ => rfl⟩, fun _ _ => by ext i : 1; /-> x✝¹ : ℝ;  x✝ : (Fin 3 → ℝ) × (Fin 3 → ℝ);  i : Fin 3  ⊢ ({ toFun := fun x => WithLp.toLp 2 fun i => { re := x.1 i, im := x.2 i }, map_add' := ⋯ }.toFun (x✝¹ • x✝)).ofLp i = ((RingHom.id ℝ) x✝¹ • { toFun := fun x => WithLp.toLp 2 fun i => { re := x.1 i, im := x.2 i }, map_add' := ⋯ }.toFun x✝).ofLp i -/ apply Complex.ext <;> simp⟩,
    fun X => (fun i => (X i).re, fun i => (X i).im), fun _ => rfl, fun _ => rfl⟩
  let l : E6 →ₗ[ℝ] E6 := (e : _ →ₗ[ℝ] E6) ∘ₗ (N.toLin'.prodMap N.toLin') ∘ₗ (e.symm : E6 →ₗ[ℝ] _)
  have d : LinearMap.det l = N.det ^ 2 := by rw [LinearMap.det_conj, LinearMap.det_prodMap, LinearMap.det_toLin', pow_two]
  have n : LinearMap.det l ≠ 0 := by rw [d]; /-> ⊢ N.det ^ 2 ≠ 0 -/ positivity
  refine ⟨(l.equivOfDetNeZero n).toContinuousLinearEquiv, fun X i => ?_, fun f => ?_⟩
  --> X : E6;  i : Fin 3
  --> ⊢ ((l.equivOfDetNeZero n).toContinuousLinearEquiv X).ofLp i = dot3 (N i 0) (N i 1) (N i 2) X
  · change (⟨∑ j, N i j * (X j).re, ∑ j, N i j * (X j).im⟩ : ℂ) = _
    --> ⊢ { re := ∑ j, N i j * (X.ofLp j).re, im := ∑ j, N i j * (X.ofLp j).im } = dot3 (N i 0) (N i 1) (N i 2) X
    apply Complex.ext <;> simp [dot3, Fin.sum_univ_three]
  --> f : E6 → ℂ
  --> ⊢ ∫ (X : E6), f ((l.equivOfDetNeZero n).toContinuousLinearEquiv X) = (N.det ^ 2)⁻¹ • ∫ (X : E6), f X
  · refine ((l.equivOfDetNeZero n).toContinuousLinearEquiv.toHomeomorph.measurableEmbedding.integral_map f).symm.trans ?_
    --> ⊢ ∫ (y : E6), f y ∂Measure.map (⇑….toHomeomorph) volume = (N.det ^ 2)⁻¹ • ∫ (X : E6), f X
    change ∫ y, f y ∂(volume.map l) = _
    --> ⊢ ∫ (y : E6), f y ∂Measure.map (⇑l) volume = (N.det ^ 2)⁻¹ • ∫ (X : E6), f X
    rw [Measure.map_linearMap_addHaar_eq_smul_addHaar _ n, integral_smul_measure, d, ENNReal.toReal_ofReal (abs_nonneg _), abs_of_nonneg (by positivity)]

/-- The kinetic energy at the frequency `p`. -/
def KK (p : E6) : ℝ := 4 * π ^ 2 * ‖p‖ ^ 2
lemma KK_nonneg (p) : 0 ≤ KK p := by unfold KK; /-> ⊢ 0 ≤ 4 * π ^ 2 * ‖p‖ ^ 2 -/ positivity
@[fun_prop] lemma KK_tame : Tame KK := by unfold KK; /-> ⊢ Tame fun p => 4 * π ^ 2 * ‖p‖ ^ 2 -/ fun_prop
def dir : Fin 6 → E6 := ![mk3 1 0 0, mk3 .I 0 0, mk3 0 1 0, mk3 0 .I 0, mk3 0 0 1, mk3 0 0 .I]
lemma TT_eq (f X) : TT f X = ∑ i, D f (dir i) X ^ 2 := by simp [Fin.sum_univ_six, dir, TT, t0, t1, t2, add_assoc]
lemma inner6 (X Y : E6) : inner ℝ X Y = ∑ i, ((X i).re * (Y i).re + (X i).im * (Y i).im) := by simp [PiLp.inner_apply, mul_comm]
lemma KK_eq (p) : KK p = ∑ i, (2 * π * inner ℝ p (dir i)) ^ 2 := by simp [Fin.sum_univ_six, dir, KK, inner6, Fin.sum_univ_three, norm6, nsq]; /-> ⊢ 4 * π ^ 2 * ((p.ofLp 0).re ^ 2 + (p.ofLp 0).im ^ 2 + ((p.ofLp 1).re ^ 2 + (p.ofLp 1).im ^ 2) + ((p.ofLp 2).re ^ 2 + (p.ofLp 2).im ^ 2)) = (2 * π * (p.ofLp 0).re) ^ 2 + (2 * π * (p.ofLp 0).im) ^ 2 + (2 * π * (p.ofLp 1).re) ^ 2 + (2 * π * (p.ofLp 1).im) ^ 2 + (2 * π * (p.ofLp 2).re) ^ 2 + (2 * π * (p.ofLp 2).im) ^ 2 -/ ring
def Lap (f : E6 → ℝ) (X : E6) : ℝ := ∑ i, D (D f (dir i)) (dir i) X
def sre (g : SchwartzMap E6 ℂ) (X : E6) : ℝ := (g X).re
lemma sre_S (g) : IsS (sre g) := ⟨g.postcompCLM Complex.reCLM, rfl⟩
lemma D_sre (g v X) : D (sre g) v X = (LineDeriv.lineDerivOp v g X).re := D_of (Complex.reCLM.hasFDerivAt.comp X (g.hasFDerivAt X)) v
lemma IsS.cx {f : E6 → ℝ} (h : IsS f) : ∃ g : SchwartzMap E6 ℂ, ⇑g = fun X => (f X : ℂ) := by obtain ⟨g, rfl⟩ := h; /-> g : SchwartzMap E6 ℝ  ⊢ ∃ g_1, ⇑g_1 = fun X => ↑(g X) -/ exact ⟨g.postcompCLM Complex.ofRealCLM, rfl⟩
lemma D_cx {f : E6 → ℝ} (h : IsS f) {g : SchwartzMap E6 ℂ} (e : ⇑g = fun X => (f X : ℂ)) (v : E6) : ⇑(LineDeriv.lineDerivOp v g) = fun X => (D f v X : ℂ) := by
  ext X; rw [SchwartzMap.lineDerivOp_apply_eq_fderiv, e]; /-> X : E6  ⊢ (fderiv ℝ (fun X => ↑(f X)) X) v = ↑(D f v X) -/ exact congrArg (· v) (Complex.ofRealCLM.hasFDerivAt.comp X (h.sm.has X)).fderiv
lemma ft_deriv (g : SchwartzMap E6 ℂ) (v p : E6) : 𝓕 (LineDeriv.lineDerivOp v g) p = (2 * π * inner ℝ p v : ℝ) * Complex.I * 𝓕 g p := by
  have : (inner ℝ · v).HasTemperateGrowth := by fun_prop
  rw [SchwartzMap.fourier_lineDerivOp_eq]; simp [this]; /-> ⊢ 2 * ↑π * Complex.I * (↑(inner ℝ p v) * (𝓕 g) p) = 2 * ↑π * ↑(inner ℝ p v) * Complex.I * (𝓕 g) p -/ ring
lemma nsq_i (g : SchwartzMap E6 ℂ) : HasInt volume (fun X => ‖g X‖ ^ 2) (∫ X, ‖g X‖ ^ 2) := .of ((g.memLp 2).integrable_norm_pow two_ne_zero)
lemma nsq_ft (g : SchwartzMap E6 ℂ) : HasInt volume (fun p => ‖𝓕 g p‖ ^ 2) (∫ X, ‖g X‖ ^ 2) := (nsq_i (𝓕 g)).congr (fun _ => rfl) g.integral_norm_sq_fourier
lemma kin_ft (g : SchwartzMap E6 ℂ) : HasInt volume (fun p => KK p * ‖𝓕 g p‖ ^ 2) (∑ i, ∫ X, ‖LineDeriv.lineDerivOp (dir i) g X‖ ^ 2) :=
  (HasInt.sum fun i _ => nsq_ft (LineDeriv.lineDerivOp (dir i) g)).congr (fun p => by
    --> ⊢ ∑ i, ‖(𝓕 (LineDeriv.lineDerivOp (dir i) g)) p‖ ^ 2 = KK p * ‖(𝓕 g) p‖ ^ 2
    rw [KK_eq, sum_mul]; refine sum_congr rfl fun i _ => ?_
    --> i : Fin 6;  x✝ : i ∈ univ
    --> ⊢ ‖(𝓕 (LineDeriv.lineDerivOp (dir i) g)) p‖ ^ 2 = (2 * π * inner ℝ p (dir i)) ^ 2 * ‖(𝓕 g) p‖ ^ 2
    rw [ft_deriv, norm_mul, norm_mul, Complex.norm_I, mul_one, Complex.norm_real, mul_pow, norm_eq_abs, sq_abs]) rfl

/-- `f` is a Schwartz function with the real Fourier transform `F`. -/
structure HasFT (f F : E6 → ℝ) : Prop where
  s : IsS f
  eq : ∀ p, 𝓕 (fun X => (f X : ℂ)) p = F p
namespace HasFT
variable {f g F G : E6 → ℝ}
lemma ex (h : HasFT f F) : ∃ g : SchwartzMap E6 ℂ, (⇑g = fun X => (f X : ℂ)) ∧ ∀ p, 𝓕 g p = F p := by
  obtain ⟨g, e⟩ := h.s.cx; /-> g : SchwartzMap E6 ℂ;  e : ⇑g = fun X => ↑(f X) -/ exact ⟨g, e, by rw [SchwartzMap.fourier_coe, e]; /-> ⊢ ∀ (p : E6), 𝓕 (fun X => ↑(f X)) p = ↑(F p) -/ exact h.2⟩
lemma of (g : SchwartzMap E6 ℂ) (e : ∀ X, g X = f X) (h : ∀ p, 𝓕 g p = F p) : HasFT f F :=
  ⟨(sre_S g).congr (by simp [sre, e]), by rw [← funext e]; /-> ⊢ ∀ (p : E6), 𝓕 (⇑g) p = ↑(F p) -/ exact h⟩
lemma dec (h : HasFT f F) : Dec F := by obtain ⟨g, -, e⟩ := h.ex; /-> g : SchwartzMap E6 ℂ;  e : ∀ (p : E6), (𝓕 g) p = ↑(F p) -/ exact (sre_S (𝓕 g)).dec.congr (by simp [sre, e])
lemma add (h : HasFT f F) (k : HasFT g G) : HasFT (fun X => f X + g X) fun p => F p + G p := by
  obtain ⟨a, a1, a2⟩ := h.ex; obtain ⟨b, b1, b2⟩ := k.ex; /-> a : SchwartzMap E6 ℂ;  a1 : ⇑a = fun X => ↑(f X);  a2 : ∀ (p : E6), (𝓕 a) p = ↑(F p);  b : SchwartzMap E6 ℂ;  b1 : ⇑b = fun X => ↑(g X);  b2 : ∀ (p : E6), (𝓕 b) p = ↑(G p) -/ exact .of (a + b) (by simp [a1, b1]) (by simp [a2, b2])
lemma mul (h : HasFT f F) (c : ℝ) : HasFT (fun X => c * f X) fun p => c * F p := by
  obtain ⟨a, a1, a2⟩ := h.ex; /-> a : SchwartzMap E6 ℂ;  a1 : ⇑a = fun X => ↑(f X);  a2 : ∀ (p : E6), (𝓕 a) p = ↑(F p) -/ exact .of ((c : ℂ) • a) (by simp [a1]) (by simp [a2])
lemma sum {ι : Type*} {s : Finset ι} {f F : ι → E6 → ℝ} (h : ∀ i ∈ s, HasFT (f i) (F i)) : HasFT (fun X => ∑ i ∈ s, f i X) fun p => ∑ i ∈ s, F i p := by
  induction s using Finset.cons_induction with
  --> h : ∀ i ∈ ∅, HasFT (f i) (F i)  ⊢ HasFT (fun X => ∑ i ∈ ∅, f i X) fun p => ∑ i ∈ ∅, F i p
  | empty => exact .of 0 (by simp) (by simp)
  --> a : ι;  h✝ : a ∉ s
  --> ih : (∀ i ∈ s, HasFT (f i) (F i)) → HasFT (fun X => ∑ i ∈ s, f i X) fun p => ∑ i ∈ s, F i p
  --> h : ∀ i ∈ cons a s h✝, HasFT (f i) (F i)
  --> ⊢ HasFT (fun X => ∑ i ∈ cons a s h✝, f i X) fun p => ∑ i ∈ cons a s h✝, F i p
  | cons a s _ ih => simp only [sum_cons]; /-> ⊢ HasFT (fun X => f a X + ∑ i ∈ s, f i X) fun p => F a p + ∑ i ∈ s, F i p -/ exact (h a (by simp)).add (ih fun i hi => h i (by simp [hi]))
lemma congr (h : HasFT f F) (a : ∀ X, f X = g X) (b : ∀ p, F p = G p) : HasFT g G := funext a ▸ funext b ▸ h
lemma lap (h : HasFT f F) : HasFT (Lap f) fun p => -KK p * F p := by
  obtain ⟨a, a1, a2⟩ := h.ex
  --> a : SchwartzMap E6 ℂ;  a1 : ⇑a = fun X => ↑(f X);  a2 : ∀ (p : E6), (𝓕 a) p = ↑(F p)
  refine (HasFT.sum (F := fun i p => -(2 * π * inner ℝ p (dir i)) ^ 2 * F p) fun i _ => .of _ (congrFun (D_cx (h.s.d _) (D_cx h.s a1 (dir i)) (dir i))) fun p => ?_).congr
    (fun _ => rfl) fun p => by simp [KK_eq, sum_mul]
  --> i : Fin 6;  x✝ : i ∈ univ;  p : E6
  --> ⊢ (𝓕 (LineDeriv.lineDerivOp (dir i) (LineDeriv.lineDerivOp (dir i) a))) p = ↑(-(2 * π * inner ℝ p (dir i)) ^ 2 * F p)
  rw [ft_deriv, ft_deriv, a2]; generalize 2 * π * inner ℝ p (dir i) = t; push_cast; /-> t : ℝ  ⊢ ↑t * Complex.I * (↑t * Complex.I * ↑(F p)) = -↑t ^ 2 * ↑(F p) -/ linear_combination t ^ 2 * F p * Complex.I_sq
lemma flip (h : HasFT f F) (s : ℕ) : HasFT (fun X => f (BX.flip s X)) fun p => F (BX.flip s p) := by
  obtain ⟨U, e⟩ := flip_iso s; rw [← e]
  --> U : E6 ≃ₗᵢ[ℝ] E6;  e : ⇑U = BX.flip s  ⊢ HasFT (fun X => f (U X)) fun p => F (U p)
  exact ⟨h.s.equiv U.toContinuousLinearEquiv, fun p => (Real.fourier_comp_linearIsometry U (fun X => (f X : ℂ)) p).trans (h.2 _)⟩
lemma pair (h : HasFT f F) (b : SchwartzMap E6 ℂ) : ∫ p, F p * sre (𝓕 b) p = ∫ X, f X * sre b X := by
  obtain ⟨a, a1, a2⟩ := h.ex
  --> a : SchwartzMap E6 ℂ;  a1 : ⇑a = fun X => ↑(f X);  a2 : ∀ (p : E6), (𝓕 a) p = ↑(F p)
  have k (a b : SchwartzMap E6 ℂ) := integral_re (μ := volume) (f := fun X => inner ℂ (a X) (b X)) (by
    --> a1 : ⇑a✝ = fun X => ↑(f X);  a2 : ∀ (p : E6), (𝓕 a✝) p = ↑(F p)
    --> ⊢ Integrable (fun X => inner ℂ (a X) (b X)) volume
    simpa using (b.integrable (μ := volume)).mul_bdd (g := fun X => starRingEnd ℂ (a X)) (by fun_prop) (.of_forall fun X => by simpa using a.norm_le_seminorm ℝ X))
  --> k : ∀ (a b : SchwartzMap E6 ℂ), ∫ (x : E6), RCLike.re (inner ℂ (a x) (b x)) = RCLike.re (∫ (x : E6), inner ℂ (a x) (b x))
  have := k (𝓕 a) (𝓕 b); rw [a.integral_inner_fourier_fourier b, ← k] at this
  --> this : ∫ (x : E6), RCLike.re (inner ℂ ((𝓕 a) x) ((𝓕 b) x)) = ∫ (x : E6), RCLike.re (inner ℂ (a x) (b x))
  simpa [a1, a2, sre, mul_comm] using this
lemma parseval (h : HasFT f F) (k : HasFT g G) : HasInt volume (fun X => f X * g X) (∫ p, F p * G p) := by
  obtain ⟨b, b1, b2⟩ := k.ex; /-> b : SchwartzMap E6 ℂ;  b1 : ⇑b = fun X => ↑(g X);  b2 : ∀ (p : E6), (𝓕 b) p = ↑(G p) -/ exact ⟨(h.s.dec.mul k.s.dec).i.1, by simpa [sre, b1, b2] using (h.pair b).symm⟩
end HasFT

/-- The reserve of kinetic energy controls the residual. -/
theorem reserve_bound {V χ r R : E6 → ℝ} {G : ℝ → ℝ} {bL bH K3 ρ low : ℝ} (hV : Tame V) (hχ : IsS χ) (hr : HasFT r R) (L0 : 0 ≤ bL) (H0 : 0 < bH) (K0 : 0 < K3) (lt : low < ρ)
    (tG : Tame fun p => G (KK p)) (hG : ∀ x, 0 ≤ x → 1 ≤ G x * (ρ - low + bL * x + bH * x * (bH * x) / (bH * x + K3)))
    (h : ∀ u, Sm u → 0 ≤ ∫ X, (1 - bL - bH) * TT χ X + bH * TT u X + K3 * (χ X - u X) ^ 2 + (V X - ρ) * χ X ^ 2) :
    0 ≤ QQ (fun X => V X - low) χ + 2 * (∫ X, r X * χ X) + ∫ p, G (KK p) * R p ^ 2 := by
  obtain ⟨g, eg⟩ := hχ.cx
  --> g : SchwartzMap E6 ℂ;  eg : ⇑g = fun X => ↑(χ X)
  have tm : (fun p => K3 / (bH * KK p + K3)).HasTemperateGrowth := by
    refine (congrArg Function.HasTemperateGrowth (funext fun p => ?_)).mp
      ((Function.hasTemperateGrowth_one_add_norm_sq_rpow E6 (-1)).comp (f := fun p : E6 => √(bH * 4 * π ^ 2 / K3) • p) (by fun_prop))
    --> p : E6
    --> ⊢ ((fun x => (1 + ‖x‖ ^ 2) ^ (-1)) ∘ fun p => √(bH * 4 * π ^ 2 / K3) • p) p = K3 / (bH * KK p + K3)
    rw [Function.comp_apply, rpow_neg_one, norm_smul, mul_pow, norm_eq_abs, sq_abs, sq_sqrt (by positivity), KK]; field_simp; /-> ⊢ bH * 4 * π ^ 2 * ‖p‖ ^ 2 + K3 = K3 + bH * 4 * π ^ 2 * ‖p‖ ^ 2 -/ ring
  obtain ⟨w, ew⟩ : ∃ w : SchwartzMap E6 ℂ, ∀ p, 𝓕 w p = (K3 / (bH * KK p + K3)) • 𝓕 g p :=
    ⟨𝓕⁻ (SchwartzMap.smulLeftCLM ℂ (fun p => K3 / (bH * KK p + K3)) (𝓕 g)), fun p => by rw [fourier_fourierInv_eq, SchwartzMap.smulLeftCLM_apply_apply tm]⟩
  have sw := (sre_S w).sm
  --> sw : Sm (sre w)
  have kin (g : SchwartzMap E6 ℂ) := HasInt.sum (s := univ) fun i _ => nsq_i (LineDeriv.lineDerivOp (dir i) g)
  --> kin : ∀ (g : SchwartzMap E6 ℂ), HasInt volume (fun x => ∑ i, ‖(LineDeriv.lineDerivOp (dir i) g) x‖ ^ 2) (∑ i, ∫ (X : E6), ‖(LineDeriv.lineDerivOp (dir i) g) X‖ ^ 2)
  have a := (((((((hχ.sm.TT.cmul (1 - bL - bH)).add (sw.TT.cmul bH)).add ((hχ.sm.sub sw).dec.sq.cmul K3)).add ((hV.sub (.const ρ)).dec hχ.dec.sq)).i.add
    ((kin g).mul (bL + bH))).add ((nsq_i g).mul (ρ - low)))).le (((QQ_i (hV.sub (.const low)) hχ.sm).add ((kin w).mul bH)).add ((nsq_i (g - w)).mul K3)) fun X => by
      --> X : E6
      --> ⊢ (1 - bL - bH) * TT χ X + bH * TT (sre w) X + K3 * (χ X - sre w X) ^ 2 + (V X - ρ) * χ X ^ 2 + (bL + bH) * ∑ i, ‖(LineDeriv.lineDerivOp (dir i) g) X‖ ^ 2 + (ρ - low) * ‖g X‖ ^ 2 ≤ TT χ X + (V X - low) * χ X ^ 2 + bH * ∑ i, ‖(LineDeriv.lineDerivOp (dir i) w) X‖ ^ 2 + K3 * ‖(g - w) X‖ ^ 2
      have p : TT (sre w) X ≤ ∑ i, ‖LineDeriv.lineDerivOp (dir i) w X‖ ^ 2 := by
        rw [TT_eq]; /-> ⊢ ∑ i, D (sre w) (dir i) X ^ 2 ≤ ∑ i, ‖(LineDeriv.lineDerivOp (dir i) w) X‖ ^ 2 -/ exact sum_le_sum fun i _ => by rw [D_sre, nsq]; /-> i : Fin 6;  x✝ : i ∈ univ  ⊢ ((LineDeriv.lineDerivOp (dir i) w) X).re ^ 2 ≤ ((LineDeriv.lineDerivOp (dir i) w) X).re ^ 2 + ((LineDeriv.lineDerivOp (dir i) w) X).im ^ 2 -/ exact le_add_of_nonneg_right (sq_nonneg _)
      have q : (χ X - sre w X) ^ 2 ≤ ‖(g - w) X‖ ^ 2 := by simp [nsq, eg, sre, sq_nonneg]
      simp only [D_cx hχ eg, eg, Complex.norm_real, norm_eq_abs, sq_abs, ← TT_eq]
      --> ⊢ … + (bL + bH) * TT χ X + (ρ - low) * χ X ^ 2 ≤ …
      linear_combination bH * p + K3 * q
  --> a : ((∫ (x : E6), (1 - bL - bH) * TT χ x + bH * TT (sre w) x + K3 * (χ x - sre w x) ^ 2 + (V x - ρ) * χ x ^ 2) + (bL + bH) * ∑ i, ∫ (X : E6), ‖(LineDeriv.lineDerivOp (dir i) g) X‖ ^ 2) + (ρ - low) * ∫ (X : E6), ‖g X‖ ^ 2 ≤ (QQ (fun x => V x - low) χ + bH * ∑ i, ∫ (X : E6), ‖(LineDeriv.lineDerivOp (dir i) w) X‖ ^ 2) + K3 * ∫ (X : E6), ‖(g - w) X‖ ^ 2
  have b := (((kin_ft w).mul bH).add ((nsq_ft (g - w)).mul K3)).le (((((kin_ft g).mul (bL + bH)).add ((nsq_ft g).mul (ρ - low))).add
    ((hr.dec.mul (sre_S (𝓕 g)).dec).i.mul 2)).add (tG.dec hr.dec.sq).i) fun p => by
      --> p : E6
      --> ⊢ bH * (KK p * ‖(𝓕 w) p‖ ^ 2) + K3 * ‖(𝓕 (g - w)) p‖ ^ 2 ≤ (bL + bH) * (KK p * ‖(𝓕 g) p‖ ^ 2) + (ρ - low) * ‖(𝓕 g) p‖ ^ 2 + 2 * (R p * sre (𝓕 g) p) + G (KK p) * R p ^ 2
      have x0 := KK_nonneg p; have c := hG _ x0; have := sub_pos.2 lt
      --> x0 : 0 ≤ KK p;  c : 1 ≤ G (KK p) * (ρ - low + bL * KK p + bH * KK p * (bH * KK p) / (bH * KK p + K3))
      --> this : 0 < ρ - low
      have e : 𝓕 (g - w) p = (1 - K3 / (bH * KK p + K3)) • 𝓕 g p := by rw [sub_smul, ← ew]; /-> ⊢ (𝓕 (g - w)) p = 1 • (𝓕 g) p - (𝓕 w) p -/ simp [sub_eq_add_neg]
      simp only [e, ew, norm_smul, mul_pow, norm_eq_abs, sq_abs]
      --> ⊢ bH * (KK p * ((K3 / (bH * KK p + K3)) ^ 2 * ‖(𝓕 g) p‖ ^ 2)) + K3 * ((1 - K3 / (bH * KK p + K3)) ^ 2 * ‖(𝓕 g) p‖ ^ 2) ≤ …
      generalize KK p = x at *
      --> x : ℝ;  x0 : 0 ≤ x;  c : 1 ≤ G x * (ρ - low + bL * x + bH * x * (bH * x) / (bH * x + K3))
      --> e : (𝓕 (g - w)) p = (1 - K3 / (bH * x + K3)) • (𝓕 g) p
      --> ⊢ bH * (x * ((K3 / (bH * x + K3)) ^ 2 * ‖(𝓕 g) p‖ ^ 2)) + K3 * ((1 - K3 / (bH * x + K3)) ^ 2 * ‖(𝓕 g) p‖ ^ 2) ≤ (bL + bH) * (x * ‖(𝓕 g) p‖ ^ 2) + (ρ - low) * ‖(𝓕 g) p‖ ^ 2 + 2 * (R p * sre (𝓕 g) p) + G x * R p ^ 2
      have ω0 : 0 < ρ - low + bL * x + bH * x * (bH * x) / (bH * x + K3) := by positivity
      have e1 : ρ - low + bL * x + bH * x * (bH * x) / (bH * x + K3) = (bL + bH) * x + (ρ - low) - bH * x * (K3 / (bH * x + K3)) ^ 2 - K3 * (1 - K3 / (bH * x + K3)) ^ 2 := by
        field_simp; /-> ⊢ (x * bH + K3) * ((ρ - low + bL * x) * (x * bH + K3) + x ^ 2 * bH ^ 2) = (x * bH + K3) ^ 2 * (x * (bL + bH) + (ρ - low)) - x * bH * K3 ^ 2 - K3 * (x * bH + K3 - K3) ^ 2 -/ ring
      generalize ρ - low + bL * x + bH * x * (bH * x) / (bH * x + K3) = ω at *
      --> ω : ℝ;  c : 1 ≤ G x * ω;  ω0 : 0 < ω
      --> e1 : ω = (bL + bH) * x + (ρ - low) - bH * x * (K3 / (bH * x + K3)) ^ 2 - K3 * (1 - K3 / (bH * x + K3)) ^ 2
      have q : sre (𝓕 g) p ^ 2 ≤ ‖𝓕 g p‖ ^ 2 := by simp [nsq, sre, sq_nonneg]
      linear_combination amgm ω0 (-R p) (sre (𝓕 g) p) + ω * q + R p ^ 2 * (inv_le_iff_one_le_mul₀ ω0).2 c + ‖𝓕 g p‖ ^ 2 * e1
  --> b : (bH * ∑ i, ∫ (X : E6), ‖(LineDeriv.lineDerivOp (dir i) w) X‖ ^ 2) + K3 * ∫ (X : E6), ‖(g - w) X‖ ^ 2 ≤ ((((bL + bH) * ∑ i, ∫ (X : E6), ‖(LineDeriv.lineDerivOp (dir i) g) X‖ ^ 2) + (ρ - low) * ∫ (X : E6), ‖g X‖ ^ 2) + 2 * ∫ (x : E6), R x * sre (𝓕 g) x) + ∫ (x : E6), G (KK x) * R x ^ 2
  rw [hr.pair, show sre g = χ by ext; simp [sre, eg]] at b
  --> b : … ≤ (… + 2 * ∫ (X : E6), r X * χ X) + ∫ (x : E6), G (KK x) * R x ^ 2
  linarith [h _ sw]

def gh (A : ℕ → ℝ) (p : E6) : ℝ := exp (-π ^ 2 * Q6 A p)
/-- The Gaussian whose matrix is the inverse of `A`. -/
def gg (A : ℕ → ℝ) (X : E6) : ℝ := (π ^ 3 * det3 A)⁻¹ * exp (-Q6 (inv3 A) X)
lemma Q6_inv (A X) : Q6 (inv3 A) X = Q6 (adj3 A) X / det3 A := by simp only [Q6, qf, dotv, mulv, inv3]; simp; ring
lemma gg_ft (h : PD A) : HasFT (gg A) (gh A) := by
  obtain ⟨a, b, c, d, e, f, ha, hb, hc, E⟩ := cholesky h.minors
  --> a b c d e f : ℝ;  ha : 0 < a;  hb : 0 < b;  hc : 0 < c
  --> E : A 0 = a ^ 2 ∧ A 1 = d ^ 2 + b ^ 2 ∧ A 2 = e ^ 2 + f ^ 2 + c ^ 2 ∧ A 3 = a * d ∧ A 4 = a * e ∧ A 5 = d * e + b * f
  have dN : (!![a, 0, 0; d, b, 0; e, f, c]).det = a * b * c := by simp [Matrix.det_fin_three]
  have dA : det3 A = (a * b * c) ^ 2 := by m3; simp only [E]; /-> ⊢ a ^ 2 * ((d ^ 2 + b ^ 2) * (e ^ 2 + f ^ 2 + c ^ 2) - (d * e + b * f) * (d * e + b * f)) + a * d * (a * e * (d * e + b * f) - a * d * (e ^ 2 + f ^ 2 + c ^ 2)) + a * e * (a * d * (d * e + b * f) - a * e * (d ^ 2 + b ^ 2)) = (a * b * c) ^ 2 -/ ring
  obtain ⟨L, hL, iL⟩ := lin6 !![a, 0, 0; d, b, 0; e, f, c] (by rw [dN]; /-> ⊢ a * b * c ≠ 0 -/ positivity)
  --> L : E6 ≃L[ℝ] E6
  --> hL : ∀ (X : E6) (i : Fin 3), (L X).ofLp i = dot3 (!![a, 0, 0; d, b, 0; e, f, c] i 0) (!![a, 0, 0; d, b, 0; e, f, c] i 1) (!![a, 0, 0; d, b, 0; e, f, c] i 2) X
  --> iL : ∀ (f_1 : E6 → ℂ), ∫ (X : E6), f_1 (L X) = (!![a, 0, 0; d, b, 0; e, f, c].det ^ 2)⁻¹ • ∫ (X : E6), f_1 X
  have q (Y) : Q6 (inv3 A) (L Y) = ‖Y‖ ^ 2 := by
    rw [Q6_inv, div_eq_iff h.det.ne', dA]; m3; simp [E, hL, dot3, norm6, nsq]; ring
  refine ⟨(((IsS.gauss (f := fun Y : E6 => -‖Y‖ ^ 2) (by fun_prop) one_pos (by simp)).equiv L.symm).cmul (π ^ 3 * det3 A)⁻¹).congr fun X => by simp only [gg, ← q, L.apply_symm_apply], fun p => ?_⟩
  --> p : E6  ⊢ 𝓕 (fun X => ↑(gg A X)) p = ↑(gh A p)
  obtain ⟨w, w1, w2⟩ : ∃ w : E6, ‖w‖ ^ 2 = Q6 A p ∧ ∀ Y, inner ℝ (L Y) p = inner ℝ w Y := ⟨mk3 (dot3 a d e p) (dot3 0 b f p) (dot3 0 0 c p),
    by m3; simp [E, dot3, norm6, nsq, -Complex.norm_mul, -norm_mul]; ring, fun Y => by simp [inner6, Fin.sum_univ_three, hL, dot3]; /-> Y : E6  ⊢ (long) -/ ring⟩
  rw [dN, ← dA] at iL
  --> iL : ∀ (f : E6 → ℂ), ∫ (X : E6), f (L X) = (det3 A)⁻¹ • ∫ (X : E6), f X
  rw [Real.fourier_eq', ← (eq_inv_smul_iff₀ h.det.ne').1 (iL _)]
  --> ⊢ det3 A • ∫ (X : E6), Complex.exp (↑(-2 * π * inner ℝ (L X) p) * Complex.I) • ↑(gg A (L X)) = ↑(gh A p)
  have := GaussianFourier.integral_cexp_neg_mul_sq_norm_add (b := 1) (by simp) (-2 * π * Complex.I) w
  --> this : ∫ (v : E6), Complex.exp (-1 * ↑‖v‖ ^ 2 + -2 * ↑π * Complex.I * ↑(inner ℝ w v)) = (↑π / 1) ^ (↑(Module.finrank ℝ E6) / 2) * Complex.exp ((-2 * ↑π * Complex.I) ^ 2 * ↑‖w‖ ^ 2 / (4 * 1))
  have n : (det3 A : ℂ) ≠ 0 := by exact_mod_cast h.det.ne'
  calc _ = det3 A • (((π ^ 3 * det3 A)⁻¹ : ℂ) * ∫ v : E6, Complex.exp (-1 * ‖v‖ ^ 2 + -2 * π * Complex.I * inner ℝ w v)) := by
        rw [← integral_const_mul]; congr 2; ext Y; simp only [gg, q, w2, Complex.exp_add, smul_eq_mul]; push_cast; /-> Y : E6  ⊢ Complex.exp (-2 * ↑π * ↑(inner ℝ w Y) * Complex.I) * ((↑π ^ 3 * ↑(det3 A))⁻¹ * Complex.exp (-↑‖Y‖ ^ 2)) = (↑π ^ 3 * ↑(det3 A))⁻¹ * (Complex.exp (-1 * ↑‖Y‖ ^ 2) * Complex.exp (-2 * ↑π * Complex.I * ↑(inner ℝ w Y))) -/ ring_nf
    _ = _ := by
      rw [this, dim6, gh, ← w1]; push_cast; rw [show (6 / 2 : ℂ) = (3 : ℕ) by norm_num, Complex.cpow_natCast, mul_pow, Complex.I_sq, Complex.real_smul]
      --> ⊢ ↑(det3 A) * ((↑π ^ 3 * ↑(det3 A))⁻¹ * ((↑π / 1) ^ 3 * Complex.exp ((-2 * ↑π) ^ 2 * -1 * ↑‖w‖ ^ 2 / (4 * 1)))) = Complex.exp (-↑π ^ 2 * ↑‖w‖ ^ 2)
      field_simp; congr 1; /-> ⊢ -(↑π ^ 2 * 2 ^ 2 * ↑‖w‖ ^ 2 / 4) = -(↑π ^ 2 * ↑‖w‖ ^ 2) -/ ring

/-- The integral of `gh M`. -/
def SS (M : ℕ → ℝ) : ℝ := (π ^ 3)⁻¹ * (1 / det3 M)
lemma PD.SS (h : PD A) : 0 < SS A := by have := h.det; unfold BX.SS; /-> this : 0 < det3 A  ⊢ 0 < (π ^ 3)⁻¹ * (1 / det3 A) -/ positivity
lemma gh_int (h : PD A) : ∫ p, gh A p = SS A := by
  obtain ⟨g, a, b⟩ := (gg_ft h).ex
  --> g : SchwartzMap E6 ℂ;  a : ⇑g = fun X => ↑(gg A X);  b : ∀ (p : E6), (𝓕 g) p = ↑(gh A p)
  have : 𝓕⁻ (𝓕 g) 0 = g 0 := by rw [fourierInv_fourier_eq]
  rw [SchwartzMap.fourierInv_coe, Real.fourierInv_eq] at this
  --> this : ∫ (v : E6), 𝐞 (inner ℝ v 0) • (𝓕 g) v = g 0
  simp only [inner_zero_right, AddChar.map_zero_eq_one, one_smul, a, b, integral_complex_ofReal, Complex.ofReal_inj] at this
  --> this : ∫ (x : E6), gh A x = gg A 0
  rw [this]; /-> ⊢ gg A 0 = SS A -/ simp [gg, SS, Q6, qf, dotv, vec, mul_comm]
def kin (M : ℕ → ℝ) : ℝ := 4 * (inv3 M 0 + inv3 M 1 + inv3 M 2)
def kin2 (Z : ℕ → ℝ) : ℝ := 16 * (Z 0 * Z 0 + Z 1 * Z 1 + Z 2 * Z 2 + 2 * (Z 3 * Z 3 + Z 4 * Z 4 + Z 5 * Z 5))
lemma gh_plus (A t p) : gh (plus A (4 * t)) p = exp (-t * KK p) * gh A p := by
  simp only [gh, ← exp_add, KK, norm6, nsq]; congr 1; m3; ring
lemma gh_mom (h : PD A) : ∫ p, KK p * gh A p = SS A * kin A ∧ ∫ p, KK p ^ 2 * gh A p = SS A * (kin A ^ 2 + kin2 (inv3 A)) := by
  let m (n : ℕ) (t : ℝ) := ∫ p, KK p ^ n * gh (plus A (4 * t)) p
  have op {t : ℝ} (h : PD (plus A (4 * t))) : ∀ᶠ t in 𝓝 t, PD (plus A (4 * t)) := by
    have k {f : ℝ → ℝ} (c : Continuous f) (h : 0 < f t) : ∀ᶠ t in 𝓝 t, 0 < f t := (c.tendsto t).eventually_const_lt h
    filter_upwards [k (f := fun t => plus A (4 * t) 0) (by m3; fun_prop) h.minors.1, k (f := fun t => adj3 (plus A (4 * t)) 2) (by m3; fun_prop) h.minors.2.1,
      k (f := fun t => det3 (plus A (4 * t))) (by m3; fun_prop) h.det] with t a b c using .of_minors ⟨a, b, c⟩
  have i (n) {t : ℝ} (h : PD (plus A (4 * t))) := ((KK_tame.pow n).dec (gg_ft h).dec).i.1
  --> i : ∀ (n : ℕ) {t : ℝ}, PD (plus A (4 * t)) → Integrable (fun x => KK x ^ n * gh (plus A (4 * t)) x) volume
  have der (n) {t : ℝ} (h : PD (plus A (4 * t))) : HasDerivAt (m n) (-m (n + 1) t) t := by
    obtain ⟨s, st, hs⟩ := (op h).exists_lt
    --> s : ℝ;  st : s < t;  hs : PD (plus A (4 * s))
    simp only [m, ← integral_neg]
    --> ⊢ HasDerivAt (fun t => ∫ (p : E6), KK p ^ n * gh (plus A (4 * t)) p) (∫ (a : E6), -(KK a ^ (n + 1) * gh (plus A (4 * t)) a)) t
    refine (hasDerivAt_integral_of_dominated_loc_of_deriv_le (F' := fun t p => -(KK p ^ (n + 1) * gh (plus A (4 * t)) p)) (Ici_mem_nhds st) ((op h).mono fun t h => (i n h).1)
      (i n h) (i (n + 1) h).neg.1 (.of_forall fun p t (ht : s ≤ t) => ?_) (i (n + 1) hs) (.of_forall fun p t _ => ?_)).2 <;> simp only [gh_plus]
    --> h : PD (plus A (4 * t✝));  st : s < t✝;  p : E6;  ht : s ≤ t
    --> ⊢ ‖-(KK p ^ (n + 1) * (rexp (-t * KK p) * gh A p))‖ ≤ KK p ^ (n + 1) * (rexp (-s * KK p) * gh A p)
    · have := KK_nonneg p; unfold gh; rw [norm_neg, norm_of_nonneg (by positivity)]; /-> this : 0 ≤ KK p  ⊢ KK p ^ (n + 1) * (rexp (-t * KK p) * rexp (-π ^ 2 * Q6 A p)) ≤ KK p ^ (n + 1) * (rexp (-s * KK p) * rexp (-π ^ 2 * Q6 A p)) -/ gcongr
    --> h : PD (plus A (4 * t✝));  st : s < t✝;  p : E6;  x✝ : t ∈ Set.Ici s
    --> ⊢ HasDerivAt (fun x => KK p ^ n * (rexp (-x * KK p) * gh A p)) (-(KK p ^ (n + 1) * (rexp (-t * KK p) * gh A p))) t
    · exact ((((hasDerivAt_neg' t).mul_const _).exp.mul_const _).const_mul _).congr_deriv (by ring)
  obtain ⟨a, ha⟩ : ∃ a, a = adj3 A 0 + adj3 A 1 + adj3 A 2 := ⟨_, rfl⟩
  obtain ⟨b, hb⟩ : ∃ b, b = A 0 + A 1 + A 2 := ⟨_, rfl⟩
  have dd (t : ℝ) : HasDerivAt (fun t => det3 (plus A (4 * t))) (4 * a + 32 * b * t + 192 * t ^ 2) t := by
    rw [show (fun t => det3 (plus A (4 * t))) = fun t => det3 A + 4 * a * t + 16 * b * t ^ 2 + 64 * t ^ 3 by ext t; rw [ha, hb]; m3; /-> ⊢ (A 0 + 4 * t) * ((A 1 + 4 * t) * (A 2 + 4 * t) - A 5 * A 5) + A 3 * (A 4 * A 5 - A 3 * (A 2 + 4 * t)) + A 4 * (A 3 * A 5 - A 4 * (A 1 + 4 * t)) = A 0 * (A 1 * A 2 - A 5 * A 5) + A 3 * (A 4 * A 5 - A 3 * A 2) + A 4 * (A 3 * A 5 - A 4 * A 1) + 4 * (A 1 * A 2 - A 5 * A 5 + (A 0 * A 2 - A 4 * A 4) + (A 0 * A 1 - A 3 * A 3)) * t + 16 * (A 0 + A 1 + A 2) * t ^ 2 + 64 * t ^ 3 -/ ring]
    --> ⊢ HasDerivAt (fun t => det3 A + 4 * a * t + 16 * b * t ^ 2 + 64 * t ^ 3) (4 * a + 32 * b * t + 192 * t ^ 2) t
    exact (((((hasDerivAt_id' t).const_mul _).const_add _).add ((hasDerivAt_pow 2 t).const_mul _)).add ((hasDerivAt_pow 3 t).const_mul _)).congr_deriv (by norm_num; /-> ⊢ 4 * a + 16 * b * (2 * t) + 64 * (3 * t ^ 2) = 4 * a + 32 * b * t + 192 * t ^ 2 -/ ring)
  have m1 {t : ℝ} (h : PD (plus A (4 * t))) : m 1 t = (π ^ 3)⁻¹ * ((4 * a + 32 * b * t + 192 * t ^ 2) / det3 (plus A (4 * t)) ^ 2) := by
    have := (der 0 h).unique ((((dd t).fun_inv h.det.ne').const_mul (π ^ 3)⁻¹).congr_of_eventuallyEq ((op h).mono fun t h => by simp [m, gh_int h, SS]))
    --> this : -m (0 + 1) t = (π ^ 3)⁻¹ * (-(4 * a + 32 * b * t + 192 * t ^ 2) / det3 (plus A (4 * t)) ^ 2)
    linear_combination -this
  have z : plus A (4 * 0) = A := by ext; /-> x✝ : ℕ  ⊢ plus A (4 * 0) x✝ = A x✝ -/ simp [plus]
  have h0 : PD (plus A (4 * 0)) := by rwa [z]
  have m2 := (der 1 h0).unique (((((((hasDerivAt_id' (0 : ℝ)).const_mul (32 * b)).const_add (4 * a)).fun_add ((hasDerivAt_pow 2 (0 : ℝ)).const_mul 192)).fun_div ((dd 0).fun_pow 2)
    (pow_pos h0.det 2).ne').const_mul (π ^ 3)⁻¹).congr_of_eventuallyEq ((op h0).mono fun t h => m1 h))
  --> m2 : -m (1 + 1) 0 = (π ^ 3)⁻¹ * (((32 * b * 1 + 192 * (↑2 * 0 ^ (2 - 1))) * det3 (plus A (4 * 0)) ^ 2 - (4 * a + 32 * b * 0 + 192 * 0 ^ 2) * (↑2 * det3 (plus A (4 * 0)) ^ (2 - 1) * (4 * a + 32 * b * 0 + 192 * 0 ^ 2))) / (det3 (plus A (4 * 0)) ^ 2) ^ 2)
  have m1 := m1 h0; have d0 := h.det
  --> m1 : m 1 0 = (π ^ 3)⁻¹ * ((4 * a + 32 * b * 0 + 192 * 0 ^ 2) / det3 (plus A (4 * 0)) ^ 2)
  --> d0 : 0 < det3 A
  simp only [m, z, pow_one, neg_eq_iff_eq_neg] at m1 m2
  --> m1 : ∫ (p : E6), KK p * gh A p = (π ^ 3)⁻¹ * ((4 * a + 32 * b * 0 + 192 * 0 ^ 2) / det3 A ^ 2)
  --> m2 : ∫ (p : E6), KK p ^ (1 + 1) * gh A p = -((π ^ 3)⁻¹ * ((… * det3 A ^ 2 - (4 * a + 32 * b * 0 + 192 * 0 ^ 2) * (↑2 * det3 A ^ (2 - 1) * (4 * a + 32 * b * 0 + 192 * 0 ^ 2))) / (det3 A ^ 2) ^ 2))
  have k1 : kin A = 4 * a / det3 A := by simp only [kin, inv3, ha]; /-> ⊢ 4 * (adj3 A 0 * (1 / det3 A) + adj3 A 1 * (1 / det3 A) + adj3 A 2 * (1 / det3 A)) = 4 * (adj3 A 0 + adj3 A 1 + adj3 A 2) / det3 A -/ ring
  have k2 : kin2 (inv3 A) = 16 * (a ^ 2 - 2 * b * det3 A) / det3 A ^ 2 := by
    rw [show 16 * (a ^ 2 - 2 * b * det3 A) = kin2 (adj3 A) by rw [ha, hb, kin2]; m3; ring]; simp only [kin2, inv3]; ring
  rw [m1, m2, k1, k2, SS]; constructor <;> norm_num <;> field_simp; /-> ⊢ -(32 * b * det3 A - 4 ^ 2 * a ^ 2 * 2) = 4 ^ 2 * a ^ 2 + 16 * (a ^ 2 - b * det3 A * 2) -/ ring

/-- Multiplying `gg A` by `exp (-s |w·X|²)` gives a multiple of `gg (up A w s)`. -/
def up (A w : ℕ → ℝ) (s : ℝ) (k : ℕ) : ℝ := A k - s / (1 + qf A w * s) * outer (mulv A w) k
lemma PD.up (h : PD A) (w) {s : ℝ} (hs : 0 ≤ s) : PD (up A w s) := fun x hx => by
  --> ⊢ 0 < qf (BX.up A w s) x
  have a := h.nonneg w
  --> a : 0 ≤ qf A w
  have k0 : 0 ≤ s / (1 + qf A w * s) := by positivity
  have k1 : s / (1 + qf A w * s) * qf A w < 1 := by rw [div_mul_eq_mul_div, div_lt_one (by positivity)]; /-> ⊢ s * qf A w < 1 + qf A w * s -/ linarith
  unfold BX.up; generalize s / (1 + qf A w * s) = κ at k0 k1
  --> κ : ℝ;  k0 : 0 ≤ κ;  k1 : κ * qf A w < 1  ⊢ 0 < qf (fun k => A k - κ * outer (mulv A w) k) x
  obtain ⟨y, hy⟩ : ∃ y, y = dotv (mulv A w) x := ⟨_, rfl⟩
  have b : 0 ≤ qf A x - κ * y ^ 2 * (2 - κ * qf A w) := (h.nonneg fun r => x r - κ * y * w r).trans_eq (by rw [hy]; m3; ring)
  refine lt_of_lt_of_eq (b := qf A x - κ * y ^ 2) ?_ (by rw [hy]; m3; ring)
  --> ⊢ 0 < qf A x - κ * y ^ 2
  have := h x hx; by_contra n; /-> this : 0 < qf A x;  n : ¬0 < qf A x - κ * y ^ 2  ⊢ False -/ nlinarith
lemma gg_up (h : PD A) (w) {s : ℝ} (hs : 0 ≤ s) (X) : exp (-s * ‖dot3 (w 0) (w 1) (w 2) X‖ ^ 2) * gg A X = (1 + qf A w * s)⁻¹ * gg (up A w s) X := by
  have a := h.nonneg w; have d := h.det
  --> a : 0 ≤ qf A w;  d : 0 < det3 A
  have e1 (κ) : det3 (fun k => A k - κ * outer (mulv A w) k) = det3 A * (1 - κ * qf A w) := by m3; ring
  have e2 (κ x) : qf (adj3 fun k => A k - κ * outer (mulv A w) k) x = (1 - κ * qf A w) * qf (adj3 A) x + κ * det3 A * dotv w x ^ 2 := by m3; ring
  have e3 : 1 - s / (1 + qf A w * s) * qf A w = (1 + qf A w * s)⁻¹ := by field_simp; /-> ⊢ 1 + s * qf A w - s * qf A w = 1 -/ ring
  unfold up; rw [gg, gg, Q6_inv, Q6_inv, Q6, Q6, e1, e2, e2, e3, mul_left_comm, ← exp_add, ← mul_assoc]
  congr 1; field_simp; congr 1; simp [dot3, nsq, dotv, vec]; field_simp; ring
def fm (s : ℕ) (A : ℕ → ℝ) (k : ℕ) : ℝ := (if k < 3 then 1 else if k = 3 then sa s * sb s else if k = 4 then sb s else sa s) * A k
lemma fm_zero (A) : fm 0 A = A := by ext; /-> x✝ : ℕ  ⊢ fm 0 A x✝ = A x✝ -/ simp [fm, sa, sb]
lemma sab (s) : (sa s = 1 ∨ sa s = -1) ∧ (sb s = 1 ∨ sb s = -1) := by unfold sa sb; /-> ⊢ ((if s % 2 = 0 then 1 else -1) = 1 ∨ (if s % 2 = 0 then 1 else -1) = -1) ∧ ((if s < 2 then 1 else -1) = 1 ∨ (if s < 2 then 1 else -1) = -1) -/ split_ifs <;> simp
lemma fm_det (s A) : det3 (fm s A) = det3 A := by m3; /-> ⊢ fm s A 0 * (fm s A 1 * fm s A 2 - fm s A 5 * fm s A 5) + fm s A 3 * (fm s A 4 * fm s A 5 - fm s A 3 * fm s A 2) + fm s A 4 * (fm s A 3 * fm s A 5 - fm s A 4 * fm s A 1) = A 0 * (A 1 * A 2 - A 5 * A 5) + A 3 * (A 4 * A 5 - A 3 * A 2) + A 4 * (A 3 * A 5 - A 4 * A 1) -/ rcases sab s with ⟨a | a, b | b⟩ <;> simp [fm, a, b] <;> ring
lemma PD.fm (h : PD A) (s) : PD (fm s A) := .of_minors (by
  --> ⊢ 0 < BX.fm s A 0 ∧ 0 < adj3 (BX.fm s A) 2 ∧ 0 < det3 (BX.fm s A)
  have := h.minors; rw [fm_det]; /-> this : 0 < A 0 ∧ 0 < adj3 A 2 ∧ 0 < det3 A  ⊢ 0 < BX.fm s A 0 ∧ 0 < adj3 (BX.fm s A) 2 ∧ 0 < det3 A -/ rcases sab s with ⟨a | a, b | b⟩ <;> simpa [BX.fm, adj3, a, b] using this)
lemma gg_flip (s A X) : gg A (flip s X) = gg (fm s A) X := by
  rw [gg, gg, Q6_inv, Q6_inv, fm_det]; congr 4; m3
  rcases sab s with ⟨a | a, b | b⟩ <;> simp [fm, flip, rot, a, b] <;> ring
lemma Lap_flip {f : E6 → ℝ} (h : IsS f) (s X) : Lap (fun X => f (flip s X)) X = Lap f (flip s X) := by
  obtain ⟨U, e⟩ := flip_iso s
  --> U : E6 ≃ₗᵢ[ℝ] E6;  e : ⇑U = flip s
  have d {f : E6 → ℝ} (h : IsS f) (v) : D (fun X => f (flip s X)) v = fun X => D f (flip s v) (flip s X) := e ▸ funext (D_equiv h.sm.cd U.toContinuousLinearEquiv v)
  refine sum_congr rfl fun i _ => ?_
  --> i : Fin 6;  x✝ : i ∈ univ
  --> ⊢ D (D (fun X => f (flip s X)) (dir i)) (dir i) X = D (D f (dir i)) (dir i) (flip s X)
  rw [d h, d (h.d _)]
  --> ⊢ (fun X => D (D f (flip s (dir i))) (flip s (dir i)) (flip s X)) X = D (D f (dir i)) (dir i) (flip s X)
  have : flip s (dir i) = dir i ∨ flip s (dir i) = (-1 : ℝ) • dir i := by
    have n (a b c) : -mk3 a b c = mk3 (-a) (-b) (-c) := by apply ext3 <;> simp
    rcases sab s with ⟨a | a, b | b⟩ <;> fin_cases i <;> simp [dir, flip, rot, a, b, n]
  rcases this with k | k <;> rw [k]
  --> k : flip s (dir i) = -1 • dir i
  --> ⊢ (fun X => D (D f (-1 • dir i)) (-1 • dir i) (flip s X)) X = D (D f (dir i)) (dir i) (flip s X)
  simp only [D_vsmul, funext (D_vsmul f _ _), D_cmul (h.d _).sm]; /-> ⊢ -1 * (-1 * D (D f (dir i)) (dir i) (flip s X)) = D (D f (dir i)) (dir i) (flip s X) -/ ring
end BX
end

/-! ## Matrix elements of the Hamiltonian and of the residual -/
noncomputable section
namespace BX
open Finset Real Filter Topology FourierTransform
variable {A B M w w' : ℕ → ℝ} {τ d d' t : ℝ}

def add3 (A B : ℕ → ℝ) (τ : ℝ) : ℕ → ℝ := plus (fun k => A k + B k) τ
lemma add3_comm (A B τ) : add3 A B τ = add3 B A τ := by simp only [add3, add_comm]
lemma PD.add (a : PD A) (b : PD B) (h : 0 ≤ τ) : PD (add3 A B τ) := fun x hx =>
  (add_pos_of_pos_of_nonneg (add_pos (a x hx) (b x hx)) (mul_nonneg h hx.le)).trans_eq (by unfold add3; m3; ring)
def zv (M A w : ℕ → ℝ) : ℕ → ℝ := mulv (inv3 M) (mulv A w)
/-- The variance of `w·X`, where `X` has the Gaussian `A` and is joined to the Gaussian `B` by a heat kernel. -/
def va (M A B : ℕ → ℝ) (τ : ℝ) (w : ℕ → ℝ) : ℝ := dotv (zv M A w) fun r => mulv B w r + τ * w r
lemma mulv_inv (M x r) : mulv (inv3 M) x r = mulv (adj3 M) x r / det3 M := by simp only [mulv, inv3]; split_ifs <;> ring
lemma dot_inv (M x y) : dotv (mulv (inv3 M) x) y = dotv (mulv (adj3 M) x) y / det3 M := by simp only [dotv, mulv_inv]; /-> ⊢ mulv (adj3 M) x 0 / det3 M * y 0 + mulv (adj3 M) x 1 / det3 M * y 1 + mulv (adj3 M) x 2 / det3 M * y 2 = (mulv (adj3 M) x 0 * y 0 + mulv (adj3 M) x 1 * y 1 + mulv (adj3 M) x 2 * y 2) / det3 M -/ ring
lemma solves (h : PD M) (x y) : dotv (mulv M (mulv (inv3 M) x)) y = dotv x y := by
  rw [show ∀ z, dotv (mulv M z) y = dotv z (mulv M y) by intro z; m3; ring, dot_inv, div_eq_iff h.det.ne']; m3; ring
lemma va_eq (a : PD A) (b : PD B) (h : 0 ≤ τ) (w) : va (add3 A B τ) A B τ w = qf A w - qf (inv3 (add3 A B τ)) (mulv A w) := by
  have := solves (a.add b h) (mulv A w) w
  --> this : dotv (mulv (add3 A B τ) (mulv (inv3 (add3 A B τ)) (mulv A w))) w = dotv (mulv A w) w
  unfold va zv qf; generalize mulv (inv3 _) _ = z at *; unfold add3 at this; m3 at this ⊢; /-> z : ℕ → ℝ;  this : ((A 0 + B 0 + τ) * z 0 + (A 3 + B 3) * z 1 + (A 4 + B 4) * z 2) * w 0 + ((A 3 + B 3) * z 0 + (A 1 + B 1 + τ) * z 1 + (A 5 + B 5) * z 2) * w 1 + ((A 4 + B 4) * z 0 + (A 5 + B 5) * z 1 + (A 2 + B 2 + τ) * z 2) * w 2 = (A 0 * w 0 + A 3 * w 1 + A 4 * w 2) * w 0 + (A 3 * w 0 + A 1 * w 1 + A 5 * w 2) * w 1 + (A 4 * w 0 + A 5 * w 1 + A 2 * w 2) * w 2  ⊢ (long) -/ linear_combination this
lemma va_form (a : PD A) (b : PD B) (h : 0 ≤ τ) (w w') (x y : ℝ) : ∃ ζ : ℕ → ℝ, qf A (fun r => x * w r - ζ r) + qf B (fun r => y * w' r + ζ r) + τ * dotv ζ ζ =
    va (add3 A B τ) A B τ w * (x * x) + 2 * dotv (zv (add3 A B τ) A w) (mulv B w') * x * y + va (add3 A B τ) B A τ w' * (y * y) := by
  have e := va_eq b a h w'; rw [add3_comm B] at e
  --> e : va (add3 A B τ) B A τ w' = qf B w' - qf (inv3 (add3 A B τ)) (mulv B w')
  rw [va_eq a b h, e]
  --> ⊢ ∃ ζ, … = (qf A w - qf (inv3 (add3 A B τ)) (mulv A w)) * (x * x) + … + (qf B w' - qf (inv3 (add3 A B τ)) (mulv B w')) * (y * y)
  obtain ⟨ζ, hζ⟩ : ∃ ζ, ζ = mulv (inv3 (add3 A B τ)) fun r => x * mulv A w r - y * mulv B w' r := ⟨_, rfl⟩
  have p := solves (a.add b h) (fun r => x * mulv A w r - y * mulv B w' r) ζ; rw [← hζ] at p
  --> p : dotv (mulv (add3 A B τ) ζ) ζ = dotv (fun r => x * mulv A w r - y * mulv B w' r) ζ
  refine ⟨ζ, Eq.trans (b := x * x * qf A w + y * y * qf B w' - dotv ζ fun r => x * mulv A w r - y * mulv B w' r) ?_ ?_⟩
  --> ⊢ … = x * x * qf A w + y * y * qf B w' - dotv ζ fun r => x * mulv A w r - y * mulv B w' r
  · unfold add3 at p; m3 at p ⊢; linear_combination p
  --> ⊢ (x * x * qf A w + y * y * qf B w' - dotv ζ fun r => x * mulv A w r - y * mulv B w' r) = …
  · rw [hζ, zv]; generalize qf A w = a, qf B w' = b, inv3 _ = Z, mulv A w = α, mulv B w' = β; m3; /-> a b : ℝ;  Z α β : ℕ → ℝ  ⊢ (long) -/ ring
lemma va_pos (a : PD A) (b : PD B) (h : 0 ≤ τ) (hw : 0 < dotv w w) : 0 < va (add3 A B τ) A B τ w := by
  obtain ⟨ζ, e⟩ := va_form a b h w w 1 0
  --> ζ : ℕ → ℝ
  --> e : ((qf A fun r => 1 * w r - ζ r) + qf B fun r => 0 * w r + ζ r) + τ * dotv ζ ζ = va (add3 A B τ) A B τ w * (1 * 1) + 2 * dotv (zv (add3 A B τ) A w) (mulv B w) * 1 * 0 + va (add3 A B τ) B A τ w * (0 * 0)
  simp only [one_mul, zero_mul, zero_add, mul_zero, add_zero, mul_one] at e
  --> e : ((qf A fun r => w r - ζ r) + qf B fun r => ζ r) + τ * dotv ζ ζ = va (add3 A B τ) A B τ w
  have := mul_nonneg h (dot_nonneg ζ)
  --> this : 0 ≤ τ * dotv ζ ζ
  by_cases k : 0 < dotv ζ ζ
  --> k : 0 < dotv ζ ζ
  · linarith [a.nonneg fun r => w r - ζ r, b ζ k]
  --> k : ¬0 < dotv ζ ζ
  · linarith [a (fun r => w r - ζ r) (by simpa [dotv, dot_zero k] using hw), b.nonneg ζ]
lemma va_cov (a : PD A) (b : PD B) (h : 0 ≤ τ) (w w') :
    dotv (zv (add3 A B τ) A w) (mulv B w') * dotv (zv (add3 A B τ) A w) (mulv B w') ≤ va (add3 A B τ) A B τ w * va (add3 A B τ) B A τ w' := by
  have := discrim_le_zero (a := va (add3 A B τ) A B τ w) (b := 2 * dotv (zv (add3 A B τ) A w) (mulv B w')) (c := va (add3 A B τ) B A τ w') fun x => by
    --> x : ℝ  ⊢ 0 ≤ va (add3 A B τ) A B τ w * (x * x) + 2 * … * x + va (add3 A B τ) B A τ w'
    obtain ⟨ζ, e⟩ := va_form a b h w w' x 1
    --> ζ : ℕ → ℝ
    --> e : ((qf A fun r => x * w r - ζ r) + qf B fun r => 1 * w' r + ζ r) + τ * dotv ζ ζ = va (add3 A B τ) A B τ w * (x * x) + 2 * dotv (zv (add3 A B τ) A w) (mulv B w') * x * 1 + va (add3 A B τ) B A τ w' * (1 * 1)
    linarith [a.nonneg fun r => x * w r - ζ r, b.nonneg fun r => 1 * w' r + ζ r, mul_nonneg h (dot_nonneg ζ)]
  --> this : discrim (va (add3 A B τ) A B τ w) (2 * dotv (zv (add3 A B τ) A w) (mulv B w')) (va (add3 A B τ) B A τ w') ≤ 0
  unfold discrim at this; /-> this : (2 * dotv (zv (add3 A B τ) A w) (mulv B w')) ^ 2 - 4 * va (add3 A B τ) A B τ w * va (add3 A B τ) B A τ w' ≤ 0 -/ linarith
lemma va_le (a : PD A) (b : PD B) (h : 0 ≤ τ) (w) : va (add3 A B τ) A B τ w ≤ qf A w := by
  have := (a.add b h).nonneg (mulv (inv3 (add3 A B τ)) (mulv A w))
  --> this : 0 ≤ qf (add3 A B τ) (mulv (inv3 (add3 A B τ)) (mulv A w))
  rw [qf, solves (a.add b h)] at this; rw [va_eq a b h]; unfold qf dotv at *; linarith

lemma det_two (h : PD M) (α β : ℕ → ℝ) (x y : ℝ) : det3 (fun k => M k - x * outer α k - y * outer β k) =
    det3 M * ((1 - x * qf (inv3 M) α) * (1 - y * qf (inv3 M) β) - x * y * dotv (mulv (inv3 M) α) β ^ 2) := by
  have : det3 M * det3 (fun k => M k - x * outer α k - y * outer β k) =
    (det3 M - x * qf (adj3 M) α) * (det3 M - y * qf (adj3 M) β) - x * y * dotv (mulv (adj3 M) α) β ^ 2 := by m3; ring
  have d := h.det; refine mul_left_cancel₀ d.ne' (this.trans ?_); simp only [qf, dot_inv]; /-> d : 0 < det3 M  ⊢ (det3 M - x * dotv (mulv (adj3 M) α) α) * (det3 M - y * dotv (mulv (adj3 M) β) β) - x * y * dotv (mulv (adj3 M) α) β ^ 2 = det3 M * (det3 M * ((1 - x * (dotv (mulv (adj3 M) α) α / det3 M)) * (1 - y * (dotv (mulv (adj3 M) β) β / det3 M)) - x * y * (dotv (mulv (adj3 M) α) β / det3 M) ^ 2)) -/ field_simp
lemma add3_up (A B w w' τ s u) : add3 (up A w s) (up B w' u) τ =
    fun k => add3 A B τ k - s / (1 + qf A w * s) * outer (mulv A w) k - u / (1 + qf B w' * u) * outer (mulv B w') k := by
  ext k; simp only [add3, plus, up]; /-> k : ℕ  ⊢ (if k < 3 then A k - … + (B k - …) + τ else A k - s / (1 + qf A w * s) * outer (mulv A w) k + (B k - u / (1 + qf B w' * u) * outer (mulv B w') k)) = (if k < 3 then A k + B k + τ else A k + B k) - s / (1 + qf A w * s) * outer (mulv A w) k - u / (1 + qf B w' * u) * outer (mulv B w') k -/ split_ifs <;> ring
lemma up_zero (A w) : up A w 0 = A := by ext; /-> x✝ : ℕ  ⊢ up A w 0 x✝ = A x✝ -/ simp [up]
lemma SS_up (a : PD A) (b : PD B) (h : 0 ≤ τ) (w w') {s u : ℝ} (hs : 0 ≤ s) (hu : 0 ≤ u) :
    (1 + qf A w * s)⁻¹ * ((1 + qf B w' * u)⁻¹ * SS (add3 (up A w s) (up B w' u) τ)) = SS (add3 A B τ) * ((1 + va (add3 A B τ) A B τ w * s) * (1 + va (add3 A B τ) B A τ w' * u)
      - dotv (zv (add3 A B τ) A w) (mulv B w') * dotv (zv (add3 A B τ) A w) (mulv B w') * s * u)⁻¹ := by
  have e := va_eq b a h w'; rw [add3_comm B] at e
  --> e : va (add3 A B τ) B A τ w' = qf B w' - qf (inv3 (add3 A B τ)) (mulv B w')
  have := a.nonneg w; have := b.nonneg w'
  --> this✝ : 0 ≤ qf A w;  this : 0 ≤ qf B w'
  simp only [SS, add3_up, det_two (a.add b h), va_eq a b h, e, zv, one_div, ← mul_inv]; congr 1; field_simp; /-> ⊢ det3 (add3 A B τ) * ((1 + qf A w * s - s * qf (inv3 (add3 A B τ)) (mulv A w)) * (1 + qf B w' * u - u * qf (inv3 (add3 A B τ)) (mulv B w')) - s * u * dotv (mulv (inv3 (add3 A B τ)) (mulv A w)) (mulv B w') ^ 2) = det3 (add3 A B τ) * ((1 + s * (qf A w - qf (inv3 (add3 A B τ)) (mulv A w))) * (1 + u * (qf B w' - qf (inv3 (add3 A B τ)) (mulv B w'))) - s * u * dotv (mulv (inv3 (add3 A B τ)) (mulv A w)) (mulv B w') ^ 2) -/ ring
lemma SS_up1 (a : PD A) (b : PD B) (h : 0 ≤ τ) (w) {s : ℝ} (hs : 0 ≤ s) :
    (1 + qf A w * s)⁻¹ * SS (add3 (up A w s) B τ) = SS (add3 A B τ) * (1 + va (add3 A B τ) A B τ w * s)⁻¹ := by
  simpa [up_zero] using SS_up a b h w w hs le_rfl
lemma kin_up (a : PD A) (b : PD B) (h : 0 ≤ τ) (hw : 0 < dotv w w) {s : ℝ} (hs : 0 ≤ s) :
    kin (add3 (up A w s) B τ) = kin (add3 A B τ) + 4 * dotv (zv (add3 A B τ) A w) (zv (add3 A B τ) A w) * s / (1 + va (add3 A B τ) A B τ w * s) := by
  have e := add3_up A B w w τ s 0
  --> e : add3 (up A w s) (up B w 0) τ = fun k => add3 A B τ k - s / (1 + qf A w * s) * outer (mulv A w) k - 0 / (1 + qf B w * 0) * outer (mulv B w) k
  have k := det_two (a.add b h) (mulv A w) w (s / (1 + qf A w * s)) 0
  --> k : (det3 fun k => add3 A B τ k - s / (1 + qf A w * s) * outer (mulv A w) k - 0 * outer w k) = det3 (add3 A B τ) * ((1 - s / (1 + qf A w * s) * qf (inv3 (add3 A B τ)) (mulv A w)) * (1 - 0 * qf (inv3 (add3 A B τ)) w) - s / (1 + qf A w * s) * 0 * dotv (mulv (inv3 (add3 A B τ)) (mulv A w)) w ^ 2)
  simp only [up_zero, zero_div, zero_mul, mul_zero, sub_zero, mul_one] at e k
  --> e : add3 (up A w s) B τ = fun k => add3 A B τ k - s / (1 + qf A w * s) * outer (mulv A w) k
  --> k : (det3 fun k => …) = det3 (add3 A B τ) * …
  have p := va_pos a b h hw; have q := a.nonneg w; have d := (a.add b h).det
  --> p : 0 < va (add3 A B τ) A B τ w;  q : 0 ≤ qf A w;  d : 0 < det3 (add3 A B τ)
  have r : 1 - s / (1 + qf A w * s) * qf (inv3 (add3 A B τ)) (mulv A w) = (1 + va (add3 A B τ) A B τ w * s) / (1 + qf A w * s) := by rw [va_eq a b h]; field_simp; /-> ⊢ 1 + s * qf A w - s * qf (inv3 (add3 A B τ)) (mulv A w) = 1 + s * (qf A w - qf (inv3 (add3 A B τ)) (mulv A w)) -/ ring
  rw [e, zv]; rw [r] at k; generalize add3 A B τ = M at *; generalize mulv A w = α at *
  --> M : ℕ → ℝ;  p : 0 < va M A B τ w;  d : 0 < det3 M;  α : ℕ → ℝ
  --> e : add3 (up A w s) B τ = fun k => M k - s / (1 + qf A w * s) * outer α k
  --> k : (det3 fun k => M k - s / (1 + qf A w * s) * outer α k) = det3 M * ((1 + va M A B τ w * s) / (1 + qf A w * s))
  --> r : 1 - s / (1 + qf A w * s) * qf (inv3 M) α = (1 + va M A B τ w * s) / (1 + qf A w * s)
  --> ⊢ (kin fun k => M k - s / (1 + qf A w * s) * outer α k) = kin M + 4 * dotv (mulv (inv3 M) α) (mulv (inv3 M) α) * s / (1 + va M A B τ w * s)
  have K (M) : kin M = 4 * (adj3 M 0 + adj3 M 1 + adj3 M 2) / det3 M := by simp only [kin, inv3]; /-> ⊢ 4 * (adj3 M 0 * (1 / det3 M) + adj3 M 1 * (1 / det3 M) + adj3 M 2 * (1 / det3 M)) = … -/ ring
  have T (x : ℝ) : adj3 (fun k => M k - x * outer α k) 0 + adj3 (fun k => M k - x * outer α k) 1 + adj3 (fun k => M k - x * outer α k) 2 =
      ((adj3 M 0 + adj3 M 1 + adj3 M 2) * det3 (fun k => M k - x * outer α k) + x * dotv (mulv (adj3 M) α) (mulv (adj3 M) α)) / det3 M := by
    rw [eq_div_iff d.ne']; m3; ring
  rw [K, K, T, k]; simp only [dotv, mulv_inv]; field_simp

def pw (d : ℝ) (w : ℕ → ℝ) (X : E6) : ℝ := soft d ‖dot3 (w 0) (w 1) (w 2) X‖
def Vh (d : ℝ) (A w : ℕ → ℝ) (p : E6) : ℝ := ∫ σ, (1 + qf A w * σ ^ 2)⁻¹ * gh (up A w (σ ^ 2)) p ∂mu d
lemma mix_int (hd : 0 < d) {f : E6 → ℝ} (hf : Integrable f) {F : Type*} [NormedAddCommGroup F] {g : ℝ × E6 → F} (m : StronglyMeasurable g) (h : ∀ x, ‖g x‖ ≤ ‖f x.2‖) :
    Integrable g ((mu d).prod volume) := have := mu_fin hd; (hf.comp_snd (mu d)).mono m.aestronglyMeasurable (.of_forall h)
lemma Vh_ft (hd : 0 < d) (a : PD A) (w) : HasFT (fun X => pw d w X * gg A X) (Vh d A w) := by
  have tc (i) : (fun X : E6 => X i).HasTemperateGrowth := (PiLp.proj 2 (𝕜 := ℝ) (fun _ : Fin 3 => ℂ) i).hasTemperateGrowth
  have t0 := tc 0; have t1 := tc 1; have t2 := tc 2
  --> t0 : Function.HasTemperateGrowth fun X => X.ofLp 0
  --> t1 : Function.HasTemperateGrowth fun X => X.ofLp 1
  --> t2 : Function.HasTemperateGrowth fun X => X.ofLp 2
  refine ⟨(((gg_ft a).s.tmul ((Function.hasTemperateGrowth_one_add_norm_sq_rpow ℂ (-(1 / 2))).comp (f := fun X : E6 => d⁻¹ • dot3 (w 0) (w 1) (w 2) X)
    (by unfold dot3; fun_prop))).cmul d⁻¹).congr fun X => ?_, fun p => ?_⟩
  --> X : E6
  --> ⊢ d⁻¹ * (((fun x => (1 + ‖x‖ ^ 2) ^ (-(1 / 2))) ∘ fun X => d⁻¹ • dot3 (w 0) (w 1) (w 2) X) X * gg A X) = pw d w X * gg A X
  · have := soft_scale hd 1 ‖dot3 (w 0) (w 1) (w 2) X‖
    --> this : soft 1 (d⁻¹ * ‖dot3 (w 0) (w 1) (w 2) X‖) = d * soft (d * 1) ‖dot3 (w 0) (w 1) (w 2) X‖
    rw [mul_one] at this
    --> this : soft 1 (d⁻¹ * ‖dot3 (w 0) (w 1) (w 2) X‖) = d * soft d ‖dot3 (w 0) (w 1) (w 2) X‖
    rw [← mul_assoc, pw, (eq_inv_mul_iff_mul_eq₀ hd.ne').2 this.symm, Function.comp_apply, rpow_neg (by positivity), ← sqrt_eq_rpow, norm_smul,
      norm_of_nonneg (inv_pos.2 hd).le, soft, one_div]; congr 4; /-> ⊢ 1 + (d⁻¹ * ‖dot3 (w 0) (w 1) (w 2) X‖) ^ 2 = d⁻¹ * ‖dot3 (w 0) (w 1) (w 2) X‖ * (d⁻¹ * ‖dot3 (w 0) (w 1) (w 2) X‖) + 1 * 1 -/ ring
  --> p : E6  ⊢ 𝓕 (fun X => ↑(pw d w X * gg A X)) p = ↑(Vh d A w p)
  have c := (gg_ft a).s.sm.cont
  --> c : Continuous (gg A)
  simp only [Vh, ← integral_complex_ofReal, ← fun σ : ℝ => ((gg_ft (a.up w (sq_nonneg σ))).mul (1 + qf A w * σ ^ 2)⁻¹).2 p, Real.fourier_eq', ← gg_up a w (sq_nonneg _)]
  --> ⊢ ∫ (v : E6), Complex.exp (↑(-2 * π * inner ℝ v p) * Complex.I) • ↑(pw d w v * gg A v) = ∫ (x : ℝ), ∫ (v : E6), Complex.exp (↑(-2 * π * inner ℝ v p) * Complex.I) • ↑(rexp (-x ^ 2 * ‖dot3 (w 0) (w 1) (w 2) v‖ ^ 2) * gg A v) ∂mu d
  rw [integral_integral_swap (mix_int hd (gg_ft a).s.dec.i.1 (Continuous.stronglyMeasurable (by unfold dot3; fun_prop)) fun x => ?_)]
  --> ⊢ … = ∫ (y : E6), ∫ (x : ℝ), Complex.exp (↑(-2 * π * inner ℝ y p) * Complex.I) • ↑(rexp (-x ^ 2 * ‖dot3 (w 0) (w 1) (w 2) y‖ ^ 2) * gg A y) ∂mu d
  · simp only [integral_smul, integral_complex_ofReal, integral_mul_const, pw, soft_eq]
  --> x : ℝ × E6  ⊢ ‖Function.uncurry (fun x v => …) x‖ ≤ ‖gg A x.2‖
  · simp only [Function.uncurry, norm_smul, Complex.norm_exp_ofReal_mul_I, one_mul, Complex.norm_real, norm_mul]
    --> ⊢ ‖rexp (-x.1 ^ 2 * ‖dot3 (w 0) (w 1) (w 2) x.2‖ ^ 2)‖ * ‖gg A x.2‖ ≤ ‖gg A x.2‖
    exact mul_le_of_le_one_left (norm_nonneg _) (by simp; /-> ⊢ 0 ≤ x.1 ^ 2 * ‖dot3 (w 0) (w 1) (w 2) x.2‖ ^ 2 -/ positivity)
lemma Vh_int (hd : 0 < d) (a : PD A) (w) {h : E6 → ℝ} (dh : Dec h) :
    HasInt (mu d) (fun σ => (1 + qf A w * σ ^ 2)⁻¹ * ∫ p, h p * gh (up A w (σ ^ 2)) p) (∫ p, h p * Vh d A w p) := by
  have m := dh.1; have q := a.nonneg w
  --> m : Measurable h;  q : 0 ≤ qf A w
  have i := mix_int hd dh.i.1 (g := fun x => h x.2 * ((1 + qf A w * x.1 ^ 2)⁻¹ * gh (up A w (x.1 ^ 2)) x.2))
    (Measurable.stronglyMeasurable (by unfold gh up; generalize qf A w = a, outer (mulv A w) = o; m3; fun_prop)) fun x => by
      --> x : ℝ × E6  ⊢ ‖h x.2 * ((1 + qf A w * x.1 ^ 2)⁻¹ * gh (up A w (x.1 ^ 2)) x.2)‖ ≤ ‖h x.2‖
      rw [norm_mul]; refine mul_le_of_le_one_right (norm_nonneg _) ?_
      --> ⊢ ‖(1 + qf A w * x.1 ^ 2)⁻¹ * gh (up A w (x.1 ^ 2)) x.2‖ ≤ 1
      have : 0 ≤ Q6 (up A w (x.1 ^ 2)) x.2 := add_nonneg ((a.up w (sq_nonneg _)).nonneg _) ((a.up w (sq_nonneg _)).nonneg _)
      unfold gh; rw [norm_of_nonneg (by positivity)]
      --> ⊢ (1 + qf A w * x.1 ^ 2)⁻¹ * rexp (-π ^ 2 * Q6 (up A w (x.1 ^ 2)) x.2) ≤ 1
      exact mul_le_one₀ (inv_le_one_of_one_le₀ (le_add_of_nonneg_right (by positivity))) (by positivity) (by simp; /-> ⊢ 0 ≤ π ^ 2 * Q6 (up A w (x.1 ^ 2)) x.2 -/ positivity)
  --> i : Integrable (fun x => h x.2 * ((1 + qf A w * x.1 ^ 2)⁻¹ * gh (up A w (x.1 ^ 2)) x.2)) ((mu d).prod volume)
  refine (HasInt.of i.integral_prod_left).congr (fun σ => by simp only [mul_left_comm (h _), integral_const_mul]) ((integral_integral_swap i).trans ?_)
  --> ⊢ ∫ (y : E6), ∫ (x : ℝ), h (x, y).2 * ((1 + qf A w * (x, y).1 ^ 2)⁻¹ * gh (up A w ((x, y).1 ^ 2)) (x, y).2) ∂mu d = ∫ (p : E6), h p * Vh d A w p
  simp only [integral_const_mul, Vh]

def Et (t : ℝ) (p : E6) : ℝ := exp (-t * KK p)
lemma Et_tame (h : 0 ≤ t) : Tame (Et t) := .bdd (by unfold Et KK; fun_prop) 1 fun p => by have := KK_nonneg p; simp [Et]; /-> this : 0 ≤ KK p  ⊢ 0 ≤ t * KK p -/ positivity
lemma gh_mul (A B t p) : Et t p * gh B p * gh A p = gh (add3 A B (4 * t)) p := by
  rw [add3, gh_plus, Et, mul_assoc]; simp only [gh, ← exp_add]; congr 2; m3; ring
lemma int_GG (a : PD A) (b : PD B) (h : 0 ≤ t) (c e c' e' : ℝ) : HasInt volume (fun p => (c * KK p + e) * (c' * KK p + e') * (Et t p * gh B p * gh A p))
    (SS (add3 A B (4 * t)) * ((c * kin (add3 A B (4 * t)) + e) * (c' * kin (add3 A B (4 * t)) + e') + c * c' * kin2 (inv3 (add3 A B (4 * t))))) := by
  have m := a.add b (τ := 4 * t) (by positivity); have d := (gg_ft m).dec
  --> m : PD (add3 A B (4 * t));  d : Dec (gh (add3 A B (4 * t)))
  exact (((((KK_tame.pow 2).dec d).i.mul (c * c')).add ((KK_tame.dec d).i.mul (c * e' + e * c'))).add (d.i.mul (e * e'))).congr (fun p => by rw [gh_mul]; /-> p : E6  ⊢ c * c' * (KK p ^ 2 * gh (add3 A B (4 * t)) p) + (c * e' + e * c') * (KK p * gh (add3 A B (4 * t)) p) + e * e' * gh (add3 A B (4 * t)) p = (c * KK p + e) * (c' * KK p + e') * gh (add3 A B (4 * t)) p -/ ring)
    (by rw [(gh_mom m).1, (gh_mom m).2, gh_int m]; /-> ⊢ c * c' * (SS (add3 A B (4 * t)) * (kin (add3 A B (4 * t)) ^ 2 + kin2 (inv3 (add3 A B (4 * t))))) + (c * e' + e * c') * (SS (add3 A B (4 * t)) * kin (add3 A B (4 * t))) + e * e' * SS (add3 A B (4 * t)) = SS (add3 A B (4 * t)) * … -/ ring)
/-- The mean of the kinetic energy times a potential. -/
def TV (d v z2 c4 c : ℝ) : ℝ := (c + c4 * z2 / v * 0.5 + c4 * z2 / v * d / v * d) * ff d v - c4 * z2 / v * d / v
lemma int_VG (hd : 0 < d) (a : PD A) (b : PD B) (h : 0 ≤ t) (hw : 0 < dotv w w) (c' c e : ℝ) : HasInt volume (fun p => c' * ((c * KK p + e) * (Et t p * gh B p) * Vh d A w p))
    (SS (add3 A B (4 * t)) * TV d (va (add3 A B (4 * t)) A B (4 * t) w) (dotv (zv (add3 A B (4 * t)) A w) (zv (add3 A B (4 * t)) A w)) (4 * (c' * c)) (c' * (c * kin (add3 A B (4 * t)) + e))) := by
  have τ0 : 0 ≤ 4 * t := by positivity
  have dh := Tame.dec (f := fun p => c * KK p + e) (by fun_prop) ((Et_tame h).dec (gg_ft b).dec)
  --> dh : Dec fun x => (c * KK x + e) * (Et t x * gh B x)
  have v := va_pos a b τ0 hw
  --> v : 0 < va (add3 A B (4 * t)) A B (4 * t) w
  refine ((dh.mul (Vh_ft hd a w).dec).i.mul c').congr (fun _ => rfl) ?_
  --> ⊢ c' * ∫ (x : E6), (c * KK x + e) * (Et t x * gh B x) * Vh d A w x = SS (add3 A B (4 * t)) * …
  rw [← (Vh_int hd a w dh).2, ((((MM_i hd v.le 0).mul (c * kin (add3 A B (4 * t)) + e)).add ((MM_i hd v.le 1).mul
    (4 * c * dotv (zv (add3 A B (4 * t)) A w) (zv (add3 A B (4 * t)) A w) / va (add3 A B (4 * t)) A B (4 * t) w))).mul (SS (add3 A B (4 * t)))).val fun σ => ?_]
  --> ⊢ c' * (SS (add3 A B (4 * t)) * ((c * kin (add3 A B (4 * t)) + e) * MM d … 0 + 4 * c * dotv (zv (add3 A B (4 * t)) A w) (zv (add3 A B (4 * t)) A w) / va (add3 A B (4 * t)) A B (4 * t) w * MM d (va (add3 A B (4 * t)) A B (4 * t) w) 1)) = SS (add3 A B (4 * t)) * TV d (va (add3 A B (4 * t)) A B (4 * t) w) … (4 * (c' * c)) …
  · generalize va _ _ _ _ _ = x at v
    --> x : ℝ;  v : 0 < x
    --> ⊢ c' * (SS (add3 A B (4 * t)) * ((c * kin (add3 A B (4 * t)) + e) * MM d x 0 + … / x * MM d x 1)) = SS (add3 A B (4 * t)) * TV d x … (4 * (c' * c)) …
    have : MM d x 1 = MM d x 0 / 2 - d * d / x * (1 / d - MM d x 0) := by
      have := MM_rec hd v 0; rw [← II_zero hd x]; simp only [MM, Nat.cast_zero] at this ⊢; /-> this : (2 * 0 + 1) * (II d x 0 - II d x (0 + 1)) - (2 * 0 + 2) * (II d x (0 + 1) - II d x (0 + 1 + 1)) - 2 * (d * d / x) * II d x (0 + 1) = 0  ⊢ II d x 1 - II d x (1 + 1) = (II d x 0 - II d x (0 + 1)) / 2 - d * d / x * (II d x 0 - (II d x 0 - II d x (0 + 1))) -/ linarith
    rw [TV, ff_eq hd v.le, this]; field_simp; /-> ⊢ c' * SS (add3 A B (4 * t)) * (… * x ^ 2 * 2 + … * (MM d x 0 * x - 2 * d * (1 - MM d x 0 * d))) = c' * SS (add3 A B (4 * t)) * 2 * (MM d x 0 * (x * ((c * kin (add3 A B (4 * t)) + e) * x + 4 * c * dotv (zv (add3 A B (4 * t)) A w) (zv (add3 A B (4 * t)) A w) * 0.5) + 4 * c * dotv (zv (add3 A B (4 * t)) A w) (zv (add3 A B (4 * t)) A w) * d ^ 2) - 4 * c * dotv (zv (add3 A B (4 * t)) A w) (zv (add3 A B (4 * t)) A w) * d) -/ ring
  --> σ : ℝ  ⊢ (long)
  · have m := (a.up w (sq_nonneg σ)).add b τ0; have d := (gg_ft m).dec
    --> hd : 0 < d✝;  m : PD (add3 (up A w (σ ^ 2)) B (4 * t))
    --> d : Dec (gh (add3 (up A w (σ ^ 2)) B (4 * t)))  ⊢ (long)
    rw [(((KK_tame.dec d).i.mul c).add (d.i.mul e)).val fun p => by rw [← gh_mul]; ring, (gh_mom m).1, gh_int m,
      show ∀ x y z : ℝ, x * (c * (y * z) + e * y) = x * y * (c * z + e) by intros; ring, SS_up1 a b τ0 w (sq_nonneg σ), kin_up a b τ0 hw (sq_nonneg σ), yy]
    field_simp; ring
/-- `I` is the mean of a product of two potentials. -/
def IsFF (d d' a b c I : ℝ) : Prop := HasInt (mu d) (fun σ => ∫ τ, ((1 + a * σ ^ 2) * (1 + b * τ ^ 2) - c * c * σ ^ 2 * τ ^ 2)⁻¹ ∂mu d') I
lemma int_VV (hd : 0 < d) (hd' : 0 < d') (a : PD A) (b : PD B) (h : 0 ≤ t) (w w') : ∃ I, HasInt volume (fun p => Et t p * Vh d' B w' p * Vh d A w p) (SS (add3 A B (4 * t)) * I) ∧
    IsFF d d' (va (add3 A B (4 * t)) A B (4 * t) w) (va (add3 A B (4 * t)) B A (4 * t) w') (dotv (zv (add3 A B (4 * t)) A w) (mulv B w')) I := by
  have τ0 : 0 ≤ 4 * t := by positivity
  have dh := (Et_tame h).dec (Vh_ft hd' b w').dec; have S := (a.add b τ0).SS.ne'
  --> dh : Dec fun x => Et t x * Vh d' B w' x;  S : SS (add3 A B (4 * t)) ≠ 0
  refine ⟨_, (dh.mul (Vh_ft hd a w).dec).i.congr (fun _ => rfl) (mul_inv_cancel_left₀ S _).symm, ((Vh_int hd a w dh).mul _).congr (fun σ => ?_) rfl⟩
  --> σ : ℝ
  --> ⊢ (SS (add3 A B (4 * t)))⁻¹ * ((1 + qf A w * σ ^ 2)⁻¹ * ∫ (p : E6), Et t p * Vh d' B w' p * gh (up A w (σ ^ 2)) p) = ∫ (τ : ℝ), ((1 + va (add3 A B (4 * t)) A B (4 * t) w * σ ^ 2) * (1 + va (add3 A B (4 * t)) B A (4 * t) w' * τ ^ 2) - dotv (zv (add3 A B (4 * t)) A w) (mulv B w') * dotv (zv (add3 A B (4 * t)) A w) (mulv B w') * σ ^ 2 * τ ^ 2)⁻¹ ∂mu d'
  have a' := a.up w (sq_nonneg σ)
  --> a' : PD (up A w (σ ^ 2))
  simp only [mul_right_comm _ (Vh _ _ _ _)]
  --> ⊢ (SS (add3 A B (4 * t)))⁻¹ * ((1 + qf A w * σ ^ 2)⁻¹ * ∫ (p : E6), Et t p * gh (up A w (σ ^ 2)) p * Vh d' B w' p) = …
  rw [← (Vh_int hd' b w' ((Et_tame h).dec (gg_ft a').dec)).2, ← integral_const_mul, ← integral_const_mul]
  --> ⊢ ∫ (a : ℝ), (SS (add3 A B (4 * t)))⁻¹ * ((1 + qf A w * σ ^ 2)⁻¹ * ((1 + qf B w' * a ^ 2)⁻¹ * ∫ (p : E6), Et t p * gh (up A w (σ ^ 2)) p * gh (up B w' (a ^ 2)) p)) ∂mu d' = …
  congr 1; ext u; simp only [gh_mul, add3_comm (up B _ _)]
  --> u : ℝ
  --> ⊢ (SS (add3 A B (4 * t)))⁻¹ * ((1 + qf A w * σ ^ 2)⁻¹ * ((1 + qf B w' * u ^ 2)⁻¹ * ∫ (p : E6), gh (add3 (up A w (σ ^ 2)) (up B w' (u ^ 2)) (4 * t)) p)) = (… * (1 + … * u ^ 2) - … * u ^ 2)⁻¹
  rw [gh_int (a'.add (b.up w' (sq_nonneg u)) τ0), SS_up a b τ0 w w' (sq_nonneg σ) (sq_nonneg u), inv_mul_cancel_left₀ S]

section system
variable (ch dd : ℕ → ℝ) (W : ℕ → ℕ → ℝ)
def Vs (X : E6) : ℝ := ∑ q ∈ range 6, ch q * pw (dd q) (W q) X
/-- `c H + e` applied to a Gaussian, and its Fourier transform. -/
def hh (c e : ℝ) (A : ℕ → ℝ) (X : E6) : ℝ := c * (-Lap (gg A) X + Vs ch dd W X * gg A X) + e * gg A X
def Hh (c e : ℝ) (A : ℕ → ℝ) (p : E6) : ℝ := (c * KK p + e) * gh A p + c * ∑ q ∈ range 6, ch q * Vh (dd q) A (W q) p
variable {dd W}
lemma hh_ft (hd : ∀ q, 0 < dd q) (a : PD A) (c e : ℝ) : HasFT (hh ch dd W c e A) (Hh ch dd W c e A) :=
  ((((gg_ft a).lap.mul (-c)).add ((gg_ft a).mul e)).add ((HasFT.sum (s := range 6) fun q _ => (Vh_ft (hd q) a (W q)).mul (ch q)).mul c)).congr
    (fun X => by simp only [hh, Vs, ← mul_assoc, ← sum_mul]; ring) fun p => by unfold Hh; /-> ⊢ -c * (-KK p * gh A p) + e * gh A p + c * ∑ i ∈ range 6, ch i * Vh (dd i) A (W i) p = (c * KK p + e) * gh A p + c * ∑ q ∈ range 6, ch q * Vh (dd q) A (W q) p -/ ring

lemma int_HH (hd : ∀ q, 0 < dd q) (hW : ∀ q, 0 < dotv (W q) (W q)) (a : PD A) (b : PD B) (h : 0 ≤ t) (c e c' e' : ℝ) (hM : M = add3 A B (4 * t)) : ∃ I : ℕ → ℕ → ℝ,
    (∀ p q, IsFF (dd p) (dd q) (va M A B (4 * t) (W p)) (va M B A (4 * t) (W q)) (dotv (zv M A (W p)) (mulv B (W q))) (I p q)) ∧
    ∫ p, Et t p * (Hh ch dd W c e A p * Hh ch dd W c' e' B p) = SS M * ((c * kin M + e) * (c' * kin M + e') + c * c' * kin2 (inv3 M)
      + ∑ p ∈ range 6, ch p * TV (dd p) (va M A B (4 * t) (W p)) (dotv (zv M A (W p)) (zv M A (W p))) (4 * (c * c')) (c * (c' * kin M + e'))
      + ∑ p ∈ range 6, ch p * TV (dd p) (va M B A (4 * t) (W p)) (dotv (zv M B (W p)) (zv M B (W p))) (4 * (c * c')) (c' * (c * kin M + e))
      + ∑ p ∈ range 6, c * c' * ch p * ∑ q ∈ range 6, ch q * I p q) := by
  choose I i1 i2 using fun p q => int_VV (hd p) (hd q) a b h (W p) (W q)
  --> I : ℕ → ℕ → ℝ
  --> i1 : ∀ (p q : ℕ), HasInt volume (fun p_1 => Et t p_1 * Vh (dd q) B (W q) p_1 * Vh (dd p) A (W p) p_1) (SS (add3 A B (4 * t)) * I p q)
  --> i2 : ∀ (p q : ℕ), IsFF (dd p) (dd q) (va (add3 A B (4 * t)) A B (4 * t) (W p)) (va (add3 A B (4 * t)) B A (4 * t) (W q)) (dotv (zv (add3 A B (4 * t)) A (W p)) (mulv B (W q))) (I p q)
  subst hM
  refine ⟨I, i2, (((((int_GG a b h c e c' e').add (HasInt.sum (s := range 6) fun p _ => (int_VG (hd p) a b h (hW p) c c' e').mul (ch p))).add
    (HasInt.sum (s := range 6) fun p _ => (int_VG (hd p) b a h (hW p) c' c e).mul (ch p))).add
    (HasInt.sum (s := range 6) fun p _ => (HasInt.sum (s := range 6) fun q _ => (i1 p q).mul (ch q)).mul (c * c' * ch p))).congr (fun p => ?_) ?_).2⟩
  --> p : E6
  --> ⊢ (c * KK p + e) * (c' * KK p + e') * (Et t p * gh B p * gh A p) + ∑ i ∈ range 6, ch i * (c * ((c' * KK p + e') * (Et t p * gh B p) * Vh (dd i) A (W i) p)) + ∑ i ∈ range 6, ch i * (c' * ((c * KK p + e) * (Et t p * gh A p) * Vh (dd i) B (W i) p)) + ∑ i ∈ range 6, c * c' * ch i * ∑ i_1 ∈ range 6, ch i_1 * (Et t p * Vh (dd i_1) B (W i_1) p * Vh (dd i) A (W i) p) = …
  · simp only [Hh, sum_range_succ, sum_range_zero]; ring
  · simp only [add3_comm B, mul_comm c' c, mul_left_comm _ (SS _), ← mul_sum]; ring

lemma int_pw (hd : 0 ≤ d) (a : PD A) (b : PD B) (hw : 0 < dotv w w) :
    HasInt volume (fun X => pw d w X * (gg A X * gg B X)) (SS (add3 A B 0) * ff d (va (add3 A B 0) A B 0 w)) := by
  have v := va_pos a b le_rfl hw
  --> v : 0 < va (add3 A B 0) A B 0 w
  have f : HasInt (mu d) (fun σ => (1 + va (add3 A B 0) A B 0 w * σ ^ 2)⁻¹) (ff d (va (add3 A B 0) A B 0 w)) := by
    rcases hd.eq_or_lt with rfl | hd
    --> hd : 0 ≤ 0
    --> ⊢ HasInt (mu 0) (fun σ => (1 + va (add3 A B 0) A B 0 w * σ ^ 2)⁻¹) (ff 0 (va (add3 A B 0) A B 0 w))
    exacts [⟨.of_integral_ne_zero ((ff_bare v).trans_ne (by positivity)), rfl⟩, ff_i hd v.le]
  have i (σ : ℝ) : HasInt volume (fun X => exp (-σ ^ 2 * ‖dot3 (w 0) (w 1) (w 2) X‖ ^ 2) * (gg A X * gg B X)) (SS (add3 A B 0) * (1 + va (add3 A B 0) A B 0 w * σ ^ 2)⁻¹) := by
    have a' := a.up w (sq_nonneg σ)
    --> a' : PD (up A w (σ ^ 2))
    refine (((gg_ft a').parseval (gg_ft b)).mul (1 + qf A w * σ ^ 2)⁻¹).congr (fun X => by rw [← mul_assoc, ← gg_up a w (sq_nonneg σ), mul_assoc]) ?_
    --> ⊢ (1 + qf A w * σ ^ 2)⁻¹ * ∫ (p : E6), gh (up A w (σ ^ 2)) p * gh B p = SS (add3 A B 0) * …
    rw [← SS_up1 a b le_rfl w (sq_nonneg σ), ← gh_int (a'.add b le_rfl)]; congr 2; ext p
    --> p : E6  ⊢ gh (up A w (σ ^ 2)) p * gh B p = gh (add3 (up A w (σ ^ 2)) B 0) p
    simpa [Et, mul_comm] using gh_mul (up A w (σ ^ 2)) B 0 p
  have ca := (gg_ft a).s.sm.cont; have cb := (gg_ft b).s.sm.cont
  --> ca : Continuous (gg A);  cb : Continuous (gg B)
  have k : Integrable (fun x : ℝ × E6 => exp (-x.1 ^ 2 * ‖dot3 (w 0) (w 1) (w 2) x.2‖ ^ 2) * (gg A x.2 * gg B x.2)) ((mu d).prod volume) :=
    (integrable_prod_iff (Continuous.aestronglyMeasurable (by unfold dot3; fun_prop))).2 ⟨.of_forall fun σ => (i σ).1, (f.mul (SS (add3 A B 0))).1.congr (.of_forall fun σ =>
      ((i σ).val fun X => (norm_of_nonneg (by have := a.det; have := b.det; unfold gg; positivity)).symm).symm)⟩
  exact (HasInt.of k.integral_prod_right).congr (fun X => by simp only [integral_mul_const, pw, soft_eq])
    ((integral_integral_swap k).symm.trans ((f.mul _).val fun σ => (i σ).2.symm))
lemma int_hg (hd : ∀ q, 0 ≤ dd q) (hW : ∀ q, 0 < dotv (W q) (W q)) (a : PD A) (b : PD B) (e : ℝ) : HasInt volume (fun X => hh ch dd W 1 (-e) A X * gg B X)
    (SS (add3 A B 0) * (kin (add3 A B 0) - e + ∑ q ∈ range 6, ch q * ff (dd q) (va (add3 A B 0) A B 0 (W q)))) := by
  refine (((((gg_ft a).lap.mul (-1)).add ((gg_ft a).mul (-e))).parseval (gg_ft b)).add (HasInt.sum (s := range 6) fun q _ => (int_pw (hd q) a b (hW q)).mul (ch q))).congr
    (fun X => by simp only [hh, Vs, ← mul_assoc, ← sum_mul]; ring) ?_
  --> ⊢ (∫ (p : E6), (-1 * (-KK p * gh A p) + -e * gh A p) * gh B p) + ∑ i ∈ range 6, ch i * (SS (add3 A B 0) * ff (dd i) (va (add3 A B 0) A B 0 (W i))) = SS (add3 A B 0) * …
  rw [(int_GG a b le_rfl 1 (-e) 0 1).val fun p => by simp [Et]; ring]; simp only [mul_zero, mul_left_comm _ (SS _), ← mul_sum]; /-> ⊢ SS (add3 A B 0) * ((1 * kin (add3 A B 0) + -e) * (0 * kin (add3 A B 0) + 1) + 0 * kin2 (inv3 (add3 A B 0))) + SS (add3 A B 0) * ∑ i ∈ range 6, ch i * … = … -/ ring
lemma hh_flip (hV : ∀ s X, Vs ch dd W (flip s X) = Vs ch dd W X) (a : PD A) (c e s X) : hh ch dd W c e A (flip s X) = hh ch dd W c e (fm s A) X := by
  simp only [hh, hV, ← Lap_flip (gg_ft a).s, gg_flip]
end system

/-- A symmetrised sum of `n` functions. -/
def ssum (n : ℕ) (f : ℕ → E6 → ℝ) (X : E6) : ℝ := ∑ a ∈ range n, ∑ s ∈ range 4, f a (flip s X)
lemma HasInt.flip {f : E6 → ℝ} {a : ℝ} (h : HasInt volume f a) (s : ℕ) : HasInt volume (fun X => f (flip s X)) a := by
  obtain ⟨U, e⟩ := flip_iso s; rw [← e]; /-> U : E6 ≃ₗᵢ[ℝ] E6;  e : ⇑U = BX.flip s  ⊢ HasInt volume (fun X => f (U X)) a -/ exact ⟨U.measurePreserving.integrable_comp_of_integrable h.1, (MeasureTheory.integral_comp U f).trans h.2⟩
lemma flip_flip (s X) : flip s (flip s X) = X := by rcases sab s with ⟨a | a, b | b⟩ <;> apply ext3 <;> simp [flip, rot, a, b]
lemma int_ssum {n m : ℕ} {G : E6 → ℝ} {f g : ℕ → E6 → ℝ} {I : ℕ → ℕ → ℕ → ℝ} (hG : ∀ s X, G (flip s X) = G X)
    (h : ∀ a ∈ range n, ∀ b ∈ range m, ∀ s, HasInt volume (fun X => G X * (f a X * g b (flip s X))) (I a b s)) :
    HasInt volume (fun X => G X * (ssum n f X * ssum m g X)) (4 * ∑ a ∈ range n, ∑ b ∈ range m, ∑ s ∈ range 4, I a b s) := by
  refine (HasInt.sum fun a ha => HasInt.sum fun b hb => HasInt.sum (s := range 4) fun t _ => (HasInt.sum (s := range 4) fun s _ => h a ha b hb s).flip t).congr (fun X => ?_)
    (by simp only [sum_const, card_range, nsmul_eq_mul, ← mul_sum, Nat.cast_ofNat])
  --> X : E6
  --> ⊢ ∑ i ∈ range n, ∑ i_1 ∈ range m, ∑ i_2 ∈ range 4, ∑ i_3 ∈ range 4, G (flip i_2 X) * (f i (flip i_2 X) * g i_1 (flip i_3 (flip i_2 X))) = G X * (ssum n f X * ssum m g X)
  rw [ssum, ssum, sum_mul_sum, mul_sum]; refine sum_congr rfl fun a _ => ?_
  --> a : ℕ;  x✝ : a ∈ range n
  --> ⊢ ∑ i ∈ range m, ∑ i_1 ∈ range 4, ∑ i_2 ∈ range 4, G (flip i_1 X) * (f a (flip i_1 X) * g i (flip i_2 (flip i_1 X))) = G X * ∑ j ∈ range m, (∑ s ∈ range 4, f a (flip s X)) * ∑ s ∈ range 4, g j (flip s X)
  rw [mul_sum]; refine sum_congr rfl fun b _ => ?_
  --> b : ℕ;  x✝ : b ∈ range m
  --> ⊢ ∑ i ∈ range 4, ∑ i_1 ∈ range 4, G (flip i X) * (f a (flip i X) * g b (flip i_1 (flip i X))) = G X * ((∑ s ∈ range 4, f a (flip s X)) * ∑ s ∈ range 4, g b (flip s X))
  rw [sum_mul, mul_sum]; refine sum_congr rfl fun t ht => ?_
  --> t : ℕ;  ht : t ∈ range 4
  --> ⊢ ∑ i ∈ range 4, G (flip t X) * (f a (flip t X) * g b (flip i (flip t X))) = G X * (f a (flip t X) * ∑ s ∈ range 4, g b (flip s X))
  rw [← mul_sum, ← mul_sum, hG, flip_sum _ (mem_range.1 ht)]
lemma tri_le {n : ℕ} {I J : ℕ → ℕ → ℝ} {c : ℝ} (sym : ∀ a < n, ∀ b < n, I a b = I b a) (h : ∀ a < n, ∀ b < n, I a b ≤ c * J a b) :
    ∑ a ∈ range n, ∑ b ∈ range n, I a b ≤ c * ∑ a ∈ range n, ∑ b ∈ range (a + 1), (if b = a then 1 else 2) * J a b := by
  induction n with
  --> sym : ∀ a < 0, ∀ b < 0, I a b = I b a;  h : ∀ a < 0, ∀ b < 0, I a b ≤ c * J a b
  --> ⊢ ∑ a ∈ range 0, ∑ b ∈ range 0, I a b ≤ c * ∑ a ∈ range 0, ∑ b ∈ range (a + 1), (if b = a then 1 else 2) * J a b
  | zero => simp
  | succ n ih =>
    --> ih : (∀ a < n, ∀ b < n, I a b = I b a) → (∀ a < n, ∀ b < n, I a b ≤ c * J a b) → ∑ a ∈ range n, ∑ b ∈ range n, I a b ≤ c * ∑ a ∈ range n, ∑ b ∈ range (a + 1), (if b = a then 1 else 2) * J a b
    --> sym : ∀ a < n + 1, ∀ b < n + 1, I a b = I b a;  h : ∀ a < n + 1, ∀ b < n + 1, I a b ≤ c * J a b
    --> ⊢ ∑ a ∈ range (n + 1), ∑ b ∈ range (n + 1), I a b ≤ c * ∑ a ∈ range (n + 1), …
    have p := ih (fun a _ b _ => sym a (by omega) b (by omega)) fun a _ b _ => h a (by omega) b (by omega)
    --> p : ∑ a ∈ range n, ∑ b ∈ range n, I a b ≤ c * ∑ a ∈ range n, ∑ b ∈ range (a + 1), (if b = a then 1 else 2) * J a b
    have q : ∑ b ∈ range n, (I b n + I n b) ≤ ∑ b ∈ range n, c * ((if b = n then 1 else 2) * J n b) := sum_le_sum fun b hb => by
      --> b : ℕ;  hb : b ∈ range n  ⊢ I b n + I n b ≤ c * ((if b = n then 1 else 2) * J n b)
      have := mem_range.1 hb; rw [if_neg this.ne, sym b (by omega) n (by omega)]; /-> this : b < n  ⊢ I n b + I n b ≤ c * (2 * J n b) -/ linarith [h n (by omega) b (by omega)]
    rw [sum_range_succ, sum_range_succ (fun a => ∑ b ∈ range (a + 1), _)]
    --> ⊢ ∑ x ∈ range n, ∑ b ∈ range (n + 1), I x b + ∑ b ∈ range (n + 1), I n b ≤ c * (∑ x ∈ range n, ∑ b ∈ range (x + 1), (if b = x then 1 else 2) * J x b + ∑ b ∈ range (n + 1), (if b = n then 1 else 2) * J n b)
    simp only [sum_range_succ _ n, sum_add_distrib, ← mul_sum, if_true] at q ⊢; /-> q : ∑ x ∈ range n, I x n + ∑ x ∈ range n, I n x ≤ c * ∑ i ∈ range n, (if i = n then 1 else 2) * J n i  ⊢ ∑ x ∈ range n, ∑ b ∈ range n, I x b + ∑ x ∈ range n, I x n + (∑ b ∈ range n, I n b + I n n) ≤ c * (… + (∑ b ∈ range n, (if b = n then 1 else 2) * J n b + 1 * J n n)) -/ linarith [h n (by omega) n (by omega)]

def Ham (V f : E6 → ℝ) (X : E6) : ℝ := -Lap f X + V X * f X
lemma IsS.Lap {f : E6 → ℝ} (h : IsS f) : IsS (Lap f) := IsS.sum fun _ _ => (h.d _).d _
lemma Ham_dec {V f : E6 → ℝ} (hV : Tame V) (h : IsS f) : Dec (Ham V f) := ((hV.dec h.dec).sub h.Lap.dec).congr fun _ => by unfold Ham; /-> ⊢ V x✝ * f x✝ - Lap f x✝ = -Lap f x✝ + V x✝ * f x✝ -/ ring
lemma green {f g : E6 → ℝ} (hf : IsS f) (hg : Sm g) : HasInt volume (fun X => ∑ i, D f (dir i) X * D g (dir i) X + Lap f X * g X) 0 :=
  (HasInt.sum (s := univ) fun i _ => ibp hf hg (dir i)).congr (fun X => by rw [sum_add_distrib, Lap, sum_mul]) (by simp)
lemma Ham_symm {V f g : E6 → ℝ} (hf : IsS f) (hg : IsS g) {a : ℝ} (h : HasInt volume (fun X => Ham V f X * g X) a) : HasInt volume (fun X => Ham V g X * f X) a :=
  ((h.add (green hf hg.sm)).sub (green hg hf.sm)).congr (fun X => by simp only [Ham, mul_comm (D g _ _)]; ring) (by ring)
lemma Ham_form {V f : E6 → ℝ} (hf : IsS f) {a : ℝ} (h : HasInt volume (fun X => Ham V f X * f X) a) : HasInt volume (fun X => TT f X + V X * f X ^ 2) a :=
  (h.add (green hf hf.sm)).congr (fun X => by simp only [Ham, TT_eq, pow_two]; ring) (by ring)
lemma Ham_comb (V : E6 → ℝ) {n : ℕ} {φ : ℕ → E6 → ℝ} (h : ∀ i < n, IsS (φ i)) (x : ℕ → ℝ) : Ham V (comb n x φ) = comb n x fun i => Ham V (φ i) := by
  ext z; simp only [Ham, Lap, D_comb fun i hi => (h i hi).sm, D_comb fun i hi => ((h i hi).d _).sm]
  --> z : E6
  --> ⊢ -∑ x_1, comb n x (fun i => D (D (φ i) (dir x_1)) (dir x_1)) z + V z * comb n x φ z = comb n x (fun i => Ham V (φ i)) z
  simp only [comb, Ham, Lap, mul_add, sum_add_distrib, mul_neg, sum_neg_distrib, mul_sum, mul_left_comm (V z)]; /-> ⊢ -∑ x_1, ∑ x_2 ∈ range n, x x_2 * D (D (φ x_2) (dir x_1)) (dir x_1) z + ∑ x_1 ∈ range n, x x_1 * (V z * φ x_1 z) = -∑ x_1 ∈ range n, ∑ i, x x_1 * D (D (φ x_1) (dir i)) (dir i) z + ∑ x_1 ∈ range n, x x_1 * (V z * φ x_1 z) -/ rw [sum_comm]

/-- The Lehmann-Goerisch step: trial functions with small residuals remove the finite-rank operator. -/
theorem lehmann {V : E6 → ℝ} (hV : Tame V) {m n : ℕ} {k φ : ℕ → E6 → ℝ} {res η : ℕ → ℝ} (dk : ∀ j < n, Dec (k j)) (hφ : ∀ j < n, IsS (φ j)) (sφ : ∀ j, Sym m (φ j))
    {G : E6 → ℝ} (tG : Tame G) (G0 : ∀ p, 0 ≤ G p)
    (h : ∀ χ r R, IsS χ → Sym m χ → (∀ j < n, ∫ X, k j X * χ X = 0) → HasFT r R → 0 ≤ QQ V χ + 2 * (∫ X, r X * χ X) + ∫ p, G p * R p ^ 2)
    (hr : ∀ j < n, ∃ y R, HasFT (fun X => Ham V (φ j) X + comb n y k X) R ∧ ∫ p, G p * R p ^ 2 ≤ res j) (η0 : ∀ j < n, 0 < η j) (η1 : ∑ j ∈ range n, η j ≤ 1)
    (inj : ∀ x : ℕ → ℝ, (∀ j < n, ∑ i ∈ range n, x i * ∫ X, k j X * φ i X = 0) → ∑ i ∈ range n, x i ^ 2 ≤ 0)
    (psd : ∀ x : ℕ → ℝ, ∑ j ∈ range n, x j ^ 2 / η j * res j ≤ ∑ i ∈ range n, ∑ j ∈ range n, x i * x j * ∫ X, Ham V (φ i) X * φ j X)
    (ψ : E6 → ℝ) (hψ : IsS ψ) (sψ : Sym m ψ) : 0 ≤ QQ V ψ := by
  obtain ⟨x, hx⟩ := decompose (l := fun j g => ∫ X, k j X * g X) (fun j hj => (dk j hj).lin) (fun i hi => (hφ i hi).sm) inj hψ.sm
  --> x : ℕ → ℝ;  hx : ∀ j < n, ∫ (X : E6), k j X * (fun z => ψ z - comb n x φ z) X = 0
  choose! y R ft bd using hr
  --> y : ℕ → ℕ → ℝ;  R : ℕ → E6 → ℝ;  ft : ∀ j < n, HasFT (fun X => Ham V (φ j) X + comb n (y j) k X) (R j)
  --> bd : ∀ j < n, ∫ (p : E6), G p * R j p ^ 2 ≤ res j
  have hu := IsS.comb hφ x; have hχ := hψ.sub hu
  --> hu : IsS (comb n x φ);  hχ : IsS fun x_1 => ψ x_1 - comb n x φ x_1
  have F := HasFT.sum fun j hj => (ft j (mem_range.1 hj)).mul (x j)
  --> F : HasFT (fun X => ∑ i ∈ range n, x i * (Ham V (φ i) X + comb n (y i) k X)) fun p => ∑ i ∈ range n, x i * R i p
  have a := h _ _ _ hχ ⟨fun s hs X => by simp only [comb, sψ.1 s hs, (sφ _).1 s hs], fun X => by simp only [comb, sψ.2, (sφ _).2]⟩ hx F
  --> a : 0 ≤ ((QQ V fun x_1 => ψ x_1 - comb n x φ x_1) + 2 * ∫ (X : E6), (∑ i ∈ range n, x i * (Ham V (φ i) X + comb n (y i) k X)) * (ψ X - comb n x φ X)) + ∫ (p : E6), G p * (∑ i ∈ range n, x i * R i p) ^ 2
  have b := (tG.dec F.dec.sq).i.le (HasInt.sum fun j hj => (tG.dec (ft j (mem_range.1 hj)).dec.sq).i.mul (x j ^ 2 / η j)) fun p => by
    --> p : E6  ⊢ G p * (∑ i ∈ range n, x i * R i p) ^ 2 ≤ ∑ i ∈ range n, x i ^ 2 / η i * (G p * R i p ^ 2)
    have p0 (j) (hj : j ∈ range n) : 0 ≤ x j ^ 2 / η j * R j p ^ 2 := by have := η0 j (mem_range.1 hj); /-> this : 0 < η j -/ positivity
    simp only [mul_left_comm _ (G p), ← mul_sum]; refine mul_le_mul_of_nonneg_left ?_ (G0 p)
    --> ⊢ (∑ i ∈ range n, x i * R i p) ^ 2 ≤ ∑ i ∈ range n, x i ^ 2 / η i * R i p ^ 2
    exact (sum_sq_le_sum_mul_sum_of_sq_le_mul _ (fun j hj => (η0 j (mem_range.1 hj)).le) p0 fun j hj => le_of_eq (by have := η0 j (mem_range.1 hj); field_simp)).trans
      (mul_le_of_le_one_left (sum_nonneg p0) η1)
  --> b : ∫ (x_1 : E6), G x_1 * (∑ i ∈ range n, x i * R i x_1) ^ 2 ≤ ∑ i ∈ range n, x i ^ 2 / η i * ∫ (x : E6), G x * R i x ^ 2
  have c := (b.trans (sum_le_sum fun j hj => mul_le_mul_of_nonneg_left (bd j (mem_range.1 hj)) (div_nonneg (sq_nonneg _) (η0 j (mem_range.1 hj)).le))).trans (psd x)
  --> c : ∫ (x_1 : E6), G x_1 * (∑ i ∈ range n, x i * R i x_1) ^ 2 ≤ ∑ i ∈ range n, ∑ j ∈ range n, x i * x j * ∫ (X : E6), Ham V (φ i) X * φ j X
  have dH (i) (hi : i < n) := Ham_dec hV (hφ i hi)
  --> dH : ∀ i < n, Dec (Ham V (φ i))
  rw [← int_comb2 dH fun i hi => (hφ i hi).dec, ← Ham_comb V hφ] at c
  --> c : ∫ (x_1 : E6), G x_1 * (∑ i ∈ range n, x i * R i x_1) ^ 2 ≤ ∫ (z : E6), Ham V (comb n x φ) z * comb n x φ z
  have e : ∫ X, comb n x (fun j X => Ham V (φ j) X + comb n (y j) k X) X * (ψ X - comb n x φ X) = ∫ X, Ham V (comb n x φ) X * (ψ X - comb n x φ X) := by
    rw [Ham_comb V hφ, int_comb dH x hχ.dec.tame, int_comb (fun j hj => (ft j hj).s.dec) x hχ.dec.tame]
    --> ⊢ ∑ i ∈ range n, x i * ∫ (z : E6), (Ham V (φ i) z + comb n (y i) k z) * (ψ z - comb n x φ z) = ∑ i ∈ range n, x i * ∫ (z : E6), Ham V (φ i) z * (ψ z - comb n x φ z)
    refine sum_congr rfl fun j hj => congrArg _ ((((dH j (mem_range.1 hj)).mul hχ.dec).i.add ((Dec.comb dk (y j)).mul hχ.dec).i).congr (fun _ => by ring) ?_).2
    --> j : ℕ;  hj : j ∈ range n
    --> ⊢ (∫ (x_1 : E6), Ham V (φ j) x_1 * (ψ x_1 - comb n x φ x_1)) + ∫ (x_1 : E6), comb n (y j) k x_1 * (ψ x_1 - comb n x φ x_1) = ∫ (z : E6), Ham V (φ j) z * (ψ z - comb n x φ z)
    rw [int_comb dk _ hχ.dec.tame, sum_eq_zero fun l hl => mul_eq_zero_of_right _ (hx l (mem_range.1 hl)), add_zero]
  have f := ((((QQ_i hV hχ.sm).add ((((Ham_dec hV hu).mul hχ.dec).i.add (green hu hχ.sm)).mul 2)).add (Ham_form hu ((Ham_dec hV hu).mul hu.dec).i))).le (QQ_i hV hψ.sm)
    fun X => le_of_eq (by simp only [TT_eq, Ham, D_sub hψ.sm hu.sm, Fin.sum_univ_six]; /-> X : E6  ⊢ (long) -/ ring)
  --> f : (QQ V fun x_1 => ψ x_1 - comb n x φ x_1) + 2 * ((∫ (x_1 : E6), Ham V (comb n x φ) x_1 * (ψ x_1 - comb n x φ x_1)) + 0) + ∫ (x_1 : E6), Ham V (comb n x φ) x_1 * comb n x φ x_1 ≤ QQ V ψ
  change 0 ≤ _ + 2 * (∫ X, comb n x (fun j X => Ham V (φ j) X + comb n (y j) k X) X * (ψ X - comb n x φ X)) + _ at a
  --> a : 0 ≤ (… + 2 * ∫ (X : E6), comb n x (fun j X => Ham V (φ j) X + comb n (y j) k X) X * (ψ X - comb n x φ X)) + …
  linarith
end BX
end

/-! ## The centre of mass, and cutting off a trial function -/
noncomputable section
namespace BX
open Finset Real Filter Topology

lemma soft_zero (z : ℂ) : soft 0 ‖z‖ = 1 / ‖z‖ := by simp [soft]
lemma VV_le {ε : ℝ} (h : 0 < ε) (d s t : ℝ) (hs : 0 < s) : ∀ᵐ X : E6, VV ε d s t X ≤ VV 0 d s t X := by
  have nz (i : Fin 3) : ∀ᵐ X : E6, X i ≠ 0 := measure_eq_zero_iff_ae_notMem.1 (Measure.addHaar_submodule volume (LinearMap.ker (PiLp.projₗ 2 (𝕜 := ℝ) (fun _ : Fin 3 => ℂ) i))
    fun h => by simpa using Submodule.eq_top_iff'.1 h (WithLp.toLp 2 fun _ => 1))
  have k {z : ℂ} (hz : z ≠ 0) : soft ε ‖z‖ ≤ soft 0 ‖z‖ := by unfold soft; /-> ⊢ 1 / √(‖z‖ * ‖z‖ + ε * ε) ≤ 1 / √(‖z‖ * ‖z‖ + 0 * 0) -/ gcongr
  filter_upwards [nz 0, nz 1] with X a b
  --> X : E6;  a : X.ofLp 0 ≠ 0;  b : X.ofLp 1 ≠ 0
  exact sub_le_sub_right (add_le_add (k (by simpa [dot3])) (k (by simp [dot3, b, hs.ne']))) _

/-- The energy density with the centre of mass, whose kinetic energy has the coefficient `c`. -/
def dens (c : ℝ) (V : E6 → ℝ) (F : ℂ × E6 → ℝ) (y : ℂ × E6) : ℝ := c * (D F (1, 0) y ^ 2 + D F (.I, 0) y ^ 2) + (∑ i, D F (0, dir i) y ^ 2 + V y.2 * F y ^ 2)

lemma jacobi {s t : ℝ} (hM : 0 < holeMass) (hs : 0 < s) (ht : 0 < t) (es : s ^ 2 = 1 / holeMass) (et : t ^ 2 = (1 + 1 / holeMass) / 2 / 2) :
    ∃ L : (ℂ × E6) ≃L[ℝ] (Fin 4 → Plane), ∀ ψ, ContDiff ℝ 1 ψ → ∀ E y, dens (4 * (1 + holeMass))⁻¹ (fun X => VV 0 separation s t X - E) (fun y => ψ (L y)) y =
      kinetic ![1, 1, holeMass, holeMass] ψ (L y) + potential (L y) * ψ (L y) ^ 2 - E * ψ (L y) ^ 2 := by
  obtain ⟨θ, hθ⟩ : ∃ θ, θ = holeMass / (1 + holeMass) := ⟨_, rfl⟩
  obtain ⟨P, P0, P1⟩ : ∃ P : ℂ ≃ₗᵢ[ℝ] Plane, EuclideanSpace.single 0 1 = P 1 ∧ EuclideanSpace.single 1 1 = P .I :=
    ⟨Complex.orthonormalBasisOneI.repr, by ext i; fin_cases i <;> simp, by ext i; /-> i : Fin 2  ⊢ (EuclideanSpace.single 1 1).ofLp i = (Complex.orthonormalBasisOneI.repr Complex.I).ofLp i -/ fin_cases i <;> simp⟩
  let a : Fin 4 → ℝ := ![1 / 2, -1 / 2, 0, 0]
  let b : Fin 4 → ℝ := ![0, 0, s / 2, -s / 2]
  let c : Fin 4 → ℝ := ![θ * t, θ * t, (θ - 1) * t, (θ - 1) * t]
  obtain ⟨L, hL⟩ := exists_equiv (fun (y : ℂ × E6) (i : Fin 4) => P (y.1 + dot3 (a i) (b i) (c i) y.2)) (by rw [Module.finrank_prod, dim6]; /-> ⊢ Module.finrank ℝ ℂ + 6 = Module.finrank ℝ (Fin 4 → Plane) -/ simp [Module.finrank_pi_fintype])
    (fun x y => funext fun i => by rw [Pi.add_apply, ← map_add]; congr 1; simp [dot3]; /-> x y : ℂ × E6;  i : Fin 4  ⊢ x.1 + y.1 + (↑(a i) * x.2.ofLp 0 + ↑(a i) * y.2.ofLp 0 + (↑(b i) * x.2.ofLp 1 + ↑(b i) * y.2.ofLp 1) + (↑(c i) * x.2.ofLp 2 + ↑(c i) * y.2.ofLp 2)) = x.1 + (↑(a i) * x.2.ofLp 0 + ↑(b i) * x.2.ofLp 1 + ↑(c i) * x.2.ofLp 2) + (y.1 + (↑(a i) * y.2.ofLp 0 + ↑(b i) * y.2.ofLp 1 + ↑(c i) * y.2.ofLp 2)) -/ ring)
    (fun x y => funext fun i => by rw [Pi.smul_apply, ← map_smul]; congr 1; simp [dot3]; ring) fun y h => by
      --> y : ℂ × E6;  h : (fun i => P (y.1 + dot3 (a i) (b i) (c i) y.2)) = 0  ⊢ y = 0
      have k (i) := P.map_eq_zero_iff.1 (congrFun h i)
      --> k : ∀ (i : Fin 4), y.1 + dot3 (a i) (b i) (c i) y.2 = 0
      have k0 := k 0; have k1 := k 1; have k2 := k 2; have k3 := k 3
      --> k0 : y.1 + dot3 (a 0) (b 0) (c 0) y.2 = 0;  k1 : y.1 + dot3 (a 1) (b 1) (c 1) y.2 = 0
      --> k2 : y.1 + dot3 (a 2) (b 2) (c 2) y.2 = 0;  k3 : y.1 + dot3 (a 3) (b 3) (c 3) y.2 = 0
      simp [a, b, c, dot3] at k0 k1 k2 k3
      --> k0 : y.1 + (2⁻¹ * y.2.ofLp 0 + ↑θ * ↑t * y.2.ofLp 2) = 0
      --> k1 : y.1 + (-1 / 2 * y.2.ofLp 0 + ↑θ * ↑t * y.2.ofLp 2) = 0
      --> k2 : y.1 + (↑s / 2 * y.2.ofLp 1 + (↑θ - 1) * ↑t * y.2.ofLp 2) = 0
      --> k3 : y.1 + (-↑s / 2 * y.2.ofLp 1 + (↑θ - 1) * ↑t * y.2.ofLp 2) = 0
      have e2 : y.2 2 = 0 := mul_left_cancel₀ (Complex.ofReal_ne_zero.2 ht.ne') (by linear_combination (k0 + k1 - k2 - k3) / 2)
      have e1 : y.2 1 = 0 := mul_left_cancel₀ (Complex.ofReal_ne_zero.2 hs.ne') (by linear_combination k2 - k3)
      exact Prod.ext (show y.1 = 0 by linear_combination (k0 + k1) / 2 - θ * t * e2) (ext3 (show y.2 0 = 0 by linear_combination k0 - k1) e1 e2)
  --> L : (ℂ × E6) ≃L[ℝ] Fin 4 → Plane
  --> hL : ∀ (x : ℂ × E6), L x = fun i => P (x.1 + dot3 (a i) (b i) (c i) x.2)
  refine ⟨L, fun ψ hψ E y => ?_⟩
  --> ψ : (Fin 4 → Plane) → ℝ;  hψ : ContDiff ℝ 1 ψ;  E : ℝ;  y : ℂ × E6
  have V : potential (L y) = VV 0 separation s t y.2 := by
    have at' (z) : attraction (P z) = soft separation ‖z‖ := by simp [attraction, soft, pow_two]
    simp only [potential, hL, ← map_sub, at', P.norm_map, ← soft_zero, VV, rep, att]; rw [sub_sub, sub_sub, sub_sub, ← add_assoc, ← add_assoc]
    congrm soft _ ‖?_‖ + soft _ ‖?_‖ - (soft _ ‖?_‖ + soft _ ‖?_‖ + soft _ ‖?_‖ + soft _ ‖?_‖) <;> simp [a, b, c, dot3] <;> ring
  have d (v : ℂ) (o p q r : ℝ) {w} (h : w = (o • v, mk3 (p • v) (q • v) (r • v))) :
      D (fun y => ψ (L y)) w y = ∑ i, (o + p * a i + q * b i + r * c i) * fderiv ℝ ψ (L y) (Pi.single i (P v)) := by
    rw [D_equiv hψ, D, ← univ_sum_single (L w), map_sum]; refine sum_congr rfl fun i _ => ?_
    --> i : Fin 4;  x✝ : i ∈ univ  ⊢ (fderiv ℝ ψ (L y)) (Pi.single i (L w i)) = …
    rw [← smul_eq_mul (o + _ + _ + _), ← map_smul, ← Pi.single_smul, ← map_smul, hL w]; simp only []; congr 3; simp [h, dot3]; /-> ⊢ ↑o * v + (↑(a i) * (↑p * v) + ↑(b i) * (↑q * v) + ↑(c i) * (↑r * v)) = (↑o + ↑p * ↑(a i) + ↑q * ↑(b i) + ↑r * ↑(c i)) * v -/ ring
  have d0 (v) := d v 1 0 0 0 (w := (v, 0)) (by simp; /-> v : ℂ  ⊢ 0 = mk3 0 0 0 -/ apply ext3 <;> rfl)
  --> d0 : ∀ (v : ℂ), D (fun y => ψ (L y)) (v, 0) y = ∑ i, (1 + 0 * a i + 0 * b i + 0 * c i) * (fderiv ℝ ψ (L y)) (Pi.single i (P v))
  have d1 (v) := d v 0 1 0 0 (w := (0, mk3 v 0 0)) (by simp)
  --> d1 : ∀ (v : ℂ), D (fun y => ψ (L y)) (0, mk3 v 0 0) y = ∑ i, (0 + 1 * a i + 0 * b i + 0 * c i) * (fderiv ℝ ψ (L y)) (Pi.single i (P v))
  have d2 (v) := d v 0 0 1 0 (w := (0, mk3 0 v 0)) (by simp)
  --> d2 : ∀ (v : ℂ), D (fun y => ψ (L y)) (0, mk3 0 v 0) y = ∑ i, (0 + 0 * a i + 1 * b i + 0 * c i) * (fderiv ℝ ψ (L y)) (Pi.single i (P v))
  have d3 (v) := d v 0 0 0 1 (w := (0, mk3 0 0 v)) (by simp)
  --> d3 : ∀ (v : ℂ), D (fun y => ψ (L y)) (0, mk3 0 0 v) y = ∑ i, (0 + 0 * a i + 0 * b i + 1 * c i) * (fderiv ℝ ψ (L y)) (Pi.single i (P v))
  have key (x : Fin 4 → ℝ) : (4 * (1 + holeMass))⁻¹ * (x 0 + x 1 + x 2 + x 3) ^ 2 + (x 0 - x 1) ^ 2 / 4 + s ^ 2 * (x 2 - x 3) ^ 2 / 4 + t ^ 2 * (θ * (x 0 + x 1) + (θ - 1) * (x 2 + x 3)) ^ 2 =
      (x 0 ^ 2 + x 1 ^ 2) / 2 + (x 2 ^ 2 + x 3 ^ 2) / (2 * holeMass) := by rw [es, et, hθ]; field_simp; /-> ⊢ (1 + holeMass) * (holeMass * ((x 0 + x 1 + x 2 + x 3) ^ 2 + (1 + holeMass) * (x 0 - x 1) ^ 2) + (1 + holeMass) * (x 2 - x 3) ^ 2) * 2 ^ 2 + 4 * (holeMass + 1) * (holeMass * (x 0 + x 1) + (holeMass - (1 + holeMass)) * (x 2 + x 3)) ^ 2 = 4 * (1 + holeMass) ^ 2 * 2 * (holeMass * (x 0 ^ 2 + x 1 ^ 2) + (x 2 ^ 2 + x 3 ^ 2)) -/ ring
  generalize (4 * (1 + holeMass))⁻¹ = κ at key
  --> κ : ℝ
  --> key : ∀ (x : Fin 4 → ℝ), κ * (x 0 + x 1 + x 2 + x 3) ^ 2 + (x 0 - x 1) ^ 2 / 4 + s ^ 2 * (x 2 - x 3) ^ 2 / 4 + … = …
  --> ⊢ dens κ … (fun y => ψ (L y)) y = …
  simp only [dens, Fin.sum_univ_six, dir, Matrix.cons_val, d0, d1, d2, d3, V, kinetic, Fin.sum_univ_four, Fin.sum_univ_two, P0, P1, a, b, c]
  linear_combination key (fun i => fderiv ℝ ψ (L y) (Pi.single i (P 1))) + key fun i => fderiv ℝ ψ (L y) (Pi.single i (P .I))

lemma HasInt.equiv {E F : Type*} [NormedAddCommGroup E] [NormedSpace ℝ E] [MeasureSpace E] [BorelSpace E] [FiniteDimensional ℝ E] [(volume : Measure E).IsAddHaarMeasure]
    [NormedAddCommGroup F] [NormedSpace ℝ F] [MeasureSpace F] [BorelSpace F] [FiniteDimensional ℝ F] [(volume : Measure F).IsAddHaarMeasure]
    {f : F → ℝ} {a : ℝ} (h : HasInt volume f a) (L : E ≃L[ℝ] F) : ∃ c, 0 < c ∧ HasInt volume (fun x => f (L x)) (c * a) := by
  obtain ⟨c, c0, hc⟩ := change L
  --> c : ℝ;  c0 : 0 < c;  hc : ∀ (f : F → ℝ), ∫ (x : E), f (L x) = c * ∫ (y : F), f y
  refine ⟨c, c0, (L.toHomeomorph.measurableEmbedding.integrable_map_iff (g := f)).1 ?_, by rw [hc, h.2]⟩
  --> ⊢ Integrable f (Measure.map (⇑L.toHomeomorph) volume)
  change Integrable f (volume.map L)
  rw [Measure.isAddLeftInvariant_eq_smul (volume.map L) volume]; /-> ⊢ Integrable f ((Measure.map (⇑L) volume).addHaarScalarFactor volume • volume) -/ exact h.1.smul_measure_nnreal
lemma sq_i {ψ : (Fin 4 → Plane) → ℝ} (h : ContDiff ℝ (⊤ : ℕ∞) ψ) (k : HasCompactSupport ψ) : HasInt volume (fun x => ψ x ^ 2) (∫ x, ψ x ^ 2) := (IsS.compact h k).dec.sq.i

theorem claim_of {s t E : ℝ} (hM : 0 < holeMass) (hs : 0 < s) (ht : 0 < t) (es : s ^ 2 = 1 / holeMass) (et : t ^ 2 = (1 + 1 / holeMass) / 2 / 2) (hE : E < 0)
    (h : ∀ f : E6 → ℝ, ContDiff ℝ (⊤ : ℕ∞) f → HasCompactSupport f → ∀ a, HasInt volume (fun X => TT f X + (VV 0 separation s t X - E) * f X ^ 2) a → 0 ≤ a) : Claim E := by
  intro ψ hψ cψ
  --> ψ : (Fin 4 → Plane) → ℝ;  hψ : ContDiff ℝ (↑⊤) ψ;  cψ : HasCompactSupport ψ
  --> ⊢ E * ∫ (x : Fin 4 → Plane), ψ x ^ 2 ≤ ∫ (x : Fin 4 → Plane), kinetic ![1, 1, holeMass, holeMass] ψ x + potential x * ψ x ^ 2
  obtain ⟨L, hL⟩ := jacobi hM hs ht es et
  --> L : (ℂ × E6) ≃L[ℝ] Fin 4 → Plane
  --> hL : ∀ (ψ : (Fin 4 → Plane) → ℝ), ContDiff ℝ 1 ψ → ∀ (E : ℝ) (y : ℂ × E6), dens (4 * (1 + holeMass))⁻¹ (fun X => VV 0 separation s t X - E) (fun y => ψ (L y)) y = kinetic ![1, 1, holeMass, holeMass] ψ (L y) + potential (L y) * ψ (L y) ^ 2 - E * ψ (L y) ^ 2
  by_contra n; rw [not_le] at n
  --> n : ∫ (x : Fin 4 → Plane), kinetic ![1, 1, holeMass, holeMass] ψ x + potential x * ψ x ^ 2 < E * ∫ (x : Fin 4 → Plane), ψ x ^ 2
  --> ⊢ False
  have i := HasInt.of (Integrable.of_integral_ne_zero (n.trans_le (mul_nonpos_of_nonpos_of_nonneg hE.le (by positivity))).ne)
  --> i : HasInt volume (fun a => kinetic ![1, 1, holeMass, holeMass] ψ a + potential a * ψ a ^ 2) (∫ (x : Fin 4 → Plane), kinetic ![1, 1, holeMass, holeMass] ψ x + potential x * ψ x ^ 2)
  obtain ⟨c, c0, j⟩ := (i.sub ((sq_i hψ cψ).mul E)).equiv L
  --> c : ℝ;  c0 : 0 < c
  --> j : HasInt volume (fun x => kinetic ![1, 1, holeMass, holeMass] ψ (L x) + potential (L x) * ψ (L x) ^ 2 - E * ψ (L x) ^ 2) (c * ((∫ (x : Fin 4 → Plane), kinetic ![1, 1, holeMass, holeMass] ψ x + potential x * ψ x ^ 2) - E * ∫ (x : Fin 4 → Plane), ψ x ^ 2))
  simp only [← hL ψ (hψ.of_le (by simp))] at j
  --> j : HasInt volume (fun x => dens (4 * (1 + holeMass))⁻¹ (fun X => VV 0 separation s t X - E) (fun y => ψ (L y)) x) …
  refine (mul_neg_of_pos_of_neg c0 (sub_neg.2 n)).not_ge ?_
  --> ⊢ 0 ≤ c * ((∫ (x : Fin 4 → Plane), kinetic ![1, 1, holeMass, holeMass] ψ x + potential x * ψ x ^ 2) - E * ∫ (x : Fin 4 → Plane), ψ x ^ 2)
  rw [← j.2]; refine le_of_le_of_eq (integral_nonneg fun C => ?_) (integral_prod _ j.1).symm
  --> C : ℂ
  --> ⊢ 0 C ≤ ∫ (y : E6), dens (4 * (1 + holeMass))⁻¹ (fun X => VV 0 separation s t X - E) (fun y => ψ (L y)) (C, y)
  have sF : ContDiff ℝ (⊤ : ℕ∞) fun y => ψ (L y) := hψ.comp L.contDiff
  have cF : HasCompactSupport fun y => ψ (L y) := cψ.comp_homeomorph L.toHomeomorph
  generalize (fun y => ψ (L y)) = F at sF cF
  --> F : ℂ × E6 → ℝ;  sF : ContDiff ℝ (↑⊤) F;  cF : HasCompactSupport F
  --> ⊢ 0 C ≤ ∫ (y : E6), dens (4 * (1 + holeMass))⁻¹ (fun X => VV 0 separation s t X - E) F (C, y)
  have S := (IsS.compact sF cF).sm
  --> S : Sm F
  by_contra n; rw [not_le] at n
  --> n : ∫ (y : E6), dens (4 * (1 + holeMass))⁻¹ (fun X => VV 0 separation s t X - E) F (C, y) < 0 C
  --> ⊢ False
  have k := ((((S.d (1, 0)).sq.add (S.d (.I, 0)).sq).cmul (4 * (1 + holeMass))⁻¹).right C).i
  --> k : HasInt volume (fun y => (4 * (1 + holeMass))⁻¹ * (D F (1, 0) (C, y) ^ 2 + D F (Complex.I, 0) (C, y) ^ 2)) (∫ (x : E6), (4 * (1 + holeMass))⁻¹ * (D F (1, 0) (C, x) ^ 2 + D F (Complex.I, 0) (C, x) ^ 2))
  have := h (fun X => F (C, X)) (sF.comp (by fun_prop)) (.intro (cF.image continuous_snd) fun X hX => by by_contra n; exact hX ⟨(C, X), subset_tsupport _ n, rfl⟩) _
    (((HasInt.of (Integrable.of_integral_ne_zero n.ne)).sub k).congr (fun X => by simp only [dens, TT_eq, D_right S.cd]; ring) rfl)
  --> this : 0 ≤ (∫ (x : E6), dens (4 * (1 + holeMass))⁻¹ (fun X => VV 0 separation s t X - E) F (C, x)) - ∫ (x : E6), (4 * (1 + holeMass))⁻¹ * (D F (1, 0) (C, x) ^ 2 + D F (Complex.I, 0) (C, x) ^ 2)
  simp only [Pi.zero_apply] at n; /-> n : ∫ (y : E6), dens (4 * (1 + holeMass))⁻¹ (fun X => VV 0 separation s t X - E) F (C, y) < 0 -/ linarith [k.nonneg fun _ => by positivity]

theorem not_claim {s t E a : ℝ} (hM : 0 < holeMass) (hs : 0 < s) (ht : 0 < t) (es : s ^ 2 = 1 / holeMass) (et : t ^ 2 = (1 + 1 / holeMass) / 2 / 2)
    {f : E6 → ℝ} (hf : IsS f) (h : HasInt volume (fun X => TT f X + (VV 0 separation s t X - E) * f X ^ 2) a) (neg : a < 0) : ¬Claim E := by
  intro cl
  --> cl : Claim E  ⊢ False
  obtain ⟨L, hL⟩ := jacobi hM hs ht es et
  --> L : (ℂ × E6) ≃L[ℝ] Fin 4 → Plane
  --> hL : ∀ (ψ : (Fin 4 → Plane) → ℝ), ContDiff ℝ 1 ψ → ∀ (E : ℝ) (y : ℂ × E6), dens (4 * (1 + holeMass))⁻¹ (fun X => VV 0 separation s t X - E) (fun y => ψ (L y)) y = kinetic ![1, 1, holeMass, holeMass] ψ (L y) + potential (L y) * ψ (L y) ^ 2 - E * ψ (L y) ^ 2
  have κ0 : 0 < (4 * (1 + holeMass))⁻¹ := by positivity
  generalize (4 * (1 + holeMass))⁻¹ = κ at hL κ0
  --> κ : ℝ
  --> hL : ∀ (ψ : (Fin 4 → Plane) → ℝ), ContDiff ℝ 1 ψ → ∀ (E : ℝ) (y : ℂ × E6), dens κ … (fun y => ψ (L y)) y = …
  --> κ0 : 0 < κ
  obtain ⟨V, hV⟩ : ∃ V, V = fun X => VV 0 separation s t X - E := ⟨_, rfl⟩
  replace h : HasInt volume (fun X => TT f X + V X * f X ^ 2) a := hV ▸ h
  have mV : Measurable V := by rw [hV]; unfold VV rep att soft dot3; fun_prop
  have pos (F : ℂ × E6 → ℝ) (sF : ContDiff ℝ (⊤ : ℕ∞) F) (cF : HasCompactSupport F) : 0 ≤ ∫ y, dens κ V F y := by
    by_contra n; rw [not_le] at n
    --> n : ∫ (y : ℂ × E6), dens κ V F y < 0  ⊢ False
    obtain ⟨c, c0, j⟩ := (HasInt.of (Integrable.of_integral_ne_zero n.ne)).equiv L.symm
    --> c : ℝ;  c0 : 0 < c
    --> j : HasInt volume (fun x => dens κ V F (L.symm x)) (c * ∫ (x : ℂ × E6), dens κ V F x)
    have s1 : ContDiff ℝ (⊤ : ℕ∞) fun x => F (L.symm x) := sF.comp L.symm.contDiff
    have s2 : HasCompactSupport fun x => F (L.symm x) := cF.comp_homeomorph L.symm.toHomeomorph
    have := cl _ s1 s2
    --> this : E * ∫ (x : Fin 4 → Plane), F (L.symm x) ^ 2 ≤ ∫ (x : Fin 4 → Plane), kinetic ![1, 1, holeMass, holeMass] (fun x => F (L.symm x)) x + potential x * F (L.symm x) ^ 2
    rw [(j.add ((sq_i s1 s2).mul E)).val (g := fun x => kinetic _ _ x + _) fun x => by
      --> x : Fin 4 → Plane
      --> ⊢ dens κ V F (L.symm x) + E * F (L.symm x) ^ 2 = kinetic ![1, 1, holeMass, holeMass] (fun x => F (L.symm x)) x + potential x * F (L.symm x) ^ 2
      have := hL _ (s1.of_le (by simp)) E (L.symm x); simp only [L.symm_apply_apply, L.apply_symm_apply, ← hV] at this; linarith] at this
    --> this : … ≤ (c * ∫ (x : ℂ × E6), dens κ V F x) + E * ∫ (x : Fin 4 → Plane), F (L.symm x) ^ 2
    linarith [mul_neg_of_pos_of_neg c0 n]
  obtain ⟨b, b0, hb⟩ := exists_pos_mul_lt (neg_pos.2 neg) (2 * κ * ∫ X, f X ^ 2)
  --> b : ℝ;  b0 : 0 < b;  hb : (2 * κ * ∫ (X : E6), f X ^ 2) * b < -a
  have hg := term_S b0 0 1 ((0 : ℝ) • (1 : ℂ))
  --> hg : IsS (term 0 1 b (0 • 1))
  have g1 := (hg.dec.mul hg.dec).i; have g2 := ((ibp hg hg.sm 1).add (ibp hg hg.sm .I)).sub (hg.lap.dec.mul hg.dec).i
  --> g1 : HasInt volume (fun x => term 0 1 b (0 • 1) x * term 0 1 b (0 • 1) x) (∫ (x : ℂ), term 0 1 b (0 • 1) x * term 0 1 b (0 • 1) x)
  --> g2 : HasInt volume (fun x => D (term 0 1 b (0 • 1)) 1 x * D (term 0 1 b (0 • 1)) 1 x + D (D (term 0 1 b (0 • 1)) 1) 1 x * term 0 1 b (0 • 1) x + (D (term 0 1 b (0 • 1)) Complex.I x * D (term 0 1 b (0 • 1)) Complex.I x + D (D (term 0 1 b (0 • 1)) Complex.I) Complex.I x * term 0 1 b (0 • 1) x) - lap (term 0 1 b (0 • 1)) x * term 0 1 b (0 • 1) x) (0 + 0 - ∫ (x : ℂ), lap (term 0 1 b (0 • 1)) x * term 0 1 b (0 • 1) x)
  replace g2 := g2.congr (g := gs (term 0 1 b ((0 : ℝ) • (1 : ℂ)))) (b := π) (fun z => by simp only [gs, lap]; ring)
    (by rw [lap_term, int_pair norm_one b0 b0]; simp [pair]; field_simp; /-> ⊢ -(4 * (1 + -(1 + 1))) = (1 + 1) ^ 2 -/ ring)
  --> g2 : HasInt volume (gs (term 0 1 b (0 • 1))) π
  replace g1 := g1.congr (b := π / (2 * b)) (fun _ => rfl) (by rw [int_pair norm_one b0 b0]; simp [pair]; field_simp; /-> ⊢ 2 = 1 + 1 -/ ring)
  --> g1 : HasInt volume (fun x => term 0 1 b (0 • 1) x * term 0 1 b (0 • 1) x) (π / (2 * b))
  generalize term 0 1 b _ = g at hg g1 g2
  --> g : ℂ → ℝ;  hg : IsS g;  g1 : HasInt volume (fun x => g x * g x) (π / (2 * b))
  --> g2 : HasInt volume (gs g) π
  have pr {u : ℂ → ℝ} {v : E6 → ℝ} {p q : ℝ} (h : HasInt volume u p) (k : HasInt volume v q) : HasInt volume (fun y : ℂ × E6 => u y.1 * v y.2) (p * q) :=
    ⟨h.1.mul_prod k.1, (integral_prod_mul u v).trans (by rw [h.2, k.2])⟩
  let F (y : ℂ × E6) := g y.1 * f y.2
  have sF : ContDiff ℝ (⊤ : ℕ∞) F := (hg.smooth.comp contDiff_fst).mul (hf.smooth.comp contDiff_snd)
  have s1 : ContDiff ℝ 1 F := sF.of_le (by simp)
  have dF (V y) : κ * (gs g y.1 * f y.2 ^ 2) + g y.1 * g y.1 * (TT f y.2 + V y.2 * f y.2 ^ 2) = dens κ V F y := by
    obtain ⟨C, X⟩ := y
    --> C : ℂ;  X : E6
    --> ⊢ κ * (gs g (C, X).1 * f (C, X).2 ^ 2) + g (C, X).1 * g (C, X).1 * (TT f (C, X).2 + V (C, X).2 * f (C, X).2 ^ 2) = dens κ V F (C, X)
    simp only [dens, ← D_left s1, ← D_right s1]; simp only [F, D_cmul hf.sm]; simp only [mul_comm _ (f X), D_cmul hg.sm, gs, TT_eq, mul_pow, ← mul_sum]; /-> ⊢ κ * ((D g 1 C ^ 2 + D g Complex.I C ^ 2) * f X ^ 2) + g C * g C * (∑ i, D f (dir i) X ^ 2 + V X * f X ^ 2) = κ * (f X ^ 2 * D g 1 C ^ 2 + f X ^ 2 * D g Complex.I C ^ 2) + (g C ^ 2 * ∑ i, D f (dir i) X ^ 2 + V X * (f X ^ 2 * g C ^ 2)) -/ ring
  have iF := (((pr g2 hf.dec.sq.i).mul κ).add (pr g1 h)).congr (dF V) rfl
  --> iF : HasInt volume (dens κ V F) (κ * (π * ∫ (x : E6), f x ^ 2) + π / (2 * b) * a)
  have iB (c : ℝ) := (((pr g2 hf.dec.sq.i).mul κ).add (pr g1 (((hf.sm.TT.i.add (.of (h.sub hf.sm.TT.i).1.abs)).add (hf.dec.sq.i.mul c)).congr
    (g := fun X => TT f X + (|V X| + c) * f X ^ 2) (fun X => by simp; ring) rfl))).congr (dF fun X => |V X| + c) rfl
  --> iB : ∀ (c : ℝ), HasInt volume (dens κ (fun X => |V X| + c) F) (κ * (π * ∫ (x : E6), f x ^ 2) + π / (2 * b) * (((∫ (x : E6), TT f x) + ∫ (x : E6), |TT f x + V x * f x ^ 2 - TT f x|) + c * ∫ (x : E6), f x ^ 2))
  clear_value F
  let χ : ContDiffBump (0 : ℂ × E6) := ⟨1, 2, one_pos, one_lt_two⟩
  have bd (v) : ∃ C, ∀ y, D χ v y ^ 2 ≤ C := by
    obtain ⟨C, h⟩ := (IsS.compact χ.contDiff χ.hasCompactSupport).sm.d v |>.sq.2 0; /-> C : ℝ;  h : ∀ (x : ℂ × E6), |(fun x => D (↑χ) v x ^ 2) x| * (1 + ‖x‖) ^ 0 ≤ C -/ exact ⟨C, by simpa using h⟩
  choose C hC using bd
  --> C : ℂ × E6 → ℝ;  hC : ∀ (v y : ℂ × E6), D (↑χ) v y ^ 2 ≤ C v
  have sχ (e : ℝ) : ContDiff ℝ (⊤ : ℕ∞) fun y => χ (e • y) := χ.contDiff.comp (by fun_prop)
  have dχ (e : ℝ) (v y) : D (fun y => χ (e • y) * F y) v y = χ (e • y) * D F v y + F y * (e * D χ v (e • y)) := by
    rw [D_mul ((sχ e).of_le (by simp)) s1, ← D_vsmul χ]; congr 2; /-> ⊢ D (fun y => ↑χ (e • y)) v y = D (↑χ) (e • v) (e • y) -/ simpa using D_aff χ.contDiff (e • .id ℝ _) 0 v y
  have c0 := χ.continuous; have c1 := (IsS.compact χ.contDiff χ.hasCompactSupport).sm.dcont
  --> c0 : Continuous ↑χ;  c1 : ∀ (v : ℂ × E6), Continuous (D (↑χ) v)
  have c2 := s1.continuous; have c3 (v) : Continuous (D F v) := (s1.continuous_fderiv one_ne_zero).clm_apply continuous_const
  --> c2 : Continuous F
  have lim : Tendsto (fun e : ℝ => ∫ y, dens κ V (fun y => χ (e • y) * F y) y) (𝓝[>] 0) (𝓝 (∫ y, dens κ V F y)) := by
    have me (e : ℝ) : Measurable fun y => dens κ V (fun y => χ (e • y) * F y) y := by simp only [dens, dχ]; /-> ⊢ Measurable fun y => κ * ((↑χ (e • y) * D F (1, 0) y + F y * (e * D ↑χ (1, 0) (e • y))) ^ 2 + (↑χ (e • y) * D F (Complex.I, 0) y + F y * (e * D ↑χ (Complex.I, 0) (e • y))) ^ 2) + (∑ x, (↑χ (e • y) * D F (0, dir x) y + F y * (e * D ↑χ (0, dir x) (e • y))) ^ 2 + V y.2 * (↑χ (e • y) * F y) ^ 2) -/ fun_prop
    refine tendsto_integral_filter_of_dominated_convergence _ (.of_forall fun e => (me e).aestronglyMeasurable) ?_
      ((iB (κ * (C (1, 0) + C (.I, 0)) + ∑ i, C (0, dir i))).mul 2).1 (.of_forall fun y => tendsto_nhdsWithin_of_tendsto_nhds (Continuous.tendsto' ?_ _ _ ?_))
    --> ⊢ ∀ᶠ (n : ℝ) in 𝓝[>] 0, ∀ᵐ (a : ℂ × E6), ‖dens κ V (fun y => ↑χ (n • y) * F y) a‖ ≤ 2 * dens κ (fun X => |V X| + (κ * (C (1, 0) + C (Complex.I, 0)) + ∑ i, C (0, dir i))) F a
    · filter_upwards [Ioo_mem_nhdsGT one_pos] with e he; refine .of_forall fun y => ?_
      --> e : ℝ;  he : e ∈ Set.Ioo 0 1;  y : ℂ × E6
      --> ⊢ ‖dens κ V (fun y => ↑χ (e • y) * F y) y‖ ≤ 2 * dens κ … F y
      have x1 : χ (e • y) ^ 2 ≤ 1 := pow_le_one₀ χ.nonneg χ.le_one
      have k (v) : D (fun y => χ (e • y) * F y) v y ^ 2 ≤ 2 * (D F v y ^ 2 + C v * F y ^ 2) := by
        rw [dχ]; linear_combination sq_nonneg (χ (e • y) * D F v y - F y * (e * D χ v (e • y))) + 2 * D F v y ^ 2 * x1
          + 2 * F y ^ 2 * D χ v (e • y) ^ 2 * pow_le_one₀ (n := 2) he.1.le he.2.le + 2 * F y ^ 2 * hC v (e • y)
      refine (norm_add_le_of_le le_rfl (norm_add_le _ _)).trans ?_
      --> ⊢ ‖κ * (D (fun y => ↑χ (e • y) * F y) (1, 0) y ^ 2 + D (fun y => ↑χ (e • y) * F y) (Complex.I, 0) y ^ 2)‖ + (‖∑ i, D (fun y => ↑χ (e • y) * F y) (0, dir i) y ^ 2‖ + ‖V y.2 * (fun y => ↑χ (e • y) * F y) y ^ 2‖) ≤ …
      rw [norm_of_nonneg (by positivity), norm_of_nonneg (by positivity), norm_mul, norm_of_nonneg (sq_nonneg _), norm_eq_abs, dens]
      --> ⊢ … + (… + |V y.2| * (fun y => ↑χ (e • y) * F y) y ^ 2) ≤ 2 * (κ * (D F (1, 0) y ^ 2 + D F (Complex.I, 0) y ^ 2) + (∑ i, D F (0, dir i) y ^ 2 + (|V y.2| + …) * F y ^ 2))
      have s := sum_le_sum (s := univ) fun i _ => k (0, dir i)
      --> hs : 0 < s✝;  es : s✝ ^ 2 = 1 / holeMass
      --> hL : ∀ (ψ : (Fin 4 → Plane) → ℝ), ContDiff ℝ 1 ψ → ∀ (E : ℝ) (y : ℂ × E6), dens κ (fun X => VV 0 separation s✝ t X - E) (fun y => ψ (L y)) y = …
      --> hV : V = fun X => VV 0 separation s✝ t X - E
      --> s : ∑ i, D (fun y => ↑χ (e • y) * F y) (0, dir i) y ^ 2 ≤ ∑ i, 2 * (D F (0, dir i) y ^ 2 + C (0, dir i) * F y ^ 2)
      rw [← mul_sum, sum_add_distrib, ← sum_mul] at s
      --> s : … ≤ 2 * (∑ x, D F (0, dir x) y ^ 2 + (∑ i, C (0, dir i)) * F y ^ 2)
      linear_combination κ * k (1, 0) + κ * k (.I, 0) + s + |V y.2| * F y ^ 2 * x1.trans one_le_two
    --> y : ℂ × E6  ⊢ Continuous fun n => dens κ V (fun y => ↑χ (n • y) * F y) y
    · simp only [dens, dχ]; /-> ⊢ Continuous fun n => κ * ((↑χ (n • y) * D F (1, 0) y + F y * (n * D ↑χ (1, 0) (n • y))) ^ 2 + (↑χ (n • y) * D F (Complex.I, 0) y + F y * (n * D ↑χ (Complex.I, 0) (n • y))) ^ 2) + (∑ x, (↑χ (n • y) * D F (0, dir x) y + F y * (n * D ↑χ (0, dir x) (n • y))) ^ 2 + V y.2 * (↑χ (n • y) * F y) ^ 2) -/ fun_prop
    --> y : ℂ × E6  ⊢ dens κ V (fun y => ↑χ (0 • y) * F y) y = dens κ V F y
    · simp [χ.one_of_mem_closedBall (Metric.mem_closedBall_self zero_le_one)]
  have := ge_of_tendsto lim (eventually_nhdsWithin_of_forall fun e (he : 0 < e) => pos _ ((sχ e).mul sF) (χ.hasCompactSupport.comp_smul he.ne').mul_right)
  --> this : 0 ≤ ∫ (y : ℂ × E6), dens κ V F y
  rw [iF.2] at this
  --> this : 0 ≤ κ * (π * ∫ (x : E6), f x ^ 2) + π / (2 * b) * a
  exact this.not_gt (lt_of_eq_of_lt (by field_simp; ring) (mul_neg_of_pos_of_neg (show 0 < π / (2 * b) by positivity) (sub_neg.2 hb)))
end BX
end

/-! ## What the numerical facts of part 1 mean -/
noncomputable section
/-- The `n`-th assertion of `numerics.py`, counting from 0. -/
macro:max "fact% " n:num F:term:max : term => do
  let mut t : Lean.Term := F
  for _ in [0:n.getNat] do t ← `(And.right $t)
  `(And.left $t)
namespace Numerics
open Finset Real BX

def In (r a b t : ℝ) : Prop := 0 ≤ a ∧ a ≤ r ∧ (t = 0 ∨ t = 1 ∧ r ≤ b)
lemma In.anti {r a b t : ℝ} (h : In r a b t) {f : ℝ → ℝ} (p : ∀ x, 0 ≤ f x) (m : ∀ x y, 0 ≤ x → x ≤ y → f y ≤ f x) : t * f b ≤ f r ∧ f r ≤ f a := by
  refine ⟨?_, m _ _ h.1 h.2.1⟩
  --> ⊢ t * f b ≤ f r
  rcases h.2.2 with rfl | ⟨rfl, k⟩; /-> h : In r a b 0  ⊢ 0 * f b ≤ f r -/ exacts [by simpa using p r, by simpa using m _ _ (h.1.trans h.2.1) k]
lemma In.soft {r a b t d : ℝ} (h : In r a b t) (hd : 0 < d) : t * BX.soft d b ≤ BX.soft d r ∧ BX.soft d r ≤ BX.soft d a :=
  h.anti (soft_nonneg d) fun _ _ p q => soft_anti hd p le_rfl q
lemma soft_is : soft = BX.soft := rfl
def gsum (g : ℕ) (r : ℝ) : ℝ := ∑ k ∈ range (gN g), gW g k * exp (-|gS g k| * r * r)
@[fun_prop] lemma gsum_tame (g) : Tame (gsum g) := Tame.sum fun k _ => (Tame.const _).mul (.bdd (by fun_prop) 1 fun r => by
  --> ⊢ |rexp (-|gS g k| * r * r)| ≤ 1
  simpa [mul_assoc] using mul_nonneg (abs_nonneg (gS g k)) (mul_self_nonneg r))
lemma In.gsum {r a b t : ℝ} (h : In r a b t) (g) : gLo g a b t ≤ gsum g r ∧ gsum g r ≤ gHi g a b t := by
  have e (k) := h.anti (f := fun r => exp (-|gS g k| * r * r)) (fun _ => (exp_pos _).le) fun x y p q => by have := p.trans q; simp only [neg_mul]; /-> k : ℕ;  x y : ℝ;  p : 0 ≤ x;  q : x ≤ y;  this : 0 ≤ y  ⊢ rexp (-(|gS g k| * y * y)) ≤ rexp (-(|gS g k| * x * x)) -/ gcongr
  --> e : ∀ (k : ℕ), t * rexp (-|gS g k| * b * b) ≤ rexp (-|gS g k| * r * r) ∧ rexp (-|gS g k| * r * r) ≤ rexp (-|gS g k| * a * a)
  constructor <;> refine sum_le_sum fun k _ => ?_ <;> split_ifs with w
  --> k : ℕ;  x✝ : k ∈ range (gN g);  w : 0 < gW g k
  --> ⊢ gW g k * (t * rexp (-|gS g k| * b * b)) ≤ gW g k * rexp (-|gS g k| * r * r)
  exacts [mul_le_mul_of_nonneg_left (e k).1 w.le, mul_le_mul_of_nonpos_left (e k).2 (not_lt.1 w), mul_le_mul_of_nonneg_left (e k).2 w.le, mul_le_mul_of_nonpos_left (e k).1 (not_lt.1 w)]
lemma chain (x : ℕ → ℝ) (n : ℕ) {r : ℝ} (a : x 0 ≤ r) (b : r ≤ x (n + 1)) : ∃ j < n + 1, x j ≤ r ∧ r ≤ x (j + 1) := by
  induction n with
  --> b : r ≤ x (0 + 1)  ⊢ ∃ j < 0 + 1, x j ≤ r ∧ r ≤ x (j + 1)
  | zero => exact ⟨0, by omega, a, b⟩
  --> ih : r ≤ x (n + 1) → ∃ j < n + 1, x j ≤ r ∧ r ≤ x (j + 1);  b : r ≤ x (n + 1 + 1)
  --> ⊢ ∃ j < n + 1 + 1, x j ≤ r ∧ r ≤ x (j + 1)
  | succ n ih => rcases le_total r (x (n + 1)) with h | h; /-> h : r ≤ x (n + 1) -/ exacts [let ⟨j, p, q⟩ := ih h; ⟨j, by omega, q⟩, ⟨n + 1, by omega, h, b⟩]
lemma In.part {r a b t : ℝ} (h : In r a b t) (n : ℕ) : ∃ j < n + 1, In r (part a b n j) (part a b n (j + 1)) t := by
  obtain ⟨p, q, e | ⟨e, k⟩⟩ := h
  --> p : 0 ≤ a;  q : a ≤ r;  e : t = 0
  · exact ⟨0, by omega, by simpa [Numerics.part], by simpa [Numerics.part], .inl e⟩
  --> p : 0 ≤ a;  q : a ≤ r;  e : t = 1;  k : r ≤ b
  obtain ⟨j, hj, u, v⟩ := chain (Numerics.part a b n) n (r := r) (by simpa [Numerics.part]) (k.trans_eq (by unfold Numerics.part; field_simp; /-> ⊢ b = a + (b - a) -/ ring))
  --> j : ℕ;  hj : j < n + 1;  u : Numerics.part a b n j ≤ r;  v : r ≤ Numerics.part a b n (j + 1)
  exact ⟨j, hj, by have := sub_nonneg.2 (q.trans k); unfold Numerics.part; positivity, u, .inr ⟨e, v⟩⟩
def cellOf (r : ℝ) : ℕ := Nat.findGreatest (fun l => edge l ≤ r) nc
lemma cell_lt (r) : cellOf r < nc + 1 := Nat.lt_succ_of_le (Nat.findGreatest_le _)
lemma cell_tame (f : ℕ → ℕ → ℝ) : Tame fun p : ℝ × ℝ => f (cellOf p.1) (cellOf p.2) := by
  have m : Measurable cellOf := Monotone.measurable fun a b h => Nat.findGreatest_mono_left (fun _ k => le_trans k h) _
  exact .bdd ((measurable_of_countable fun p : ℕ × ℕ => f p.1 p.2).comp (m.prodMap m)) (∑ p ∈ range (nc + 1) ×ˢ range (nc + 1), |f p.1 p.2|) fun p =>
    single_le_sum (f := fun p : ℕ × ℕ => |f p.1 p.2|) (a := (cellOf p.1, cellOf p.2)) (fun _ _ => abs_nonneg _) (mem_product.2 ⟨mem_range.2 (cell_lt _), mem_range.2 (cell_lt _)⟩)
def ZZ (s i : ℕ) (r : ℝ) : ℝ := transfer s i (cellOf r)
@[fun_prop] lemma ZZ_tame (s i) : Tame (ZZ s i) := (cell_tame fun _ l => transfer s i l).comp (Tame.clm (.inr ℝ ℝ ℝ))

def OO (e : ℂ) (f h w j : ℕ) : ℂ → ℝ := orb e (eN f h w) (eC f h w j) (eA f h w) (eX f h w)
def UU (e : ℂ) (f h : ℕ) (z : ℂ) : ℝ := share f h 0 * gsum f ‖z - (fR f / 2) • e‖ + share f h 1 * gsum f ‖z + (fR f / 2) • e‖ + fE f
def GO (e : ℂ) (f h : ℕ) : ℂ → ℝ := orb e (oN f h 1 + oN f h 1) (fun a => half f h * eC f h 1 0 a) (eA f h 1) (eX f h 1)
lemma sign_sq (h) : sign h * sign h = 1 := by unfold sign; split_ifs <;> simp
lemma orb_mirror (e f h w j z) : orb e (oN f h w + oN f h w) (eC f h w j) (eA f h w) (eX f h w) z =
    orb e (oN f h w) (eC f h w j) (eA f h w) (eX f h w) z + sign h * orb e (oN f h w) (eC f h w j) (eA f h w) (eX f h w) (-z) := by
  simp only [orb, comb, sum_range_add, mul_sum]; congr 1; refine sum_congr rfl fun a ha => ?_
  --> a : ℕ;  ha : a ∈ range (oN f h w)
  --> ⊢ eC f h w j (oN f h w + a) * term 0 1 (eA f h w (oN f h w + a)) (eX f h w (oN f h w + a) • e) z = sign h * (eC f h w j a * term 0 1 (eA f h w a) (eX f h w a • e) (-z))
  simp [eC, eA, eX, mem_range.1 ha, term, ← neg_add', mul_assoc, -neg_add_rev]
lemma GO_eq (e f h z) : GO e f h z = half f h * orb e (oN f h 1 + oN f h 1) (eC f h 1 0) (eA f h 1) (eX f h 1) z := by simp only [GO, orb, comb, mul_sum, mul_assoc]
lemma orb_parity (e f h w j z) : orb e (oN f h w + oN f h w) (eC f h w j) (eA f h w) (eX f h w) (-z) = sign h * orb e (oN f h w + oN f h w) (eC f h w j) (eA f h w) (eX f h w) z := by
  rw [orb_mirror, orb_mirror, neg_neg, mul_add, ← mul_assoc, sign_sq]; /-> ⊢ orb e (oN f h w) (eC f h w j) (eA f h w) (eX f h w) (-z) + sign h * orb e (oN f h w) (eC f h w j) (eA f h w) (eX f h w) z = sign h * orb e (oN f h w) (eC f h w j) (eA f h w) (eX f h w) z + 1 * orb e (oN f h w) (eC f h w j) (eA f h w) (eX f h w) (-z) -/ ring
lemma GO_parity (e f h z) : GO e f h (-z) = sign h * GO e f h z := by rw [GO_eq, GO_eq, orb_parity]; /-> ⊢ half f h * (sign h * orb e (oN f h 1 + oN f h 1) (eC f h 1 0) (eA f h 1) (eX f h 1) z) = sign h * (half f h * orb e (oN f h 1 + oN f h 1) (eC f h 1 0) (eA f h 1) (eX f h 1) z) -/ ring
lemma int_terms {e : ℂ} (he : ‖e‖ = 1) {n m : ℕ} {a b : ℕ → ℝ} (ha : ∀ i < n, 0 < a i) (hb : ∀ i < m, 0 < b i) (u v p c q d x y : ℕ → ℝ) :
    ∫ z, comb n u (fun i => term (p i) (c i) (a i) (x i • e)) z * comb m v (fun i => term (q i) (d i) (b i) (y i • e)) z =
      ∑ i ∈ range n, ∑ j ∈ range m, u i * v j * pair (p i) (c i) (a i) (x i) (q j) (d j) (b j) (y j) := by
  rw [int_comb2 (fun i hi => (term_S (ha i hi) _ _ _).dec) fun i hi => (term_S (hb i hi) _ _ _).dec]
  --> ⊢ ∑ i ∈ range n, ∑ j ∈ range m, u i * v j * ∫ (z : ℂ), term (p i) (c i) (a i) (x i • e) z * term (q j) (d j) (b j) (y j • e) z = …
  exact sum_congr rfl fun i hi => sum_congr rfl fun j hj => congrArg _ (int_pair he (ha i (mem_range.1 hi)) (hb j (mem_range.1 hj)) _ _ _ _ _ _)

variable (F : Facts)
include F
lemma cell_in {r : ℝ} (h : 0 ≤ r) : In r (edge (cellOf r)) (edge (cellOf r + 1)) (fin (cellOf r)) := by
  refine ⟨?_, Nat.findGreatest_spec (P := fun l => edge l ≤ r) (Nat.zero_le _) ((fact% 1 F).trans_le h), ?_⟩
  --> ⊢ 0 ≤ edge (cellOf r)
  · rcases Nat.lt_succ_iff_lt_or_eq.1 (cell_lt r) with k | k
    --> k : cellOf r < nc
    · rcases (fact% 7 F) _ k with e | e; /-> e : cellOf r = 0 -/ exacts [by rw [e, fact% 1 F], e.1.le]
    --> k : cellOf r = nc
    · obtain ⟨a, -, -, -, b⟩ := fact% 8 F
      --> a : 3 ≤ nrec;  b : π ≤ 2 * fG 2 * edge nc
      have := (((fact% 5 F) 2 a).resolve_left (by omega)).2.2.1
      --> this : 0 ≤ fG 2
      rw [k]; /-> ⊢ 0 ≤ edge nc -/ exact (pos_of_mul_pos_right (pi_pos.trans_le b) (by positivity)).le
  --> ⊢ fin (cellOf r) = 0 ∨ fin (cellOf r) = 1 ∧ r ≤ edge (cellOf r + 1)
  · unfold fin; split_ifs with k
    --> k : cellOf r < nc  ⊢ 1 = 0 ∨ 1 = 1 ∧ r ≤ edge (cellOf r + 1)
    exacts [.inr ⟨rfl, le_of_not_ge (Nat.findGreatest_is_greatest (P := fun l => edge l ≤ r) (Nat.lt_succ_self _) k)⟩, .inl rfl]

lemma one_centre {f : ℕ} (hf : f < nrec) : OneC (cK f) (fun r => cZ f * gsum f r + cE f) (cM f) (cNode f '' Set.Iio (cN f)) := by
  obtain ⟨k0, z0, m0⟩ := (fact% 2 F) f hf
  --> k0 : 0 < cK f;  z0 : 0 ≤ cZ f;  m0 : 0 < cM f
  have R (h) (hh : h < 2) (S : Set ℝ) (s1 : h = 1 → 0 ∈ S) (s0 : h = 0 → ∀ j < cN f, cNode f j ∈ S) : Ric (cK f) (fun r => cZ f * gsum f r + cE f) (h * cM f : ℕ) S := by
    obtain ⟨a, b, c, d, e⟩ := (fact% 3 F) f hf h hh
    --> a : rR (rO f h) = 0;  b : rB (rO f h) = 0;  c : 0 ≤ rB (rO f h + rN f h)
    --> d : cZ f * gHi f (rR (rO f h + rN f h)) 0 0 + cE f ≤ 0
    --> e : ∀ i < rN f h, rR (rO f h + i) < rR (rO f h + i + 1) ∧ (rA (rO f h + i) ≤ rB (rO f h + i) ∨ h = 1 ∧ i = 0 ∨ h = 0 ∧ rJ (rO f h + i) < cN f ∧ rR (rO f h + i) = cNode f (rJ (rO f h + i))) ∧ ∀ j < cSub f + 1, ricc f (h * cM f) (rO f h + i) (part (rR (rO f h + i)) (rR (rO f h + i + 1)) (cSub f) j) (part (rR (rO f h + i)) (rR (rO f h + i + 1)) (cSub f) (j + 1)) = 1
    refine ric_of k0 (rN f h) (fun i => rR (rO f h + i)) (fun i => rA (rO f h + i)) (fun i => rB (rO f h + i)) a b c (fun p x hx => ?_) (fun i hi => (e i hi).1) (fun i hi => ?_) ?_
    --> p : 0 ≤ rR (rO f h + rN f h);  x : ℝ;  hx : rR (rO f h + rN f h) ≤ x  ⊢ cZ f * gsum f x + cE f ≤ 0
    · linear_combination d + cZ f * (In.gsum (b := 0) ⟨p, hx, .inl rfl⟩ f).2
    --> i : ℕ;  hi : i < rN f h  ⊢ rA (rO f h + i) ≤ rB (rO f h + i) ∨ rR (rO f h + i) ∈ S
    · rcases (e i hi).2.1 with j | ⟨j, rfl⟩ | ⟨j, k, l⟩
      --> j : rA (rO f h + i) ≤ rB (rO f h + i)
      exacts [.inl j, .inr (by rw [add_zero, a]; exact s1 j), .inr (by rw [l]; /-> j : h = 0;  k : rJ (rO f h + i) < cN f;  l : rR (rO f h + i) = cNode f (rJ (rO f h + i))  ⊢ cNode f (rJ (rO f h + i)) ∈ S -/ exact s0 j _ k)]
    --> ⊢ ∀ i < rN f h, 0 ≤ rR (rO f h + i) → ∀ (x : ℝ), rR (rO f h + i) ≤ x → x ≤ rR (rO f h + (i + 1)) → ∀ (s : ℝ), s = (rB (rO f h + (i + 1)) - rA (rO f h + i)) / (rR (rO f h + (i + 1)) - rR (rO f h + i)) → x * s + (rA (rO f h + i) + s * (x - rR (rO f h + i))) * (rA (rO f h + i) + s * (x - rR (rO f h + i))) / cK f + x * x * (cZ f * gsum f x + cE f) ≤ cK f * ↑(h * cM f) * ↑(h * cM f)
    · intro i hi p x x0 x1 s hs
      --> i : ℕ;  hi : i < rN f h;  p : 0 ≤ rR (rO f h + i);  x : ℝ;  x0 : rR (rO f h + i) ≤ x
      --> x1 : x ≤ rR (rO f h + (i + 1));  s : ℝ
      --> hs : s = (rB (rO f h + (i + 1)) - rA (rO f h + i)) / (rR (rO f h + (i + 1)) - rR (rO f h + i))
      obtain ⟨j, hj, I⟩ := In.part (t := 1) ⟨p, x0, .inr ⟨rfl, x1⟩⟩ (cSub f)
      --> j : ℕ;  hj : j < cSub f + 1
      --> I : In x (part (rR (rO f h + i)) (rR (rO f h + (i + 1))) (cSub f) j) (part (rR (rO f h + i)) (rR (rO f h + (i + 1))) (cSub f) (j + 1)) 1
      have k := (e i hi).2.2 j hj
      --> k : ricc f (h * cM f) (rO f h + i) (part (rR (rO f h + i)) (rR (rO f h + i + 1)) (cSub f) j) (part (rR (rO f h + i)) (rR (rO f h + i + 1)) (cSub f) (j + 1)) = 1
      simp only [← add_assoc] at I hs
      --> I : In x (part (rR (rO f h + i)) (rR (rO f h + i + 1)) (cSub f) j) (part (rR (rO f h + i)) (rR (rO f h + i + 1)) (cSub f) (j + 1)) 1
      --> hs : s = (rB (rO f h + i + 1) - rA (rO f h + i)) / (rR (rO f h + i + 1) - rR (rO f h + i))
      generalize part _ _ _ (j + 1) = v at k I; generalize part _ _ _ j = u at k I
      --> v u : ℝ;  k : ricc f (h * cM f) (rO f h + i) u v = 1;  I : In x u v 1
      simp only [ricc, ← hs, ite_eq_left_iff, zero_ne_one, imp_false, not_not] at k
      obtain ⟨k1, k2, k3⟩ := k
      --> k1 : u * s + (rA (rO f h + i) + s * (u - rR (rO f h + i))) * (rA (rO f h + i) + s * (u - rR (rO f h + i))) / cK f + u * u * (cZ f * gHi f u v 1 + cE f) ≤ cK f * ↑(h * cM f) * ↑(h * cM f)
      --> k2 : v * s + (rA (rO f h + i) + s * (v - rR (rO f h + i))) * (rA (rO f h + i) + s * (v - rR (rO f h + i))) / cK f + v * v * (cZ f * gHi f u v 1 + cE f) ≤ cK f * ↑(h * cM f) * ↑(h * cM f)
      --> k3 : (u + v) / 2 * s + (rA (rO f h + i) + s * (u - rR (rO f h + i))) * (rA (rO f h + i) + s * (v - rR (rO f h + i))) / cK f + u * v * (cZ f * gHi f u v 1 + cE f) ≤ cK f * ↑(h * cM f) * ↑(h * cM f)
      obtain ⟨y, z, y0, z0, e, rfl⟩ := Icc_subset_segment (𝕜 := ℝ) (show x ∈ Set.Icc u v from ⟨I.2.1, (I.2.2.resolve_left one_ne_zero).2⟩)
      --> y z : ℝ;  y0 : 0 ≤ y;  z0 : 0 ≤ z;  e : y + z = 1;  x0 : rR (rO f h + i) ≤ y • u + z • v
      --> x1 : y • u + z • v ≤ rR (rO f h + (i + 1));  I : In (y • u + z • v) u v 1
      --> ⊢ (y • u + z • v) * s + (rA (rO f h + i) + s * (y • u + z • v - rR (rO f h + i))) * (rA (rO f h + i) + s * (y • u + z • v - rR (rO f h + i))) / cK f + (y • u + z • v) * (y • u + z • v) * (cZ f * gsum f (y • u + z • v) + cE f) ≤ cK f * ↑(h * cM f) * ↑(h * cM f)
      have g := (I.gsum f).2; simp only [smul_eq_mul] at g ⊢
      --> g : gsum f (y * u + z * v) ≤ gHi f u v 1
      --> ⊢ (y * u + z * v) * s + (rA (rO f h + i) + s * (y * u + z * v - rR (rO f h + i))) * (rA (rO f h + i) + s * (y * u + z * v - rR (rO f h + i))) / cK f + (y * u + z * v) * (y * u + z * v) * (cZ f * gsum f (y * u + z * v) + cE f) ≤ cK f * ↑(h * cM f) * ↑(h * cM f)
      have := add_le_add (add_le_add (mul_le_mul_of_nonneg_left k1 (sq_nonneg y)) (mul_le_mul_of_nonneg_left k2 (sq_nonneg z))) (mul_le_mul_of_nonneg_left k3 (show 0 ≤ 2 * y * z by positivity))
      obtain rfl := eq_sub_of_add_eq e
      --> y0 : 0 ≤ 1 - z;  e : 1 - z + z = 1;  x0 : rR (rO f h + i) ≤ (1 - z) • u + z • v
      --> x1 : (1 - z) • u + z • v ≤ rR (rO f h + (i + 1));  I : In ((1 - z) • u + z • v) u v 1
      --> g : gsum f ((1 - z) * u + z * v) ≤ gHi f u v 1
      --> ⊢ ((1 - z) * u + z * v) * s + (rA (rO f h + i) + s * ((1 - z) * u + z * v - rR (rO f h + i))) * (rA (rO f h + i) + s * ((1 - z) * u + z * v - rR (rO f h + i))) / cK f + ((1 - z) * u + z * v) * ((1 - z) * u + z * v) * (cZ f * gsum f ((1 - z) * u + z * v) + cE f) ≤ cK f * ↑(h * cM f) * ↑(h * cM f)
      linear_combination this + ((1 - z) * u + z * v) ^ 2 * cZ f * g
  exact oneC_of k0 (by unfold gsum; fun_prop) m0 (by simpa using R 0 (by omega) (cNode f '' Set.Iio (cN f)) (by omega) fun _ j hj => ⟨j, hj, rfl⟩)
    (by simpa using R 1 (by omega) {0} (fun _ => rfl) (by omega))

lemma eA_pos {f h w : ℕ} (hf : f < nrec) (hh : h < used f) (hw : w < 2) (a) (ha : a < oN f h w + oN f h w) : 0 < eA f h w a := by
  unfold eA; /-> ⊢ 0 < if a < oN f h w then oA f h w a else oA f h w (a - oN f h w) -/ split_ifs <;> exact ((fact% 4 F) f hf h hh).2.2.2.1 w hw _ (by omega)
lemma eA_pos' {f h w : ℕ} (hf : f < nrec) (hh : h < used f) (hw : w < 2) (a) (ha : a < eN f h w) : 0 < eA f h w a :=
  eA_pos F hf hh hw a (by unfold eN at ha; /-> ha : a < if one f h = 0 then oN f h w + oN f h w else oN f h w  ⊢ a < oN f h w + oN f h w -/ split_ifs at ha <;> omega)

lemma temple_is {f h : ℕ} (hf : f < nrec) (hh : h < used f) {e : ℂ} (he : ‖e‖ = 1) (c : ℂ) (s : ℝ) (sym : ∀ i z, OO e f h 0 i (c * z) = s * OO e f h 0 i z)
    {l : ℕ → (ℂ → ℝ) → ℝ} (hl : ∀ j < cN f, Lin (l j))
    (crude : ∀ u, Sm u → (∀ z, u (c * z) = s * u z) → (∀ j < cN f, l j u = 0) → 0 ≤ ∫ z, cK f * gs u z - UU e f h z * u z ^ 2)
    {u w : ℂ → ℝ} (hu : Sm u) (hw : Sm w) (us : ∀ z, u (c * z) = s * u z) :
    0 ≤ (∫ z, h1 (cK f) (fK f) kU (fun z => UU e f h z - fEps f) u w z) + ∑ i ∈ range (cN f), (∫ z, OO e f h 1 i z * u z) ^ 2 := by
  obtain ⟨ε0, k0, -, -, ps⟩ := (fact% 4 F) f hf h hh
  --> ε0 : 0 < fEps f;  k0 : 0 ≤ fK f;  ps : psd (cN f) fun i j => temple f h i j
  have p0 := eA_pos' F hf hh (w := 0) (by omega); have p1 := eA_pos' F hf hh (w := 1) (by omega)
  --> p0 : ∀ a < eN f h 0, 0 < eA f h 0 a;  p1 : ∀ a < eN f h 1, 0 < eA f h 1 a
  have S0 (i) : IsS (OO e f h 0 i) := orb_S _ _ _ p0
  have S1 (i) : IsS (OO e f h 1 i) := orb_S _ _ _ p1
  have tU : Tame (UU e f h) := by unfold UU; /-> ⊢ Tame fun z => share f h 0 * gsum f ‖z - (fR f / 2) • e‖ + share f h 1 * gsum f ‖z + (fR f / 2) • e‖ + fE f -/ fun_prop
  have lp (i) : lap (OO e f h 0 i) = comb (eN f h 0) (eC f h 0 i) fun a => term (4 * eA f h 0 a * eA f h 0 a) (-4 * eA f h 0 a) (eA f h 0 a) (eX f h 0 a • e) := by
    rw [OO, orb, lap_comb fun a ha => term_S (p0 a ha) _ _ _]; /-> ⊢ (comb (eN f h 0) (eC f h 0 i) fun i => lap (term 0 1 (eA f h 0 i) (eX f h 0 i • e))) = … -/ simp only [lap_term]
  let ξ (i z) := (cK f + fK f) * lap (OO e f h 0 i) z + UU e f h z * OO e f h 0 i z - OO e f h 1 i z
  have dξ (i) : Dec (ξ i) := (((S0 i).lap.dec.cmul _).add (tU.dec (S0 i).dec)).sub (S1 i).dec
  have key (i) {g : ℂ → ℝ} (dg : Dec g) {L : ℝ → ℝ → ℝ → ℝ → ℝ} (hL : ∀ p c a x, 0 < a → ∫ z, term p c a (x • e) z * g z = L p c a x) :=
    have I (p c) {a} (x) (ha : 0 < a) : HasInt volume (fun z => term p c a (x • e) z * g z) (L p c a x) := ⟨((term_S ha _ _ _).dec.mul dg).i.1, hL p c a x ha⟩
    ((HasInt.sum fun a ha => ((I (4 * (cK f + fK f) * eA f h 0 a * eA f h 0 a) (fE f - 4 * (cK f + fK f) * eA f h 0 a) (eX f h 0 a) (p0 a (mem_range.1 ha))).add
      (HasInt.sum (s := range (gN f)) fun k _ => HasInt.sum (s := range 2) fun s _ => I 0 (share f h s * gW f k * BX.fade (eA f h 0 a) (eX f h 0 a) |gS f k| (sign s * fR f / 2))
      (BX.mean (eA f h 0 a) (eX f h 0 a) |gS f k| (sign s * fR f / 2)) (add_pos_of_pos_of_nonneg (p0 a (mem_range.1 ha)) (abs_nonneg (gS f k))))).mul (eC f h 0 i a)).sub
      (HasInt.sum fun a ha => (I 0 1 (eX f h 1 a) (p1 a (mem_range.1 ha))).mul (eC f h 1 i a))).val (g := fun z => ξ i z * g z) fun z => by
        --> i : ℕ;  g : ℂ → ℝ;  dg : Dec g;  L : ℝ → ℝ → ℝ → ℝ → ℝ
        --> hL : ∀ (p c a x : ℝ), 0 < a → ∫ (z : ℂ), term p c a (x • e) z * g z = L p c a x
        --> I : ∀ (p c : ℝ) {a : ℝ} (x : ℝ), 0 < a → HasInt volume (fun z => term p c a (x • e) z * g z) (L p c a x)
        --> z : ℂ  ⊢ (long)
        simp only [ξ, lp]; rw [sub_mul _ _ (g z)]; congr 1
        · simp only [OO, orb, comb]; rw [mul_sum, mul_sum, ← sum_add_distrib, sum_mul]; refine sum_congr rfl fun a ha => ?_
          --> a : ℕ;  ha : a ∈ range (eN f h 0)  ⊢ (long)
          rw [sum_congr rfl (g := fun k => (share f h 0 * (gW f k * exp (-|gS f k| * ‖z - (fR f / 2) • e‖ * ‖z - (fR f / 2) • e‖)) +
            share f h 1 * (gW f k * exp (-|gS f k| * ‖z + (fR f / 2) • e‖ * ‖z + (fR f / 2) • e‖))) * (term 0 1 (eA f h 0 a) (eX f h 0 a • e) z * g z)) fun k _ => by
              --> k : ℕ;  x✝ : k ∈ range (gN f)  ⊢ (long)
              simp only [term_mul he (add_pos_of_pos_of_nonneg (p0 a (mem_range.1 ha)) (abs_nonneg (gS f k))), sum_range_succ, sum_range_zero, sign, ↓reduceIte, one_ne_zero]
              generalize term 0 1 (eA f h 0 a) _ z = t
              --> t : ℝ
              --> ⊢ 0 + share f h 0 * gW f k * (t * term 0 1 |gS f k| ((1 * fR f / 2) • e) z) * g z + share f h 1 * gW f k * (t * term 0 1 |gS f k| ((-1 * fR f / 2) • e) z) * g z = (share f h 0 * (gW f k * rexp (-|gS f k| * ‖z - (fR f / 2) • e‖ * ‖z - (fR f / 2) • e‖)) + share f h 1 * (gW f k * rexp (-|gS f k| * ‖z + (fR f / 2) • e‖ * ‖z + (fR f / 2) • e‖))) * (t * g z)
              simp only [term, neg_mul, one_mul, neg_div, neg_smul, sub_neg_eq_add, pow_two, mul_assoc]; ring]
          simp only [← sum_mul, sum_add_distrib, ← mul_sum, UU, gsum, term]; ring
        --> ⊢ ∑ i_1 ∈ range (eN f h 1), eC f h 1 i i_1 * (term 0 1 (eA f h 1 i_1) (eX f h 1 i_1 • e) z * g z) = OO e f h 1 i z * g z
        · simp only [OO, orb, comb, sum_mul, mul_assoc]
  have res (i q d b y) (hb : 0 < b) := (int_comm _ _).trans (key i (term_S hb q d (y • e)).dec fun p c a x ha => int_pair he ha hb p c q d x y)
  refine temple_plane k0 (fact% 0 F).2.2.2.2.2.1 ε0 tU (φ := OO e f h 0) (k := OO e f h 1) (ξ := ξ) (fun i _ => S0 i) (fun i _ => (S1 i).dec) (fun i _ => dξ i) (fun i z => by simp only [ξ]; /-> i : ℕ;  z : ℂ  ⊢ OO e f h 1 i z = (cK f + fK f) * lap (OO e f h 0 i) z + UU e f h z * OO e f h 0 i z - ((cK f + fK f) * lap (OO e f h 0 i) z + UU e f h z * OO e f h 0 i z - OO e f h 1 i z) -/ ring)
    (fun x => (ps x).trans_eq (sum_congr rfl fun i _ => sum_congr rfl fun j _ => ?_)) c s sym hl crude hu hw us
  --> x : ℕ → ℝ;  i : ℕ;  x✝¹ : i ∈ range (cN f);  j : ℕ;  x✝ : j ∈ range (cN f)
  --> ⊢ x i * (fun i j => temple f h i j) i j * x j = x i * ((((∫ (z : ℂ), ξ i z * OO e f h 0 j z) + ∫ (z : ℂ), OO e f h 1 i z * OO e f h 0 j z) - (∫ (z : ℂ), ξ i z * ξ j z) / fEps f - fK f * fK f / kU * ∫ (z : ℂ), lap (OO e f h 0 i) z * lap (OO e f h 0 j) z) - if i = j then 1 else 0) * x j
  have rp := (int_comm (ξ i) (OO e f h 0 j)).trans ((int_comb (fun a ha => (term_S (p0 a ha) _ _ _).dec) _ (dξ i).tame).trans
    (sum_congr rfl fun a ha => congrArg _ (res i 0 1 _ (eX f h 0 a) (p0 a (mem_range.1 ha)))))
  rw [rp, int_comm (ξ i), key j (dξ i) (res i), lp, lp, int_terms he p0 p0, OO, OO, orb, orb, int_terms he p1 p0]; rfl

lemma temple_one {f h : ℕ} (hf : f < nrec) (f0 : f ≠ 0) (hh : h < used f) (o : one f h ≠ 0) {e : ℂ} (he : ‖e‖ = 1) (n : cN f = 1) {u w : ℂ → ℝ} (hu : Sm u) (hw : Sm w) :
    0 ≤ (∫ z, h1 (cK f) (fK f) kU (fun z => cZ f * gsum f ‖z - (fR f / 2) • e‖ + fE f - fEps f) u w z) + (∫ z, OO e f h 1 0 z * u z) ^ 2 := by
  have C := one_centre F hf; rw [(((fact% 5 F) f hf).resolve_left f0).1] at C
  --> C : OneC (cK f) (fun r => cZ f * gsum f r + cE f) 1 (cNode f '' Set.Iio (cN f))
  have U (z) : UU e f h z = cZ f * gsum f ‖z - (fR f / 2) • e‖ + fE f := by simp [UU, share, o]
  simpa only [n, sum_range_one, U] using temple_is F hf hh he 1 1 (by simp) (fun j _ => circ_lin (cNode f j) (continuous_const (y := 1)) ((fR f / 2) • e))
    (fun u hu _ k => (C.at ((fR f / 2) • e) hu (by rintro _ ⟨j, hj, rfl⟩; simpa only [one_mul] using k j hj)).trans
      ((h0_dec _ (by fun_prop) hu).i.le (h0_dec _ (by unfold UU; fun_prop) hu).i fun z => by
        --> hu✝ : Sm u✝;  x✝ : ∀ (z : ℂ), u (1 * z) = 1 * u z
        --> k : ∀ j < cN f, (circ (cNode f j) fun z => 1 * u (z + (fR f / 2) • e)) = 0;  z : ℂ
        --> ⊢ cK f * gs u z - (cZ f * gsum f ‖z - (fR f / 2) • e‖ + cE f) * u z ^ 2 ≤ cK f * gs u z - UU e f h z * u z ^ 2
        have := ((fact% 2 F) f hf).1; have := ((fact% 4 F) f hf h hh).2.2.1
        --> this✝ : 0 < cK f;  this : 0 ≤ fL f
        rw [U, fE]; linarith [show 0 ≤ (2 * fL f + cK f * fG f ^ 2) * u z ^ 2 by positivity])) hu hw (by simp)

lemma majorant {f : ℕ} (hf : f < nrec) (f0 : f ≠ 0) : 0 < fD f ∧ 0 ≤ fG f ∧ (∀ r, 0 ≤ gsum f r) ∧ (∀ r, 0 ≤ r → min 1 (cZ f * fG f * r) * gsum f r ≤ fL f) ∧
    ∀ z : ℂ, BX.soft (fD f) ‖z‖ ≤ gC f + gsum f ‖z‖ := by
  obtain ⟨-, d, g, w, h⟩ := ((fact% 5 F) f hf).resolve_left f0
  --> d : 0 < fD f;  g : 0 ≤ fG f;  w : ∀ k < gN f, 0 ≤ gW f k
  --> h : ∀ l < nc + 1, (if l < nc then min 1 (cZ f * fG f * edge (l + 1)) else if 0 < fG f then 1 else 0) * gHi f (edge l) (edge (l + 1)) (fin l) ≤ fL f ∧ ∀ j < vSub f l + 1, soft (fD f) (sub l (vSub f l) j) ≤ gC f + gLo f (sub l (vSub f l) j) (sub l (vSub f l) (j + 1)) (fin l)
  have p (r) : 0 ≤ gsum f r := sum_nonneg fun k hk => mul_nonneg (w k (mem_range.1 hk)) (exp_pos _).le
  have z := ((fact% 2 F) f hf).2.1
  --> z : 0 ≤ cZ f
  refine ⟨d, g, p, fun r hr => ?_, fun z => ?_⟩
  --> r : ℝ;  hr : 0 ≤ r  ⊢ min 1 (cZ f * fG f * r) * gsum f r ≤ fL f
  · have I := cell_in F hr
    --> I : In r (edge (cellOf r)) (edge (cellOf r + 1)) (fin (cellOf r))
    refine (mul_le_mul_of_nonneg ?_ (I.gsum f).2 (by positivity) ((p r).trans (I.gsum f).2)).trans (h _ (cell_lt r)).1
    --> ⊢ min 1 (cZ f * fG f * r) ≤ if cellOf r < nc then min 1 (cZ f * fG f * edge (cellOf r + 1)) else if 0 < fG f then 1 else 0
    split_ifs with a b
    --> a : cellOf r < nc  ⊢ min 1 (cZ f * fG f * r) ≤ min 1 (cZ f * fG f * edge (cellOf r + 1))
    · gcongr; /-> ⊢ r ≤ edge (cellOf r + 1) -/ simpa [fin, a] using I.2.2
    --> a : ¬cellOf r < nc;  b : 0 < fG f  ⊢ min 1 (cZ f * fG f * r) ≤ 1
    · exact min_le_left _ _
    --> a : ¬cellOf r < nc;  b : ¬0 < fG f  ⊢ min 1 (cZ f * fG f * r) ≤ 0
    · simp [le_antisymm (not_lt.1 b) g]
  --> z : ℂ
  · obtain ⟨j, hj, I⟩ := (cell_in F (norm_nonneg z)).part (vSub f (cellOf ‖z‖))
    --> j : ℕ;  hj : j < vSub f (cellOf ‖z‖) + 1
    --> I : In ‖z‖ (part (edge (cellOf ‖z‖)) (edge (cellOf ‖z‖ + 1)) (vSub f (cellOf ‖z‖)) j) (part (edge (cellOf ‖z‖)) (edge (cellOf ‖z‖ + 1)) (vSub f (cellOf ‖z‖)) (j + 1)) (fin (cellOf ‖z‖))
    exact (I.soft d).2.trans (((h _ (cell_lt _)).2 j hj).trans (add_le_add le_rfl (I.gsum f).1))

lemma temple_two {f h : ℕ} (hf : f < nrec) (f3 : 3 ≤ f) (h2 : h < 2) {e : ℂ} (he : ‖e‖ = 1) (u w : ℂ → ℝ) (hu : Sm u) (hw : Sm w) (us : ∀ z, u (-z) = sign h * u z) :
    0 ≤ (∫ z, h1 (cK f) (fK f) kU (fun z => gsum f ‖z - (fR f / 2) • e‖ + gsum f ‖z + (fR f / 2) • e‖ + fE f - fEps f) u w z) + (∫ z, GO e f h z * u z) ^ 2 := by
  have hh : h < used f := by rwa [used, if_neg (by omega)]
  obtain ⟨n, big, k⟩ := ((fact% 6 F) f hf).resolve_left (by omega)
  --> n : cN f = 1;  big : 2 ≤ cZ f * (1 + sin (fG f * fR f))
  --> k : ∀ h < 2, (one f h = 0 ∨ cZ f = 2) ∧ 0 < norm f h ∧ norm f h ≤ fA f ∧ 0 ≤ fC f h ∧ 2 * norm f h - fA f ≤ fC f h * norm f h * norm f h
  by_cases o : one f h = 0
  --> o : one f h = 0
  · have C := one_centre F hf; rw [(((fact% 5 F) f hf).resolve_left (by omega)).1] at C
    --> C : OneC (cK f) (fun r => cZ f * gsum f r + cE f) 1 (cNode f '' Set.Iio (cN f))
    obtain ⟨-, g, p, L, -⟩ := majorant F hf (by omega)
    --> g : 0 ≤ fG f;  p : ∀ (r : ℝ), 0 ≤ gsum f r
    --> L : ∀ (r : ℝ), 0 ≤ r → min 1 (cZ f * fG f * r) * gsum f r ≤ fL f
    obtain ⟨J, cJ, sJ, hJ⟩ := ims (gsum_tame f) ((fact% 2 F) f hf).2.1 g big p L he
    --> J : ℂ → ℝ;  cJ : Continuous J;  sJ : ∀ (f : ℂ → ℝ), Sm f → Sm fun z => J z * f z
    simpa only [n, sum_range_one, UU, share, GO_eq, half, OO, eN, o, if_true, one_mul] using temple_is F hf hh he (-1) (sign h)
      (fun i z => by simp only [OO, eN, o, if_true, neg_one_mul, orb_parity]) (fun j _ => circ_lin (cNode f j) cJ ((fR f / 2) • e)) (fun u hu us k => by
        --> hu✝ : Sm u✝;  us✝ : ∀ (z : ℂ), u✝ (-z) = sign h * u✝ z;  us : ∀ (z : ℂ), u (-1 * z) = sign h * u z
        --> k : ∀ j < cN f, (circ (cNode f j) fun z => J (z + (fR f / 2) • e) * u (z + (fR f / 2) • e)) = 0
        --> ⊢ 0 ≤ ∫ (z : ℂ), cK f * gs u z - UU e f h z * u z ^ 2
        have a := C.at ((fR f / 2) • e) (sJ _ hu) (by rintro _ ⟨j, hj, rfl⟩; /-> j : ℕ;  hj : j ∈ Set.Iio (cN f)  ⊢ (circ (cNode f j) fun z => J (z + (fR f / 2) • e) * u (z + (fR f / 2) • e)) = 0 -/ exact k j hj)
        --> a : 0 ≤ ∫ (z : ℂ), cK f * gs (fun z => J z * u z) z - (cZ f * gsum f ‖z - (fR f / 2) • e‖ + cE f) * (J z * u z) ^ 2
        have b := C.at ((fR f / 2) • e) (sJ _ hu.neg) (by
          --> ⊢ ∀ r ∈ cNode f '' Set.Iio (cN f), (circ r fun z => J (z + (fR f / 2) • e) * u (-(z + (fR f / 2) • e))) = 0
          rintro _ ⟨j, hj, rfl⟩; simp only [neg_one_mul] at us
          --> j : ℕ;  hj : j ∈ Set.Iio (cN f);  us : ∀ (z : ℂ), u (-z) = sign h * u z
          --> ⊢ (circ (cNode f j) fun z => J (z + (fR f / 2) • e) * u (-(z + (fR f / 2) • e))) = 0
          simp only [circ, us, mul_left_comm _ (sign h), intervalIntegral.integral_const_mul]; /-> ⊢ sign h * ∫ (x : ℝ) in -π..π, J (cNode f j • cis x + (fR f / 2) • e) * u (cNode f j • cis x + (fR f / 2) • e) = 0 -/ exact mul_eq_zero_of_right _ (k j hj))
        --> b : 0 ≤ ∫ (z : ℂ), cK f * gs (fun z => J z * u (-z)) z - (cZ f * gsum f ‖z - (fR f / 2) • e‖ + cE f) * (J z * u (-z)) ^ 2
        refine (add_nonneg a b).trans ?_
        --> ⊢ (∫ (z : ℂ), cK f * gs (fun z => J z * u z) z - (cZ f * gsum f ‖z - (fR f / 2) • e‖ + cE f) * (J z * u z) ^ 2) + ∫ (z : ℂ), cK f * gs (fun z => J z * u (-z)) z - (cZ f * gsum f ‖z - (fR f / 2) • e‖ + cE f) * (J z * u (-z)) ^ 2 ≤ …
        simpa only [h1, zero_mul, mul_zero, add_zero, UU, share, o, if_true, one_mul, fE] using hJ (cK f) 0 0 (cE f) u u le_rfl hu hu) hu hw (by simpa using us)
  --> o : ¬one f h = 0
  · have t := temple_one F hf (by omega) hh o he n hu hw
    --> t : 0 ≤ (∫ (z : ℂ), h1 (cK f) (fK f) kU (fun z => cZ f * gsum f ‖z - (fR f / 2) • e‖ + fE f - fEps f) u w z) + (∫ (z : ℂ), OO e f h 1 0 z * u z) ^ 2
    have i := (Tame.dec (f := fun z : ℂ => gsum f ‖z - (fR f / 2) • e‖) (by fun_prop) hu.dec.sq).i
    --> i : HasInt volume (fun x => gsum f ‖x - (fR f / 2) • e‖ * u x ^ 2) (∫ (x : ℂ), gsum f ‖x - (fR f / 2) • e‖ * u x ^ 2)
    refine t.trans_eq (congrArg₂ (· + · ^ 2) ?_ ?_)
    --> ⊢ ∫ (z : ℂ), h1 (cK f) (fK f) kU (fun z => cZ f * gsum f ‖z - (fR f / 2) • e‖ + fE f - fEps f) u w z = ∫ (z : ℂ), …
    · refine (((((h1_dec _ _ _ (by fun_prop) hu hw).i.add i).sub ⟨i.1.comp_neg, integral_neg_eq_self (fun z => gsum f ‖z - (fR f / 2) • e‖ * u z ^ 2) _⟩).congr
        (fun z => ?_) (add_sub_cancel_right _ _)).2).symm
      --> z : ℂ  ⊢ … + gsum f ‖z - (fR f / 2) • e‖ * u z ^ 2 - gsum f ‖-z - (fR f / 2) • e‖ * u (-z) ^ 2 = …
      simp only [h1, (k h h2).1.resolve_left o, us, ← neg_add', norm_neg, mul_pow, pow_two (sign h), sign_sq]; /-> ⊢ cK f * gs u z + fK f * gs w z + kU * (u z - w z) ^ 2 - (2 * gsum f ‖z - (fR f / 2) • e‖ + fE f - fEps f) * u z ^ 2 + … - gsum f ‖z + (fR f / 2) • e‖ * (1 * u z ^ 2) = cK f * gs u z + fK f * gs w z + kU * (u z - w z) ^ 2 - (… - fEps f) * u z ^ 2 -/ ring
    --> ⊢ ∫ (z : ℂ), OO e f h 1 0 z * u z = ∫ (z : ℂ), GO e f h z * u z
    · rw [int_comm, ← int_parity hu.dec (f := OO e f h 1 0) (orb_S _ _ _ (eA_pos' F hf hh (by omega))).dec (sign_sq h) us]
      --> ⊢ ∫ (z : ℂ), u z * (2⁻¹ * (OO e f h 1 0 z + sign h * OO e f h 1 0 (-z))) = ∫ (z : ℂ), GO e f h z * u z
      congr 1; ext z; simp only [GO_eq, orb_mirror, OO, eN, half, o, if_false]; /-> z : ℂ  ⊢ u z * (2⁻¹ * (orb e (oN f h 1) (eC f h 1 0) (eA f h 1) (eX f h 1) z + sign h * orb e (oN f h 1) (eC f h 1 0) (eA f h 1) (eX f h 1) (-z))) = 1 / 2 * (orb e (oN f h 1) (eC f h 1 0) (eA f h 1) (eX f h 1) z + sign h * orb e (oN f h 1) (eC f h 1 0) (eA f h 1) (eX f h 1) (-z)) * u z -/ ring

lemma end_cell {f : ℕ} (f0 : f ≠ 0) (f3 : f < 3) {γ : ℝ} (g0 : 0 ≤ γ) (g1 : γ ≤ fG f) (c : ℂ) (big : 2 ≤ cZ f * (1 + sin (γ * ‖c‖))) {s i : ℕ} (hi : i < nc + 1) (hK : cK f ≤ kinet s i)
    (h : ∀ l < nc + 1, 0 ≤ 2 * lowest f + BX.soft reg ‖c‖ + fin l * BX.soft reg (edge (l + 1)) + transfer s i l) :
    Fib (kinet s i) (kap * bH) kV (fun z => pot reg sep c z + ZZ s i ‖z.1 - z.2‖) (lift s i) (BX.probe kP kS) := by
  have hf := f3.trans_le (fact% 8 F).1
  --> hf : f < nrec
  have hh : 0 < used f := by simp [used, f3]
  obtain ⟨-, sep0, reg0, -⟩ := fact% 0 F
  --> sep0 : 0 < sep;  reg0 : 0 < reg
  obtain ⟨n, o, R, k2, k3, dd⟩ := ((fact% 9 F) f f3).resolve_left f0
  --> n : cN f = 1;  o : one f 0 = 1;  R : fR f = 0;  k2 : fK f ≤ kap * bH
  --> k3 : 2 * (kU + 2 * fK f * fG f * fG f) ≤ kV;  dd : fD f ≤ sep
  obtain ⟨d0, -, p, L, maj⟩ := majorant F hf f0
  --> d0 : 0 < fD f;  p : ∀ (r : ℝ), 0 ≤ gsum f r
  --> L : ∀ (r : ℝ), 0 ≤ r → min 1 (cZ f * fG f * r) * gsum f r ≤ fL f
  --> maj : ∀ (z : ℂ), BX.soft (fD f) ‖z‖ ≤ gC f + gsum f ‖z‖
  obtain ⟨k0, z0, -⟩ := (fact% 2 F) f hf
  --> k0 : 0 < cK f;  z0 : 0 ≤ cZ f
  have k20 := ((fact% 4 F) f hf 0 hh).2.1
  --> k20 : 0 ≤ fK f
  obtain ⟨e, he, ce⟩ : ∃ e : ℂ, ‖e‖ = 1 ∧ (‖c‖ / 2) • e = (2⁻¹ : ℝ) • c := ⟨cis c.arg, by simp, by
    --> ⊢ (‖c‖ / 2) • cis c.arg = 2⁻¹ • c
    rw [div_eq_inv_mul, mul_smul]; congr 1; /-> ⊢ ‖c‖ • cis c.arg = c -/ simp [cis]⟩
  obtain ⟨J, -, sJ, hJ⟩ := ims (gsum_tame f) z0 g0 big p (fun r hr => le_trans (by have := p r; gcongr) (L r hr)) he
  --> J : ℂ → ℝ;  sJ : ∀ (f : ℂ → ℝ), Sm f → Sm fun z => J z * f z
  rw [ce] at hJ
  have p1 := eA_pos' F hf hh (w := 1) (by omega)
  --> p1 : ∀ a < eN f 0 1, 0 < eA f 0 1 a
  have one {u w : ℂ → ℝ} (hu : Sm u) (hw : Sm w) (a : ℂ) :
      0 ≤ ∫ z, h1 (cK f) (fK f) kU (fun z => cZ f * gsum f ‖z - a‖ + (fE f - fEps f - ∫ z, OO 1 f 0 1 0 z ^ 2)) u w z := by
    rw [← integral_add_right_eq_self _ a, ((h1_dec (cK f) (fK f) kU (U := fun z => cZ f * gsum f ‖z - (fR f / 2) • 1‖ + fE f - fEps f) (by fun_prop) (hu.shift a) (hw.shift a)).i.add
      ((hu.shift a).dec.sq.i.mul (∫ z, OO 1 f 0 1 0 z ^ 2))).val fun z => by simp only [h1, gs, D_shift hu, D_shift hw, R, zero_div, zero_smul, sub_zero, add_sub_cancel_right]; ring]
    --> ⊢ 0 ≤ (∫ (x : ℂ), h1 (cK f) (fK f) kU (fun z => cZ f * gsum f ‖z - (fR f / 2) • 1‖ + fE f - fEps f) (fun z => u (z + a)) (fun z => w (z + a)) x) + (∫ (z : ℂ), OO 1 f 0 1 0 z ^ 2) * ∫ (x : ℂ), u (x + a) ^ 2
    exact (temple_one F hf f0 hh (by omega) norm_one n (hu.shift a) (hw.shift a)).trans (add_le_add le_rfl (BX.cauchy (orb_S _ _ _ p1).dec (hu.shift a).dec))
  have tp := pot_tame reg0 sep0 c
  --> tp : Tame (pot reg sep c)
  refine (fib_crude (fun u w hu hw => (add_nonneg (one (sJ _ hu) (sJ _ hw) _) (one (sJ _ hu.neg) (sJ _ hw.neg) _)).trans (hJ _ _ _ _ u w k20 hu hw)) (by fun_prop) _).mono
    (by fun_prop) hK k2 (le_trans (by have := g0.trans g1; gcongr) k3) (fun z => ?_) (by unfold lift; split_ifs; /-> h✝ : s = 0  ⊢ 0 ≤ liftE i -/ exacts [((fact% 12 F) i hi).1, le_rfl])
  --> z : ℂ × ℂ
  --> ⊢ 0 - (gsum f ‖z.1 - 2⁻¹ • c‖ + gsum f ‖z.1 + 2⁻¹ • c‖ + ((fE f - fEps f - ∫ (z : ℂ), OO 1 f 0 1 0 z ^ 2) - 2 * fL f - (cK f + 2 * fK f) * γ * γ)) - (gsum f ‖z.2 - 2⁻¹ • c‖ + gsum f ‖z.2 + 2⁻¹ • c‖ + ((fE f - fEps f - ∫ (z : ℂ), OO 1 f 0 1 0 z ^ 2) - 2 * fL f - (cK f + 2 * fK f) * γ * γ)) ≤ …
  have lo : lowest f = fE f - fEps f - (∫ z, OO 1 f 0 1 0 z ^ 2) - 2 * fL f - (cK f + 2 * fK f) * fG f * fG f - 2 * gC f := by
    simp only [pow_two, OO, orb]; rw [int_terms norm_one p1 p1]; /-> ⊢ lowest f = fE f - fEps f - ∑ i ∈ range (eN f 0 1), ∑ j ∈ range (eN f 0 1), eC f 0 1 0 i * eC f 0 1 0 j * pair 0 1 (eA f 0 1 i) (eX f 0 1 i) 0 1 (eA f 0 1 j) (eX f 0 1 j) - 2 * fL f - (cK f + 2 * fK f) * fG f * fG f - 2 * gC f -/ rfl
  have m (z : ℂ) := (soft_anti d0 (norm_nonneg z) dd le_rfl).trans (maj z)
  --> m : ∀ (z : ℂ), BX.soft sep ‖z‖ ≤ gC f + gsum f ‖z‖
  simp only [pot, ZZ]
  --> ⊢ … ≤ BX.soft reg ‖z.1 - z.2‖ + BX.soft reg ‖c‖ - (BX.soft sep ‖z.1 - 2⁻¹ • c‖ + BX.soft sep ‖z.1 + 2⁻¹ • c‖ + BX.soft sep ‖z.2 - 2⁻¹ • c‖ + BX.soft sep ‖z.2 + 2⁻¹ • c‖) + transfer s i (cellOf ‖z.1 - z.2‖)
  linarith [h _ (cell_lt ‖z.1 - z.2‖), ((cell_in F (norm_nonneg (z.1 - z.2))).soft reg0).1, m (z.1 - (2⁻¹ : ℝ) • c), m (z.1 + (2⁻¹ : ℝ) • c), m (z.2 - (2⁻¹ : ℝ) • c), m (z.2 + (2⁻¹ : ℝ) • c),
    show (cK f + 2 * fK f) * γ * γ ≤ (cK f + 2 * fK f) * fG f * fG f by have := g0.trans g1; /-> this : 0 ≤ fG f -/ gcongr]

lemma gram_is {f : ℕ} (hf : f < nrec) (f3 : 3 ≤ f) {e : ℂ} (he : ‖e‖ = 1) (g : ℕ) {l0 l1 : ℝ} (p0 : 0 < l0) (p1 : 0 < l1) : ∃ φ : ℕ → ℂ × ℂ → ℝ,
    (∀ h < 2, φ h = fun z => GO e f h z.1 * GO e f h z.2) ∧ φ 2 = BX.probe (l0 * kP) (l0 * kS) ∧ φ 3 = BX.probe (l1 * kP) (l1 * kS) ∧
    ∀ c d, HasInt volume (fun z : ℂ × ℂ => (gC g + gsum g ‖z.1 - z.2‖) * (φ c z * φ d z)) (gram f g l0 l1 c d) := by
  obtain ⟨-, -, -, -, -, -, -, b0, b1, s0, -⟩ := fact% 0 F
  --> b0 : 0 ≤ bW;  b1 : bW < 2 * kP;  s0 : 0 < kS
  have kp : 0 < kP := by linarith
  let n (c : ℕ) := if c < 2 then oN f c 1 + oN f c 1 else 1
  let co (c a : ℕ) := if c < 2 then half f c * eC f c 1 0 a else 1
  let ex (c a : ℕ) := if c < 2 then eA f c 1 a else (if c = 2 then l0 else l1) * kS / 2
  let ce (c a : ℕ) := if c < 2 then eX f c 1 a else 0
  let mu (c : ℕ) := if c < 2 then 0 else (if c = 2 then l0 else l1) * (kP - kS / 4)
  have pos (c a) (h : a < n c) : 0 < ex c a ∧ 0 < ex c a + 2 * mu c := by
    by_cases k : c < 2 <;> simp only [n, ex, mu, k, if_true, if_false] at h ⊢
    --> k : c < 2;  h : a < oN f c 1 + oN f c 1  ⊢ 0 < eA f c 1 a ∧ 0 < eA f c 1 a + 2 * 0
    · simpa using eA_pos F hf (h := c) (by rwa [used, if_neg (by omega)]) (by omega) a h
    --> k : ¬c < 2;  h : a < 1
    --> ⊢ 0 < (if c = 2 then l0 else l1) * kS / 2 ∧ 0 < (if c = 2 then l0 else l1) * kS / 2 + 2 * ((if c = 2 then l0 else l1) * (kP - kS / 4))
    · have : 0 < if c = 2 then l0 else l1 := by split_ifs <;> assumption
      exact ⟨by positivity, by linarith [mul_pos this kp]⟩
  refine ⟨fun c z => orb e (n c) (co c) (ex c) (ce c) z.1 * (exp (-mu c * ‖z.1 - z.2‖ ^ 2) * orb e (n c) (co c) (ex c) (ce c) z.2), fun h hh => ?_, ?_, ?_, fun c d => ?_⟩
  --> h : ℕ;  hh : h < 2
  --> ⊢ (fun c z => orb e (n c) (co c) (ex c) (ce c) z.1 * (rexp (-mu c * ‖z.1 - z.2‖ ^ 2) * orb e (n c) (co c) (ex c) (ce c) z.2)) h = …
  · simp only [n, co, ex, ce, mu, hh, if_true]; /-> ⊢ (fun z => orb e (oN f h 1 + oN f h 1) (fun a => half f h * eC f h 1 0 a) (fun a => eA f h 1 a) (fun a => eX f h 1 a) z.1 * (rexp (-0 * ‖z.1 - z.2‖ ^ 2) * orb e (oN f h 1 + oN f h 1) (fun a => half f h * eC f h 1 0 a) (fun a => eA f h 1 a) (fun a => eX f h 1 a) z.2)) = … -/ simp [GO]
  --> ⊢ (fun c z => orb e (n c) (co c) (ex c) (ce c) z.1 * (rexp (-mu c * ‖z.1 - z.2‖ ^ 2) * orb e (n c) (co c) (ex c) (ce c) z.2)) 2 = BX.probe (l0 * kP) (l0 * kS)
  iterate 2 ext z; rw [probe_eq _ _ e]; simp [n, co, ex, ce, mu, orb, comb, mul_sub, mul_div_assoc]
  --> c d : ℕ
  --> ⊢ HasInt volume (fun z => (gC g + gsum g ‖z.1 - z.2‖) * ((fun c z => orb e (n c) (co c) (ex c) (ce c) z.1 * (rexp (-mu c * ‖z.1 - z.2‖ ^ 2) * orb e (n c) (co c) (ex c) (ce c) z.2)) c z * (fun c z => orb e (n c) (co c) (ex c) (ce c) z.1 * (rexp (-mu c * ‖z.1 - z.2‖ ^ 2) * orb e (n c) (co c) (ex c) (ce c) z.2)) d z)) (gram f g l0 l1 c d)
  have T {m : ℝ} (hm : mu c + mu d ≤ m) := int_total he (n := n c) (n' := n d) (co c) (ex c) (ce c) (co d) (ex d) (ce d) (m := m) fun i hi j hj =>
    ⟨add_pos (pos c i hi).1 (pos d j hj).1, by linarith [(pos c i hi).2, (pos d j hj).2]⟩
  refine (((T le_rfl).mul (gC g)).add (HasInt.sum (s := range (gN g)) fun k _ => (T (le_add_of_nonneg_right (abs_nonneg (gS g k)))).mul (gW g k))).congr (fun z => ?_) rfl
  --> z : ℂ × ℂ  ⊢ (long)
  rw [add_mul (gC g), gsum, sum_mul]; congr 1
  on_goal 2 => refine sum_congr rfl fun k _ => ?_
  --> ⊢ gC g * (… * orb e (n d) (co d) (ex d) (ce d) z.1 * (rexp (-(mu c + mu d) * ‖z.1 - z.2‖ ^ 2) * (… * orb e (n d) (co d) (ex d) (ce d) z.2))) = gC g * (… c z * (fun c z => orb e (n c) (co c) (ex c) (ce c) z.1 * (rexp (-mu c * ‖z.1 - z.2‖ ^ 2) * orb e (n c) (co c) (ex c) (ce c) z.2)) d z)
  all_goals simp only [neg_add, add_mul, exp_add, pow_two, mul_assoc]; ring

lemma cell_fib {s : ℕ} (hs : s < 2) (c : ℂ) :
    Fib (kinet s (cellOf ‖c‖)) (kap * bH) kV (fun z => pot reg sep c z + ZZ s (cellOf ‖c‖) ‖z.1 - z.2‖) (lift s (cellOf ‖c‖)) (BX.probe kP kS) := by
  have I := cell_in F (norm_nonneg c); have hi := cell_lt ‖c‖
  --> I : In ‖c‖ (edge (cellOf ‖c‖)) (edge (cellOf ‖c‖ + 1)) (fin (cellOf ‖c‖));  hi : cellOf ‖c‖ < nc + 1
  generalize cellOf ‖c‖ = i at *
  --> i : ℕ;  I : In ‖c‖ (edge i) (edge (i + 1)) (fin i);  hi : i < nc + 1
  --> ⊢ Fib (kinet s i) (kap * bH) kV (fun z => pot reg sep c z + ZZ s i ‖z.1 - z.2‖) (lift s i) (BX.probe kP kS)
  obtain ⟨n3, nc0, z1, z2, far⟩ := fact% 8 F
  --> n3 : 3 ≤ nrec;  nc0 : 0 < nc;  z1 : 2 ≤ cZ 1;  z2 : 1 ≤ cZ 2;  far : π ≤ 2 * fG 2 * edge nc
  obtain ⟨e1, e2, e3⟩ := (fact% 10 F) s hs; rw [soft_is] at e3
  --> e1 : cK 1 ≤ kinet s 0;  e2 : cK 2 ≤ kinet s nc
  --> e3 : ∀ l < nc + 1, 0 ≤ 2 * lowest 1 + BX.soft reg (edge 1) + fin l * BX.soft reg (edge (l + 1)) + transfer s 0 l ∧ 0 ≤ 2 * lowest 2 + fin l * BX.soft reg (edge (l + 1)) + transfer s nc l
  obtain ⟨-, sep0, reg0, -, -, u0, -, b0, b1, s0, -⟩ := fact% 0 F
  --> sep0 : 0 < sep;  reg0 : 0 < reg;  u0 : 0 < kU;  b0 : 0 ≤ bW;  b1 : bW < 2 * kP;  s0 : 0 < kS
  have kp : 0 < kP := by linarith
  rcases Nat.lt_succ_iff_lt_or_eq.1 hi with lt | rfl; swap
  --> I : In ‖c‖ (edge nc) (edge (nc + 1)) (fin nc);  hi : nc < nc + 1
  --> ⊢ Fib (kinet s nc) (kap * bH) kV (fun z => pot reg sep c z + ZZ s nc ‖z.1 - z.2‖) (lift s nc) (BX.probe kP kS)
  · have g := (majorant F (f := 2) n3 (by omega)).2.1
    --> g : 0 ≤ fG 2
    have far : π ≤ 2 * fG 2 * ‖c‖ := far.trans (by have := I.2.1; /-> this : edge nc ≤ ‖c‖  ⊢ 2 * fG 2 * edge nc ≤ 2 * fG 2 * ‖c‖ -/ gcongr)
    have c0 : 0 < ‖c‖ := pos_of_mul_pos_right (pi_pos.trans_le far) (by positivity)
    exact end_cell F (f := 2) (by omega) (by omega) (γ := π / 2 / ‖c‖) (by positivity) (by rw [div_le_iff₀ c0]; linarith) c
      (by rw [div_mul_cancel₀ _ c0.ne', sin_pi_div_two]; linarith) hi e2 fun l hl => by linarith [(e3 l hl).2, soft_nonneg reg ‖c‖]
  --> lt : i < nc
  have up : ‖c‖ ≤ edge (i + 1) := by simpa [fin, lt] using I.2.2
  rcases (fact% 7 F) i lt with rfl | ⟨R0, R1, R2, h⟩
  --> I : In ‖c‖ (edge 0) (edge (0 + 1)) (fin 0);  hi : 0 < nc + 1;  lt : 0 < nc;  up : ‖c‖ ≤ edge (0 + 1)
  --> ⊢ Fib (kinet s 0) (kap * bH) kV (fun z => pot reg sep c z + ZZ s 0 ‖z.1 - z.2‖) (lift s 0) (BX.probe kP kS)
  · exact end_cell F (f := 1) (by omega) (by omega) le_rfl (majorant F (by omega) (by omega)).2.1 c (by simpa using z1) hi e1 fun l hl => by
      --> l : ℕ;  hl : l < nc + 1
      --> ⊢ 0 ≤ 2 * lowest 1 + BX.soft reg ‖c‖ + fin l * BX.soft reg (edge (l + 1)) + transfer s 0 l
      linarith [(e3 l hl).1, soft_anti (r' := edge 1) reg0 (norm_nonneg c) le_rfl up]
  --> R0 : 0 < edge i;  R1 : edge i < edge (i + 1);  R2 : edge (i + 1) ≤ 2 * edge i
  have γ0 : 0 ≤ lift s i := by unfold lift; split_ifs; exacts [((fact% 12 F) i hi).1, le_rfl]
  refine (fib_cell (k3 := 2 * kU) (sp := spread i) (ZZ_tame s i) reg0 sep0 γ0 (fun t => edge (i + t)) (fun t => cK (xF s (i + t))) (fun t => fK (xF s (i + t))) (fun t => fD (xF s (i + t))) R0 R1 R2 rfl
    (fun t ht => ?_) (fun t ht e he l l0 l1 => ?_) I.2.1 up).mono (by have := pot_tame reg0 sep0 c; fun_prop) le_rfl le_rfl (by unfold kV; linarith) (fun _ => le_rfl) le_rfl
  --> t : ℕ;  ht : t < 2
  --> ⊢ 0 ≤ cK (xF s (i + t)) ∧ 0 ≤ fK (xF s (i + t)) ∧ 0 < fD (xF s (i + t)) ∧ (1 + spread i) * cK (xF s (i + t)) ≤ kinet s i ∧ (1 + spread i) * fK (xF s (i + t)) ≤ kap * bH ∧ (1 + spread i * (2 + edge (i + 1) / edge (i + 0))) * fD (xF s (i + t)) ^ 2 ≤ sep ^ 2
  all_goals obtain ⟨f3, hf, eR, η0, q1, q2, q3, fb, rm⟩ := h s hs t ht; obtain ⟨d0, -, -, -, maj⟩ := majorant F hf (by omega)
  --> f3 : 3 ≤ xF s (i + t);  hf : xF s (i + t) < nrec;  eR : fR (xF s (i + t)) = edge (i + t)
  --> η0 : 0 < xEta s i t;  q1 : (1 + spread i) * cK (xF s (i + t)) ≤ kinet s i
  --> q2 : (1 + spread i) * fK (xF s (i + t)) ≤ kap * bH
  --> q3 : (1 + spread i * (2 + edge (i + 1) / edge i)) * fD (xF s (i + t)) ^ 2 ≤ sep ^ 2
  --> fb : fibre s i t = 1
  --> rm : ∀ l < nc + 1, rooms (xG s i t) (floor (xF s (i + t)) + transfer s i l) (edge l / (edge (i + 1) / edge (i + t))) (edge (l + 1) / (edge i / edge (i + t))) (fin l) (xSub s i t l) = 1
  --> d0 : 0 < fD (xF s (i + t))
  --> maj : ∀ (z : ℂ), BX.soft (fD (xF s (i + t))) ‖z‖ ≤ gC (xF s (i + t)) + gsum (xF s (i + t)) ‖z‖
  · exact ⟨((fact% 2 F) _ hf).1.le, ((fact% 4 F) _ hf 0 (by unfold used; split_ifs <;> omega)).2.1, d0, q1, q2, q3⟩
  --> e : ℂ;  he : ‖e‖ = 1;  l : ℝ;  l0 : edge (i + 0) / edge (i + t) ≤ l
  --> l1 : l ≤ edge (i + 1) / edge (i + t);  f3 : 3 ≤ xF s (i + t);  hf : xF s (i + t) < nrec
  --> eR : fR (xF s (i + t)) = edge (i + t);  η0 : 0 < xEta s i t
  --> q1 : (1 + spread i) * cK (xF s (i + t)) ≤ kinet s i
  --> q2 : (1 + spread i) * fK (xF s (i + t)) ≤ kap * bH
  --> q3 : (1 + spread i * (2 + edge (i + 1) / edge i)) * fD (xF s (i + t)) ^ 2 ≤ sep ^ 2
  --> fb : fibre s i t = 1
  --> rm : ∀ l < nc + 1, rooms (xG s i t) (floor (xF s (i + t)) + transfer s i l) (edge l / (edge (i + 1) / edge (i + t))) (edge (l + 1) / (edge i / edge (i + t))) (fin l) (xSub s i t l) = 1
  --> d0 : 0 < fD (xF s (i + t))
  --> maj : ∀ (z : ℂ), BX.soft (fD (xF s (i + t))) ‖z‖ ≤ gC (xF s (i + t)) + gsum (xF s (i + t)) ‖z‖
  --> ⊢ Fib (cK (xF s (i + t))) (fK (xF s (i + t))) (2 * kU) (fun z => pot (2 * reg) (fD (xF s (i + t))) (edge (i + t) • e) z + ZZ s i (l * ‖z.1 - z.2‖)) (lift s i * l ^ 4) fun z => BX.probe kP kS (l • z)
  have Rp : 0 < fR (xF s (i + t)) := by rw [eR]; interval_cases t; exacts [R0, R0.trans R1]
  have R3 := R0.trans R1
  --> R3 : 0 < edge (i + 1)
  simp only [← eR, add_zero] at l0 l1 ⊢
  --> l0 : edge i / fR (xF s (i + t)) ≤ l;  l1 : l ≤ edge (i + 1) / fR (xF s (i + t))
  --> ⊢ Fib (cK (xF s (i + t))) (fK (xF s (i + t))) (2 * kU) (fun z => pot (2 * reg) (fD (xF s (i + t))) (fR (xF s (i + t)) • e) z + ZZ s i (l * ‖z.1 - z.2‖)) (lift s i * l ^ 4) fun z => BX.probe kP kS (l • z)
  have lp : 0 < l := lt_of_lt_of_le (by positivity) l0
  obtain ⟨j, hj, -, la, lb⟩ := In.part (t := 1) ⟨by positivity, l0, .inr ⟨rfl, l1⟩⟩ (xN s i)
  --> j : ℕ;  hj : j < xN s i + 1
  --> la : part (edge i / fR (xF s (i + t))) (edge (i + 1) / fR (xF s (i + t))) (xN s i) j ≤ l
  --> lb : 1 = 0 ∨ 1 = 1 ∧ l ≤ part (edge i / fR (xF s (i + t))) (edge (i + 1) / fR (xF s (i + t))) (xN s i) (j + 1)
  replace lb := (lb.resolve_left one_ne_zero).2
  --> lb : l ≤ part (edge i / fR (xF s (i + t))) (edge (i + 1) / fR (xF s (i + t))) (xN s i) (j + 1)
  have la0 : 0 < part (edge i / fR (xF s (i + t))) (edge (i + 1) / fR (xF s (i + t))) (xN s i) j := by have := sub_nonneg.2 (l0.trans l1); unfold part; /-> this : 0 ≤ edge (i + 1) / fR (xF s (i + t)) - edge i / fR (xF s (i + t))  ⊢ 0 < edge i / fR (xF s (i + t)) + (edge (i + 1) / fR (xF s (i + t)) - edge i / fR (xF s (i + t))) * ↑j / ↑(xN s i + 1) -/ positivity
  have fb := (Ne.ite_eq_left_iff (one_ne_zero (α := ℕ))).1 ((Ne.ite_eq_left_iff (one_ne_zero (α := ℕ))).1 fb j hj)
  have pA (h) (hh : h < 2) := eA_pos F hf (h := h) (w := 1) (by rwa [used, if_neg (by omega)]) (by omega)
  --> pA : ∀ h < 2, ∀ a < oN (xF s (i + t)) h 1 + oN (xF s (i + t)) h 1, 0 < eA (xF s (i + t)) h 1 a
  have dG (h) (hh : h < 2) : Dec (GO e (xF s (i + t)) h) := (orb_S _ _ _ (pA h hh)).dec
  have nG (h) (hh : h < 2) : ∫ z, GO e (xF s (i + t)) h z * GO e (xF s (i + t)) h z = norm (xF s (i + t)) h := int_terms he (pA h hh) (pA h hh) ..
  have k := (((fact% 6 F) _ hf).resolve_left (by omega)).2.2
  --> k : ∀ h < 2, (one (xF s (i + t)) h = 0 ∨ cZ (xF s (i + t)) = 2) ∧ 0 < norm (xF s (i + t)) h ∧ norm (xF s (i + t)) h ≤ fA (xF s (i + t)) ∧ 0 ≤ fC (xF s (i + t)) h ∧ 2 * norm (xF s (i + t)) h - fA (xF s (i + t)) ≤ fC (xF s (i + t)) h * norm (xF s (i + t)) h * norm (xF s (i + t)) h
  have two := two_of (by fun_prop) (dG 0 (by omega)) (dG 1 (by omega)) (GO_parity _ _ 0) (GO_parity _ _ 1)
    (parity_add (by fun_prop) (fun z => by rw [← neg_add', norm_neg, neg_add_eq_sub, norm_sub_rev _ z, add_comm (gsum _ _)]) (dG 0 (by omega)) (dG 1 (by omega)) (GO_parity _ _ 0) (GO_parity _ _ 1)
      (temple_two F hf f3 (h := 0) (by omega) he) (temple_two F hf f3 (h := 1) (by omega) he)) (nG 0 (by omega)) (nG 1 (by omega)) (k 0 (by omega)).2 (k 1 (by omega)).2
  obtain ⟨φ, φ0, φ2, φ3, hG⟩ := gram_is F hf f3 he (xG s i t) (pow_pos la0 2) (pow_pos (lp.trans_le lb) 2)
  --> φ : ℕ → ℂ × ℂ → ℝ;  φ0 : ∀ h < 2, φ h = fun z => GO e (xF s (i + t)) h z.1 * GO e (xF s (i + t)) h z.2
  --> φ2 : φ 2 = BX.probe (part (edge i / fR (xF s (i + t))) (edge (i + 1) / fR (xF s (i + t))) (xN s i) j ^ 2 * kP) (part (edge i / fR (xF s (i + t))) (edge (i + 1) / fR (xF s (i + t))) (xN s i) j ^ 2 * kS)
  --> φ3 : φ 3 = BX.probe (part (edge i / fR (xF s (i + t))) (edge (i + 1) / fR (xF s (i + t))) (xN s i) (j + 1) ^ 2 * kP) (part (edge i / fR (xF s (i + t))) (edge (i + 1) / fR (xF s (i + t))) (xN s i) (j + 1) ^ 2 * kS)
  --> hG : ∀ (c d : ℕ), HasInt volume (fun z => (gC (xG s i t) + gsum (xG s i t) ‖z.1 - z.2‖) * (φ c z * φ d z)) (gram (xF s (i + t)) (xG s i t) (part (edge i / fR (xF s (i + t))) (edge (i + 1) / fR (xF s (i + t))) (xN s i) j ^ 2) (part (edge i / fR (xF s (i + t))) (edge (i + 1) / fR (xF s (i + t))) (xN s i) (j + 1) ^ 2) c d)
  rw [← φ0 0 (by omega), ← φ0 1 (by omega)] at two
  have dφ (h) (hh : h < 2) : Dec (φ h) := φ0 h hh ▸ (dG h hh).prod (dG h hh)
  have ps (z) : BX.probe kP kS (l • z) = BX.probe (l ^ 2 * kP) (l ^ 2 * kS) z := by
    simp only [BX.probe, Prod.smul_fst, Prod.smul_snd, ← smul_sub, ← smul_add, norm_smul, norm_of_nonneg lp.le]; /-> ⊢ rexp (-kP * (l * ‖z.1 - z.2‖) ^ 2) * rexp (-(kS / 4) * (l * ‖z.1 + z.2‖) ^ 2) = rexp (-(l ^ 2 * kP) * ‖z.1 - z.2‖ ^ 2) * rexp (-(l ^ 2 * kS / 4) * ‖z.1 + z.2‖ ^ 2) -/ congr 2 <;> ring
  have tp := pot_tame (ε := 2 * reg) (by positivity) d0 (fR (xF s (i + t)) • e)
  --> tp : Tame (pot (2 * reg) (fD (xF s (i + t))) (fR (xF s (i + t)) • e))
  simp only [ps]
  --> ⊢ Fib (cK (xF s (i + t))) (fK (xF s (i + t))) (2 * kU) … (lift s i * l ^ 4) fun z => BX.probe (l ^ 2 * kP) (l ^ 2 * kS) z
  refine Fib.mono ?_ (by fun_prop) le_rfl le_rfl le_rfl (fun _ => le_rfl) (mul_le_mul_of_nonneg_left (pow_le_pow_left₀ la0.le la 4) γ0)
  --> ⊢ Fib (cK (xF s (i + t))) (fK (xF s (i + t))) (2 * kU) (fun x => pot (2 * reg) (fD (xF s (i + t))) (fR (xF s (i + t)) • e) x + ZZ s i (l * ‖x.1 - x.2‖)) (lift s i * part (edge i / fR (xF s (i + t))) (edge (i + 1) / fR (xF s (i + t))) (xN s i) j ^ 4) …
  refine fib_of (c := fC (xF s (i + t))) (ζ := xZ s i t) (m := fun z => gC (xG s i t) + gsum (xG s i t) ‖z.1 - z.2‖)
    (G := fun c d => if c ≤ d then if d < 2 then (if c ≤ d then gram (xF s (i + t)) (xG s i t) 1 1 c d else 0) else gram (xF s (i + t)) (xG s i t)
      (part (edge i / fR (xF s (i + t))) (edge (i + 1) / fR (xF s (i + t))) (xN s i) j ^ 2) (part (edge i / fR (xF s (i + t))) (edge (i + 1) / fR (xF s (i + t))) (xN s i) (j + 1) ^ 2) c d else 0) two (by fun_prop) (by fun_prop)
    (dφ 0 (by omega)) (dφ 1 (by omega)) (probe_dec (by positivity) (by positivity)) (fun z => ?_) (fun z => ?_) (by positivity) η0 (fun c d h => (hG c d).congr (fun _ => rfl) ?_) (fun _ _ => rfl) fb
  --> z : ℂ × ℂ  ⊢ (long)
  · obtain ⟨a0, a1, a2⟩ := cell_in F (show 0 ≤ l * ‖z.1 - z.2‖ by positivity)
    --> a0 : 0 ≤ edge (cellOf (l * ‖z.1 - z.2‖));  a1 : edge (cellOf (l * ‖z.1 - z.2‖)) ≤ l * ‖z.1 - z.2‖
    --> a2 : fin (cellOf (l * ‖z.1 - z.2‖)) = 0 ∨ fin (cellOf (l * ‖z.1 - z.2‖)) = 1 ∧ l * ‖z.1 - z.2‖ ≤ edge (cellOf (l * ‖z.1 - z.2‖) + 1)
    --> ⊢ (long)
    have r := (Ne.ite_eq_left_iff (one_ne_zero (α := ℕ))).1 (rm _ (cell_lt (l * ‖z.1 - z.2‖))); rw [← eR] at r
    unfold ZZ; generalize cellOf (l * ‖z.1 - z.2‖) = n at *
    --> n : ℕ;  a0 : 0 ≤ edge n;  a1 : edge n ≤ l * ‖z.1 - z.2‖
    --> a2 : fin n = 0 ∨ fin n = 1 ∧ l * ‖z.1 - z.2‖ ≤ edge (n + 1)
    --> r : ∀ j < xSub s i t n + 1, room (xG s i t) (floor (xF s (i + t)) + transfer s i n) (part (edge n / (edge (i + 1) / fR (xF s (i + t)))) (edge (n + 1) / (edge i / fR (xF s (i + t)))) (xSub s i t n) j) (part (edge n / (edge (i + 1) / fR (xF s (i + t)))) (edge (n + 1) / (edge i / fR (xF s (i + t)))) (xSub s i t n) (j + 1)) (fin n) = 1
    --> ⊢ (long)
    obtain ⟨j, hj, I⟩ := In.part (r := ‖z.1 - z.2‖) (a := edge n / (edge (i + 1) / fR (xF s (i + t)))) (b := edge (n + 1) / (edge i / fR (xF s (i + t)))) (t := fin n)
      ⟨by positivity, (div_le_iff₀' (by positivity)).2 (a1.trans (by gcongr)), a2.imp_right (And.imp_right fun h => (le_div_iff₀' (by positivity)).2 (le_trans (by gcongr) h))⟩ (xSub s i t n)
    --> hj✝ : j✝ < xN s i + 1
    --> la : part (edge i / fR (xF s (i + t))) (edge (i + 1) / fR (xF s (i + t))) (xN s i) j✝ ≤ l
    --> lb : l ≤ part (edge i / fR (xF s (i + t))) (edge (i + 1) / fR (xF s (i + t))) (xN s i) (j✝ + 1)
    --> la0 : 0 < part (edge i / fR (xF s (i + t))) (edge (i + 1) / fR (xF s (i + t))) (xN s i) j✝
    --> φ2 : φ 2 = BX.probe (part (edge i / fR (xF s (i + t))) (edge (i + 1) / fR (xF s (i + t))) (xN s i) j✝ ^ 2 * kP) (part (edge i / fR (xF s (i + t))) (edge (i + 1) / fR (xF s (i + t))) (xN s i) j✝ ^ 2 * kS)
    --> φ3 : φ 3 = BX.probe (part (edge i / fR (xF s (i + t))) (edge (i + 1) / fR (xF s (i + t))) (xN s i) (j✝ + 1) ^ 2 * kP) (part (edge i / fR (xF s (i + t))) (edge (i + 1) / fR (xF s (i + t))) (xN s i) (j✝ + 1) ^ 2 * kS)
    --> hG : ∀ (c d : ℕ), HasInt volume … (gram (xF s (i + t)) (xG s i t) (part (edge i / fR (xF s (i + t))) (edge (i + 1) / fR (xF s (i + t))) (xN s i) j✝ ^ 2) (part (edge i / fR (xF s (i + t))) (edge (i + 1) / fR (xF s (i + t))) (xN s i) (j✝ + 1) ^ 2) c d)
    --> hj : j < xSub s i t n + 1
    --> I : In ‖z.1 - z.2‖ (part (edge n / (edge (i + 1) / fR (xF s (i + t)))) (edge (n + 1) / (edge i / fR (xF s (i + t)))) (xSub s i t n) j) (part (edge n / (edge (i + 1) / fR (xF s (i + t)))) (edge (n + 1) / (edge i / fR (xF s (i + t)))) (xSub s i t n) (j + 1)) (fin n)
    --> ⊢ (long)
    obtain ⟨u, v⟩ := (Ne.ite_eq_left_iff (one_ne_zero (α := ℕ))).1 (r j hj)
    --> u : 0 < fin n * soft (2 * reg) (part (edge n / (edge (i + 1) / fR (xF s (i + t)))) (edge (n + 1) / (edge i / fR (xF s (i + t)))) (xSub s i t n) (j + 1)) + (floor (xF s (i + t)) + transfer s i n)
    --> ⊢ (long)
    refine ⟨_, u, v.trans (mul_le_mul_of_nonneg_left (add_le_add le_rfl (I.gsum _).1) u.le), ?_⟩
    simp only [pot, floor, soft_is, norm_smul, he, mul_one, norm_of_nonneg Rp.le, smul_smul, ← div_eq_inv_mul]
    generalize (fR (xF s (i + t)) / 2) • e = a
    --> a : ℂ  ⊢ (long)
    linarith [(I.soft (d := 2 * reg) (by positivity)).1, maj (z.1 - a), maj (z.1 + a), maj (z.2 - a), maj (z.2 + a)]
  --> z : ℂ × ℂ
  --> ⊢ φ 3 z ≤ BX.probe (l ^ 2 * kP) (l ^ 2 * kS) z ∧ BX.probe (l ^ 2 * kP) (l ^ 2 * kS) z ≤ φ 2 z
  · simp only [φ2, φ3, BX.probe, neg_mul]; constructor <;> gcongr
  --> I : In ‖c✝‖ (edge i) (edge (i + 1)) (fin i);  up : ‖c✝‖ ≤ edge (i + 1);  c d : ℕ;  h : c ≤ d
  --> ⊢ (long)
  · simp only [if_pos h]; split_ifs with k; /-> k : d < 2  ⊢ gram (xF s (i + t)) (xG s i t) (… ^ 2) (part (edge i / fR (xF s (i + t))) (edge (i + 1) / fR (xF s (i + t))) (xN s i) (j + 1) ^ 2) c d = gram (xF s (i + t)) (xG s i t) 1 1 c d -/ exacts [by simp only [gram, k, h.trans_lt k, if_true], rfl]

lemma radial (u : ℂ → ℝ) (hu : Sm u) (us : ∀ z, u (cis (2 * π / cM 0) * z) = u z) (ker : ∀ j < cN 0, ∫ z, OO 1 0 0 1 j z * u z = 0) :
    0 ≤ ∫ z, cK 0 * gs u z - (gC 0 + 2 * gsum 0 ‖z‖ - leak) * u z ^ 2 := by
  have hf : 0 < nrec := by have := (fact% 8 F).1; /-> this : 3 ≤ nrec -/ omega
  obtain ⟨R, G, L, K, o, Z, -, X, -⟩ := fact% 11 F
  --> R : fR 0 = 0;  G : fG 0 = 0;  L : fL 0 = 0;  K : fK 0 = 0;  o : one 0 0 = 1;  Z : cZ 0 = 2
  --> X : ∀ w < 2, ∀ a < oN 0 0 w, oX 0 0 w a = 0
  have U (z) : UU 1 0 0 z = cZ 0 * gsum 0 ‖z‖ + cE 0 := by simp [UU, share, o, R, fE, G, L]
  have := temple_is F hf (h := 0) (by simp [used]) norm_one (cis (2 * π / cM 0)) 1 (fun i z => ?_) (fun j _ => circ_lin (cNode 0 j) (continuous_const (y := 1)) 0)
    (fun u hu us k => by simp only [U]; exact one_centre F hf u hu (by simpa using us) (by rintro _ ⟨j, hj, rfl⟩; simpa using k j hj)) hu hu (by simpa using us)
  --> this : 0 ≤ (∫ (z : ℂ), h1 (cK 0) (fK 0) kU (fun z => UU 1 0 0 z - fEps 0) u u z) + ∑ i ∈ range (cN 0), (∫ (z : ℂ), OO 1 0 0 1 i z * u z) ^ 2
  · rw [sum_eq_zero fun j hj => by rw [ker j (mem_range.1 hj)]; simp, add_zero] at this
    --> this : 0 ≤ ∫ (z : ℂ), h1 (cK 0) (fK 0) kU (fun z => UU 1 0 0 z - fEps 0) u u z
    refine this.trans_eq ?_; congr 1; ext z; simp only [h1, U, K, Z, leak]; /-> z : ℂ  ⊢ cK 0 * gs u z + 0 * gs u z + kU * (u z - u z) ^ 2 - (2 * gsum 0 ‖z‖ + cE 0 - fEps 0) * u z ^ 2 = cK 0 * gs u z - (gC 0 + 2 * gsum 0 ‖z‖ - (fEps 0 - cE 0 + gC 0)) * u z ^ 2 -/ ring
  --> i : ℕ;  z : ℂ  ⊢ OO 1 0 0 0 i (cis (2 * π / ↑(cM 0)) * z) = 1 * OO 1 0 0 0 i z
  · simp only [OO, orb, comb, eN, o, one_ne_zero, if_false, one_mul]
    --> ⊢ ∑ x ∈ range (oN 0 0 0), eC 0 0 0 i x * term 0 1 (eA 0 0 0 x) (eX 0 0 0 x • 1) (cis (2 * π / ↑(cM 0)) * z) = ∑ x ∈ range (oN 0 0 0), eC 0 0 0 i x * term 0 1 (eA 0 0 0 x) (eX 0 0 0 x • 1) z
    exact sum_congr rfl fun a ha => by simp [term, eX, mem_range.1 ha, X 0 (by omega) a (mem_range.1 ha)]

lemma scales : 0 < sH ∧ 0 < sC ∧ sH ^ 2 = 1 / mass ∧ sC ^ 2 = (1 + 1 / mass) / 2 / 2 := by
  have := (fact% 0 F).1; unfold sH sC kap; /-> this : 0 < mass  ⊢ 0 < √(1 / mass) ∧ 0 < √((1 + 1 / mass) / 2 / 2) ∧ √(1 / mass) ^ 2 = 1 / mass ∧ √((1 + 1 / mass) / 2 / 2) ^ 2 = (1 + 1 / mass) / 2 / 2 -/ exact ⟨by positivity, by positivity, sq_sqrt (by positivity), sq_sqrt (by positivity)⟩
omit F in
/-- The functions of the finite-rank operator. -/
def kk (j : ℕ) (X : E6) : ℝ := OO 1 0 0 1 j (sH • X 1) * (exp (-kP * ‖X 0‖ ^ 2) * exp (-(kS * sC ^ 2) * ‖X 2‖ ^ 2))

/-- Part 1: off finitely many functions, the energy is above `rho` with kinetic energy to spare. -/
theorem part1 {ψ : E6 → ℝ} (hψ : Sm ψ) (sym : BX.Sym (cM 0) ψ) (ker : ∀ j < cN 0, ∫ X, kk j X * ψ X = 0) (u : E6 → ℝ) (hu : Sm u) :
    0 ≤ ∫ X, (1 - bL - bH) * TT ψ X + bH * TT u X + kV * (ψ X - u X) ^ 2 + (VV reg sep sH sC X - rho) * ψ X ^ 2 := by
  obtain ⟨m0, sep0, reg0, -, -, -, r0, b0, b1, s0, -⟩ := fact% 0 F
  --> m0 : 0 < mass;  sep0 : 0 < sep;  reg0 : 0 < reg;  r0 : 0 < bR;  b0 : 0 ≤ bW;  b1 : bW < 2 * kP
  --> s0 : 0 < kS
  obtain ⟨hs, ht, es, et⟩ := scales F
  --> hs : 0 < sH;  ht : 0 < sC;  es : sH ^ 2 = 1 / mass;  et : sC ^ 2 = (1 + 1 / mass) / 2 / 2
  obtain ⟨-, -, -, -, -, -, lk, -, K⟩ := fact% 11 F
  --> lk : 0 ≤ leak;  K : cK 0 * probe ≤ bR / mass
  have hf : 0 < nrec := by have := (fact% 8 F).1; omega
  have θ0 : 0 < theta := by unfold theta; /-> ⊢ 0 < mass / (1 + mass) -/ positivity
  have θ1 : theta < 1 := (div_lt_one (by positivity)).2 (by linarith)
  refine gap (κ := kap) (w := fun r => gC 0 + 2 * gsum 0 r) reg0 sep0 hs ht θ0 θ1 (by unfold theta kap; field_simp; ring) (by rw [es]; unfold theta kap; field_simp; ring) (by rw [et, kap]; /-> ⊢ (1 + 1 / mass) / 2 = 2 * ((1 + 1 / mass) / 2 / 2) -/ ring)
    r0.le b0 b1 s0 lk ((fact% 2 F) 0 hf).1.le (by rw [es, mul_one_div]; exact K) (cell_tame (transfer 0)) (cell_tame (transfer 1)) (by fun_prop) (fun R r => ?_)
    (fun c => have h := cell_fib F (s := 0) (by omega) c; h.mono h.1 (by simp [kinet]) le_rfl le_rfl (fun _ => le_rfl) ?_)
    (fun c => have h := cell_fib F (s := 1) (by omega) c; h.mono h.1 ?_ le_rfl le_rfl (fun _ => le_rfl) (by simp [lift]))
    (radial F) (fun j _ => (orb_S _ _ _ (eA_pos' F hf (by simp [used]) (by omega))).dec) hψ hu sym ker
  --> R r : ℝ
  --> ⊢ theta * transfer 0 (cellOf (R, r).1) (cellOf (R, r).2) + (1 - theta) * transfer 1 (cellOf (r, R).1) (cellOf (r, R).2) + leak * (π * π / ((2 * kP - bW) * (2 * kS))) * rexp (-bW * r ^ 2) ≤ -rho ∨ r < 0
  · refine (le_or_gt 0 r).imp_left fun h => ?_
    --> h : 0 ≤ r
    --> ⊢ theta * transfer 0 (cellOf (R, r).1) (cellOf (R, r).2) + (1 - theta) * transfer 1 (cellOf (r, R).1) (cellOf (r, R).2) + leak * (π * π / ((2 * kP - bW) * (2 * kS))) * rexp (-bW * r ^ 2) ≤ -rho
    obtain ⟨p, q, -⟩ := cell_in F h; have := sub_pos.2 b1
    --> p : 0 ≤ edge (cellOf r);  q : edge (cellOf r) ≤ r;  this : 0 < 2 * kP - bW
    simp only [transfer, if_true, one_ne_zero, if_false, mul_div_cancel₀ _ (sub_pos.2 θ1).ne', probe]
    --> ⊢ theta * zE (cellOf R) (cellOf r) + (-rho - theta * zE (cellOf R) (cellOf r) - … * rexp (-bW * edge (cellOf r) * edge (cellOf r))) + leak * (π * π / ((2 * kP - bW) * (2 * kS))) * rexp (-bW * r ^ 2) ≤ -rho
    have e : exp (-bW * r ^ 2) ≤ exp (-bW * edge (cellOf r) * edge (cellOf r)) := by simp only [neg_mul, pow_two, mul_assoc]; /-> ⊢ rexp (-(bW * (r * r))) ≤ rexp (-(bW * (edge (cellOf r) * edge (cellOf r)))) -/ gcongr
    linear_combination leak * (π * π / ((2 * kP - bW) * (2 * kS))) * e
  --> c : ℂ
  --> h : Fib (kinet 0 (cellOf ‖c‖)) (kap * bH) kV (fun z => pot reg sep c z + ZZ 0 (cellOf ‖c‖) ‖z.1 - z.2‖) (lift 0 (cellOf ‖c‖)) (BX.probe kP kS)
  --> ⊢ lift 0 (cellOf ‖c‖) ≤ theta⁻¹ * (gC 0 + 2 * gsum 0 ‖c‖)
  · obtain ⟨j, hj, I⟩ := (cell_in F (norm_nonneg c)).part (vSub 0 (cellOf ‖c‖))
    --> j : ℕ;  hj : j < vSub 0 (cellOf ‖c‖) + 1
    --> I : In ‖c‖ (part (edge (cellOf ‖c‖)) (edge (cellOf ‖c‖ + 1)) (vSub 0 (cellOf ‖c‖)) j) (part (edge (cellOf ‖c‖)) (edge (cellOf ‖c‖ + 1)) (vSub 0 (cellOf ‖c‖)) (j + 1)) (fin (cellOf ‖c‖))
    rw [le_inv_mul_iff₀ θ0, lift, if_pos rfl]; /-> ⊢ theta * liftE (cellOf ‖c‖) ≤ gC 0 + 2 * gsum 0 ‖c‖ -/ exact (((fact% 12 F) _ (cell_lt _)).2 j hj).trans (by unfold sub; /-> ⊢ gC 0 + 2 * gLo 0 (part (edge (cellOf ‖c‖)) (edge (cellOf ‖c‖ + 1)) (vSub 0 (cellOf ‖c‖)) j) (part (edge (cellOf ‖c‖)) (edge (cellOf ‖c‖ + 1)) (vSub 0 (cellOf ‖c‖)) (j + 1)) (fin (cellOf ‖c‖)) ≤ gC 0 + 2 * gsum 0 ‖c‖ -/ linarith [(I.gsum 0).1])
  --> c : ℂ
  --> h : Fib (kinet 1 (cellOf ‖c‖)) (kap * bH) kV (fun z => pot reg sep c z + ZZ 1 (cellOf ‖c‖) ‖z.1 - z.2‖) (lift 1 (cellOf ‖c‖)) (BX.probe kP kS)
  --> ⊢ kinet 1 (cellOf ‖c‖) ≤ kap * (1 - bL - bH - bR * rexp (-bW * ‖c‖ ^ 2))
  · obtain ⟨p, q, -⟩ := cell_in F (norm_nonneg c)
    --> p : 0 ≤ edge (cellOf ‖c‖);  q : edge (cellOf ‖c‖) ≤ ‖c‖
    simp only [kinet, one_ne_zero, if_false, kap, neg_mul, pow_two, mul_assoc]; /-> ⊢ (1 + 1 / mass) / 2 * (1 - bL - bH - bR * rexp (-(bW * (edge (cellOf ‖c‖) * edge (cellOf ‖c‖))))) ≤ (1 + 1 / mass) / 2 * (1 - bL - bH - bR * rexp (-(bW * (‖c‖ * ‖c‖)))) -/ gcongr
end Numerics
end

/-! ## What the numerical facts of part 2 mean -/
noncomputable section
namespace Numerics
open Finset Real BX

lemma kind_lt (p) : kind p < 2 := by unfold kind; split_ifs <;> omega
lemma VV_is (ε : ℝ) : Vs charge (fun q => if q < 2 then ε else sep) wv = VV ε sep sH sC := by
  ext X; simp [Vs, VV, rep, att, sum_range_succ, charge, pw, wv]; ring
lemma dist_kind : (fun q => dist (kind q)) = fun q => if q < 2 then reg else sep := by ext q; unfold kind; /-> q : ℕ  ⊢ dist (if q < 2 then 0 else 1) = if q < 2 then reg else sep -/ split_ifs <;> rfl
lemma VV_flip (ε d s t k X) : VV ε d s t (BX.flip k X) = VV ε d s t X := by simp only [VV, rep_flip, att_flip]
lemma mat_is (j a s) : mat j a s = fm s (tM j a) := rfl
def mixed (p : ℕ) (v z c4 c : ℝ) : ℝ := single (kind p) (find 0 v 0 99) v
  (charge p * (c + c4 * z / v * 0.5 + c4 * z / v * dist (kind p) / v * dist (kind p))) - charge p * (c4 * z / v * dist (kind p) / v)
def quick' (h w y y' : ℕ) (a b c : ℝ) (k : ℕ) (dd : ℝ) (m go xa xb xc : ℕ) : ℝ := quick h w y y' (find 0 a 0 99) (find 0 b 0 99) a b c k dd m go (min xa 4503599627370496) (min xb 4503599627370496) xc
  (2 * |a * «over» (find 0 a 0 99) * 67108864 - (min xa 4503599627370496 : ℕ)| + 14) |b * «over» (find 0 b 0 99) * 67108864 - (min xb 4503599627370496 : ℕ)|
def entry' (X : ℕ → ℕ) (Y : ℕ → ℕ → ℕ) (go : ℕ) (hn : ℕ → ℕ) (A B M : ℕ → ℝ) (j t : ℕ) (c e c' e' : ℝ) : ℝ := 1 / det3 M * ((c * kin M + e) * (c' * kin M + e') + c * c' * kin2 (inv3 M)
  + ∑ p ∈ range 6, mixed p (va M A B (4 * lT t) (wv p)) (dotv (zv M A (wv p)) (zv M A (wv p))) (4 * (c * c')) (c * (c' * kin M + e'))
  + ∑ p ∈ range 6, mixed p (va M B A (4 * lT t) (wv p)) (dotv (zv M B (wv p)) (zv M B (wv p))) (4 * (c * c')) (c' * (c * kin M + e))
  + ∑ p ∈ range 6, c * c' / 2251799813685248 * charge p * size (kind p) (find 0 (va M A B (4 * lT t) (wv p)) 0 99) * ∑ q ∈ range 6, charge q * size (kind q) (find 0 (va M B A (4 * lT t) (wv q)) 0 99) *
    quick' (if kind p = kind q then (if 0 < c * c' then 1 else 0) else 1 - (if 0 < c * c' then 1 else 0)) (find 2 (|c * c'| * (1 / det3 M) * lC j t) 0 99) (kind p) (kind q)
    (va M A B (4 * lT t) (wv p)) (va M B A (4 * lT t) (wv q)) (dotv (zv M A (wv p)) (mulv B (wv q))) ((p - q) + (q - p))
    (if p = q then 4 * lT t * (dotv (zv M A (wv p)) (wv p) * va M B A (4 * lT t) (wv p) + dotv (zv M A (wv p)) (mulv B (wv p)) * dotv (zv M B (wv p)) (wv p)) else 0) (if p = q then hn p else 0)
    go (X p) (X (q + 6)) (Y p q))
section
attribute [local irreducible] single quick mat tC tE wv charge kind dist
lemma entry_eq (j t a b s) : ∃ X Y go hn, entry j t a b s = entry' X Y go hn (mat j a 0) (mat j b s) (add3 (mat j a 0) (mat j b s) (4 * lT t)) j t (tC j a) (tE j a) (tC j b) (tE j b) := by
  have e : al = fun j a s p => mulv (mat j a s) (wv p) := rfl
  unfold entry
  extract_lets -merge i tau M C S Z kn za zb va vb na nb cc c4 ha hb ca cb w h qM mi qC qS qAl qZ qRoot qR qV qCov cond go hn
  --> i : ℕ;  tau : ℝ;  M C : ℕ → ℝ;  S : ℝ;  Z : ℕ → ℝ;  kn : ℝ;  za zb : ℕ → ℕ → ℝ;  va vb : ℕ → ℝ
  --> na nb : ℕ → ℕ;  cc c4 ha hb ca cb : ℝ;  w h : ℕ;  qM : ℕ → ℕ;  mi : ℕ → ℕ → ℕ → ℕ → ℕ;  qC : ℕ → ℕ
  --> qS : ℕ;  qAl : ℕ → ℕ → ℕ;  qZ qRoot qR qV : ℕ → ℕ;  qCov : ℕ → ℕ → ℕ;  cond go : ℕ;  hn xv✝ : ℕ → ℕ
  --> da✝ db✝ unit✝ : ℕ → ℝ;  cu✝ : ℝ;  mixed✝ : ℕ → ℕ → ℝ → ℝ → ℝ → ℝ  ⊢ (long)
  refine ⟨qV, qCov, go, hn, ?_⟩; clear_value qV qCov go hn
  simp +zetaDelta only [entry', quick', mixed, BX.va, zv, dotv, kin, kin2, e, mulv, inv3, det3, adj3, add3, plus, Nat.reduceEqDiff, Nat.reduceLT, ↓reduceIte]
end

/-! ### Fixed-point arithmetic -/
lemma cast_div (x : ℕ) {d : ℕ} (h : 0 < d) : ((x / d : ℕ) : ℝ) ≤ x / d ∧ (x : ℝ) / d ≤ (x / d : ℕ) + 1 :=
  ⟨Nat.cast_div_le, by rw [div_le_iff₀' (by positivity)]; exact_mod_cast (Nat.lt_mul_div_succ x h).le⟩
lemma times_is (x y : ℕ) : (times x y : ℝ) ≤ x * y / 4503599627370496 ∧ (x : ℝ) * y / 4503599627370496 ≤ times x y + 2 := by
  rw [le_div_iff₀ (by norm_num), div_le_iff₀ (by norm_num)]; norm_cast
  --> ⊢ times x y * 4503599627370496 ≤ x * y ∧ x * y ≤ (times x y + 2) * 4503599627370496
  have e : x * y = x / 67108864 * (y / 67108864) * 4503599627370496 + (x / 67108864 * (y % 67108864) + x % 67108864 * (y / 67108864)) * 67108864 + x % 67108864 * (y % 67108864) := by
    conv_lhs => rw [← Nat.div_add_mod x 67108864, ← Nat.div_add_mod y 67108864]
    --> ⊢ (67108864 * (x / 67108864) + x % 67108864) * (67108864 * (y / 67108864) + y % 67108864) = …
    ring
  have := Nat.mul_le_mul (Nat.mod_lt x (y := 67108864) (by omega)).le (Nat.mod_lt y (y := 67108864) (by omega)).le
  --> this : x % 67108864 * (y % 67108864) ≤ 67108864 * 67108864
  rw [e, times]; omega
/-- The integer `X` represents `x`, with an error of at most `e` units. -/
def Ap (X : ℕ) (x e : ℝ) : Prop := |X - 4503599627370496 * x| ≤ e
lemma Ap.mul {X Y : ℕ} {x y e f : ℝ} (a : Ap X x e) (b : Ap Y y f) (hX : X ≤ 4503599627370496) (y0 : 0 ≤ y) (y1 : y ≤ 1) : Ap (times X Y) (x * y) (e + f + 2) := by
  have e0 := (abs_nonneg _).trans a; have f0 := (abs_nonneg _).trans b
  --> e0 : 0 ≤ e;  f0 : 0 ≤ f
  have h : (X : ℝ) ≤ 4503599627370496 := by exact_mod_cast hX
  rw [Ap, abs_le] at *
  --> a : -e ≤ ↑X - 4503599627370496 * x ∧ ↑X - 4503599627370496 * x ≤ e
  --> b : -f ≤ ↑Y - 4503599627370496 * y ∧ ↑Y - 4503599627370496 * y ≤ f
  --> ⊢ -(e + f + 2) ≤ ↑(times X Y) - 4503599627370496 * (x * y) ∧ ↑(times X Y) - 4503599627370496 * (x * y) ≤ e + f + 2
  exact ⟨by linear_combination (times_is X Y).2 + X / 4503599627370496 * b.1 + y * a.1 + e * y1 + f / 4503599627370496 * h,
    by linear_combination (times_is X Y).1 + X / 4503599627370496 * b.2 + y * a.2 + e * y1 + f / 4503599627370496 * h⟩
lemma Ap.add {X Y : ℕ} {x y e f : ℝ} (a : Ap X x e) (b : Ap Y y f) : Ap (X + Y) (x + y) (e + f) := by rw [Ap, abs_le] at *; push_cast; /-> a : -e ≤ ↑X - 4503599627370496 * x ∧ ↑X - 4503599627370496 * x ≤ e;  b : -f ≤ ↑Y - 4503599627370496 * y ∧ ↑Y - 4503599627370496 * y ≤ f  ⊢ -(e + f) ≤ ↑X + ↑Y - 4503599627370496 * (x + y) ∧ ↑X + ↑Y - 4503599627370496 * (x + y) ≤ e + f -/ constructor <;> linarith
lemma Ap.sub {X Y : ℕ} {x y e f : ℝ} (a : Ap X x e) (b : Ap Y y f) (h : y ≤ x) : Ap (X - Y) (x - y) (e + f) := by
  rw [Ap, abs_le] at *; rcases le_total X Y with k | k
  --> a : -e ≤ ↑X - 4503599627370496 * x ∧ ↑X - 4503599627370496 * x ≤ e
  --> b : -f ≤ ↑Y - 4503599627370496 * y ∧ ↑Y - 4503599627370496 * y ≤ f;  k : X ≤ Y
  --> ⊢ -(e + f) ≤ ↑(X - Y) - 4503599627370496 * (x - y) ∧ ↑(X - Y) - 4503599627370496 * (x - y) ≤ e + f
  · have : (X : ℝ) ≤ Y := by exact_mod_cast k
    rw [Nat.sub_eq_zero_of_le k, Nat.cast_zero]; /-> ⊢ -(e + f) ≤ 0 - 4503599627370496 * (x - y) ∧ 0 - 4503599627370496 * (x - y) ≤ e + f -/ constructor <;> linarith
  --> a : -e ≤ ↑X - 4503599627370496 * x ∧ ↑X - 4503599627370496 * x ≤ e
  --> b : -f ≤ ↑Y - 4503599627370496 * y ∧ ↑Y - 4503599627370496 * y ≤ f;  k : Y ≤ X
  --> ⊢ -(e + f) ≤ ↑(X - Y) - 4503599627370496 * (x - y) ∧ ↑(X - Y) - 4503599627370496 * (x - y) ≤ e + f
  · rw [Nat.cast_sub k]; /-> ⊢ -(e + f) ≤ ↑X - ↑Y - 4503599627370496 * (x - y) ∧ ↑X - ↑Y - 4503599627370496 * (x - y) ≤ e + f -/ constructor <;> linarith
def den (x y g η θ : ℝ) : ℝ := 1 - η * (1 - x) - θ * ((1 - η * (1 - x)) * (1 - y) + η * g)
lemma den_is {xa xb xc E T : ℕ} {x y g η θ a b c : ℝ} (hx : 0 ≤ x ∧ x ≤ 1) (hy : 0 ≤ y ∧ y ≤ 1) (hg : 0 ≤ g ∧ g ≤ x * y) (A : Ap xa x a) (B : Ap xb y b) (C : Ap xc g c)
    (hη : Ap E η 1 ∧ E ≤ 4503599627370496 ∧ 0 ≤ η ∧ η ≤ 1) (hθ : Ap T θ 1 ∧ T ≤ 4503599627370496 ∧ 0 ≤ θ ∧ θ ≤ 1) :
    Ap (fixG E xa - times T (fixU E (fixG E xa) xb xc)) (den x y g η θ) (c + (2 * a + 14) + b) ∧ ∀ η' ≤ η, ∀ θ', 0 ≤ θ' → θ' ≤ θ → den x y g η θ ≤ den x y g η' θ' := by
  obtain ⟨x0, x1⟩ := hx; obtain ⟨y0, y1⟩ := hy; obtain ⟨g0, g1⟩ := hg; obtain ⟨e, e1, η0, η1⟩ := hη; obtain ⟨t, t1, θ0, θ1⟩ := hθ
  --> x0 : 0 ≤ x;  x1 : x ≤ 1;  y0 : 0 ≤ y;  y1 : y ≤ 1;  g0 : 0 ≤ g;  g1 : g ≤ x * y;  e : Ap E η 1
  --> e1 : E ≤ 4503599627370496;  η0 : 0 ≤ η;  η1 : η ≤ 1;  t : Ap T θ 1;  t1 : T ≤ 4503599627370496
  --> θ0 : 0 ≤ θ;  θ1 : θ ≤ 1
  have o : Ap 4503599627370496 1 0 := by simp [Ap]
  have x2 := sub_nonneg.2 x1; have y2 := sub_nonneg.2 y1
  --> x2 : 0 ≤ 1 - x;  y2 : 0 ≤ 1 - y
  have p := mul_le_one₀ η1 x2 (sub_le_self 1 x0); have p' := sub_nonneg.2 p
  --> p : η * (1 - x) ≤ 1;  p' : 0 ≤ 1 - η * (1 - x)
  have G := o.sub (e.mul (o.sub A x1) e1 x2 (sub_le_self 1 x0)) p
  --> G : Ap (4503599627370496 - times E (4503599627370496 - xa)) (1 - η * (1 - x)) (0 + (1 + (0 + a) + 2))
  have U := (G.mul (o.sub B y1) (Nat.sub_le _ _) y2 (sub_le_self 1 y0)).add (e.mul C e1 g0 (g1.trans (mul_le_one₀ x1 y0 y1)))
  --> U : Ap (times (4503599627370496 - times E (4503599627370496 - xa)) (4503599627370496 - xb) + times E xc) ((1 - η * (1 - x)) * (1 - y) + η * g) (0 + (1 + (0 + a) + 2) + (0 + b) + 2 + (1 + c + 2))
  have u0 : 0 ≤ (1 - η * (1 - x)) * (1 - y) + η * g := by positivity
  have u1 : (1 - η * (1 - x)) * (1 - y) + η * g ≤ 1 - η * (1 - x) := by linear_combination η * g1 + y * η1
  refine ⟨le_trans (G.sub (t.mul U t1 u0 (u1.trans (sub_le_self _ (by positivity)))) ((mul_le_of_le_one_left u0 θ1).trans u1)) (by linarith), fun η' h θ' k0 k => ?_⟩
  --> η' : ℝ;  h : η' ≤ η;  θ' : ℝ;  k0 : 0 ≤ θ';  k : θ' ≤ θ
  have := sub_nonneg.2 (mul_le_one₀ (k.trans θ1) y2 (sub_le_self 1 y0))
  --> this : 0 ≤ 1 - θ' * (1 - y)
  unfold den; /-> ⊢ 1 - η * (1 - x) - θ * ((1 - η * (1 - x)) * (1 - y) + η * g) ≤ 1 - η' * (1 - x) - θ' * ((1 - η' * (1 - x)) * (1 - y) + η' * g) -/ linear_combination ((1 - η * (1 - x)) * (1 - y) + η * g) * k + ((1 - x) * (1 - θ' * (1 - y)) + θ' * g) * h
/-- `X` is below `x` if `h = 0`, and above it otherwise. -/
def Rel (h : ℕ) (X x : ℝ) : Prop := if h = 0 then X ≤ x else x ≤ X
lemma quot_is (w sh : ℕ) {d : ℕ} (h : 65536 ≤ d) : (quot 0 w d sh : ℝ) ≤ w * 4294967296 * sh / d ∧ (w : ℝ) * 4294967296 * sh / d ≤ quot 1 w d sh := by
  have d0 : 0 < d := by omega
  rw [le_div_iff₀ (by positivity), div_le_iff₀ (by positivity)]; norm_cast
  --> ⊢ quot 0 w d sh * d ≤ w * 4294967296 * sh ∧ w * 4294967296 * sh ≤ quot 1 w d sh * d
  simp only [quot, Nat.sub_zero, Nat.add_sub_cancel]
  --> ⊢ (w / (d / 65536 + 1) * 65536 * sh + (w % (d / 65536 + 1) * 65536 + w / (d / 65536 + 1) * (65536 - d % 65536)) * sh / (d / 65536 + 1) + 0) * d ≤ w * 4294967296 * sh ∧ w * 4294967296 * sh ≤ (w / (d / 65536 + 1) * 65536 * sh + (w % (d / 65536 + 1) * 65536 + w / (d / 65536 + 1) * (65536 - d % 65536)) * sh / (d / 65536) + 1) * d
  have e := Nat.div_add_mod w (d / 65536 + 1)
  --> e : (d / 65536 + 1) * (w / (d / 65536 + 1)) + w % (d / 65536 + 1) = w
  have a : d + (65536 - d % 65536) = 65536 * (d / 65536 + 1) := by omega
  have b : 65536 * (d / 65536) ≤ d := by omega
  have c : 0 < d / 65536 := by omega
  generalize 65536 - d % 65536 = u at *; generalize d / 65536 = D at *; generalize w / (D + 1) = q, w % (D + 1) = r at *
  --> u D : ℕ;  b : 65536 * D ≤ d;  c : 0 < D;  a : d + u = 65536 * (D + 1);  q r : ℕ
  --> e : (D + 1) * q + r = w
  --> ⊢ (q * 65536 * sh + (r * 65536 + q * u) * sh / (D + 1) + 0) * d ≤ w * 4294967296 * sh ∧ w * 4294967296 * sh ≤ (q * 65536 * sh + (r * 65536 + q * u) * sh / D + 1) * d
  have k : w * 65536 = q * d + (r * 65536 + q * u) := by linear_combination 65536 * e.symm + q * a.symm
  generalize r * 65536 + q * u = R at *
  --> R : ℕ;  k : w * 65536 = q * d + R
  --> ⊢ (q * 65536 * sh + R * sh / (D + 1) + 0) * d ≤ w * 4294967296 * sh ∧ w * 4294967296 * sh ≤ (q * 65536 * sh + R * sh / D + 1) * d
  exact ⟨by linear_combination 65536 * sh * k.symm + 65536 * Nat.div_mul_le_self (R * sh) (D + 1) + Nat.mul_le_mul_left (R * sh / (D + 1)) (show d ≤ 65536 * (D + 1) by omega),
    by linear_combination 65536 * sh * k + 65536 * (Nat.lt_mul_div_succ (R * sh) c).le + Nat.mul_le_mul_left (R * sh / D + 1) b⟩
lemma row_is {h i ob n xa xb xc m : ℕ} (sh : ℕ) (hh : h < 2) (hm : 65536 ≤ m) {Ω : ℝ} {W : ℕ → ℝ} (Ω0 : 0 ≤ Ω) (W0 : ∀ l ∈ range n, 0 ≤ W l) (a : Rel h (uFix i h) (4611686018427387904 * Ω))
    (b : ∀ l ∈ range n, Rel h (uFix (ob + l) h) (4611686018427387904 * W l)) : Rel h (fixRow h i ob n xa xb xc m sh) (Ω * ∑ l ∈ range n, 4611686018427387904 * W l * 4294967296 * sh /
      (max (fixG (uFix i 2) xa - times (uFix (ob + l) 2) (fixU (uFix i 2) (fixG (uFix i 2) xa) xb xc)) m : ℕ)) := by
  have c := cast_div (uFix i h) (d := 1024) (by omega); rw [Nat.cast_ofNat] at c
  --> c : ↑(uFix i h / 1024) ≤ ↑(uFix i h) / 1024 ∧ ↑(uFix i h) / 1024 ≤ ↑(uFix i h / 1024) + 1
  interval_cases h <;> simp only [Rel, if_true, one_ne_zero, if_false, fixRow, mul_zero, add_zero, mul_one, Nat.cast_add, Nat.cast_ofNat] at a b ⊢
  --> hh : 0 < 2;  c : ↑(uFix i 0 / 1024) ≤ ↑(uFix i 0) / 1024 ∧ ↑(uFix i 0) / 1024 ≤ ↑(uFix i 0 / 1024) + 1
  --> a : ↑(uFix i 0) ≤ 4611686018427387904 * Ω
  --> b : ∀ l ∈ range n, ↑(uFix (ob + l) 0) ≤ 4611686018427387904 * W l
  --> ⊢ ↑(times (uFix i 0 / 1024) (∑ l ∈ range n, quot 0 (uFix (ob + l) 0) … sh)) ≤ Ω * ∑ l ∈ range n, 4611686018427387904 * W l * 4294967296 * ↑sh / ↑(max (fixG (uFix i 2) xa - times (uFix (ob + l) 2) (fixU (uFix i 2) (fixG (uFix i 2) xa) xb xc)) m)
  · refine (times_is _ _).1.trans ?_; rw [mul_div_right_comm]; refine mul_le_mul (by linarith) ?_ (by positivity) Ω0
    --> ⊢ ↑(∑ l ∈ range n, quot 0 (uFix (ob + l) 0) (max (fixG (uFix i 2) xa - times (uFix (ob + l) 2) (fixU (uFix i 2) (fixG (uFix i 2) xa) xb xc)) m) sh) ≤ ∑ l ∈ range n, 4611686018427387904 * W l * 4294967296 * ↑sh / ↑(max (fixG (uFix i 2) xa - times (uFix (ob + l) 2) (fixU (uFix i 2) (fixG (uFix i 2) xa) xb xc)) m)
    rw [Nat.cast_sum]; /-> ⊢ ∑ x ∈ range n, ↑(quot 0 (uFix (ob + x) 0) (max (fixG (uFix i 2) xa - times (uFix (ob + x) 2) …) m) sh) ≤ … -/ exact sum_le_sum fun l hl => (quot_is _ _ (hm.trans (le_max_right _ _))).1.trans (by have := b l hl; /-> l : ℕ;  hl : l ∈ range n;  this : ↑(uFix (ob + l) 0) ≤ 4611686018427387904 * W l  ⊢ ↑(uFix (ob + l) 0) * 4294967296 * ↑sh / … ≤ 4611686018427387904 * W l * 4294967296 * ↑sh / ↑(max (fixG (uFix i 2) xa - times (uFix (ob + l) 2) (fixU (uFix i 2) (fixG (uFix i 2) xa) xb xc)) m) -/ gcongr)
  --> hh : 1 < 2;  c : ↑(uFix i 1 / 1024) ≤ ↑(uFix i 1) / 1024 ∧ ↑(uFix i 1) / 1024 ≤ ↑(uFix i 1 / 1024) + 1
  --> a : 4611686018427387904 * Ω ≤ ↑(uFix i 1)
  --> b : ∀ l ∈ range n, 4611686018427387904 * W l ≤ ↑(uFix (ob + l) 1)
  --> ⊢ Ω * … ≤ ↑(times (uFix i 1 / 1024 + 1) (∑ l ∈ range n, quot 1 (uFix (ob + l) 1) (max (fixG (uFix i 2) xa - times (uFix (ob + l) 2) (fixU (uFix i 2) (fixG (uFix i 2) xa) xb xc)) m) sh)) + 2
  · refine le_trans ?_ (times_is _ _).2; rw [mul_div_right_comm]; refine mul_le_mul_of_nonneg (by push_cast; linarith) ?_ Ω0 (by positivity)
    --> ⊢ ∑ l ∈ range n, 4611686018427387904 * W l * 4294967296 * ↑sh / ↑(max (fixG (uFix i 2) xa - times (uFix (ob + l) 2) (fixU (uFix i 2) (fixG (uFix i 2) xa) xb xc)) m) ≤ ↑(∑ l ∈ range n, quot 1 (uFix (ob + l) 1) (max (fixG (uFix i 2) xa - times (uFix (ob + l) 2) (fixU (uFix i 2) (fixG (uFix i 2) xa) xb xc)) m) sh)
    rw [Nat.cast_sum]; /-> ⊢ … ≤ ∑ x ∈ range n, ↑(quot 1 (uFix (ob + x) 1) (max (fixG (uFix i 2) xa - times (uFix (ob + x) 2) …) m) sh) -/ exact sum_le_sum fun l hl => le_trans (by have := b l hl; gcongr) (quot_is _ _ (hm.trans (le_max_right _ _))).2
lemma Rel.trans {h x y z} (a : Rel h x y) (b : Rel h y z) : Rel h x z := by unfold Rel at *; /-> a : if h = 0 then x ≤ y else y ≤ x;  b : if h = 0 then y ≤ z else z ≤ y  ⊢ if h = 0 then x ≤ z else z ≤ x -/ split_ifs at * <;> linarith
lemma Rel.mul {h x y} (a : Rel h x y) {c : ℝ} (hc : 0 ≤ c) : Rel h (c * x) (c * y) := by unfold Rel at *; /-> a : if h = 0 then x ≤ y else y ≤ x  ⊢ if h = 0 then c * x ≤ c * y else c * y ≤ c * x -/ split_ifs at * <;> gcongr
lemma Rel.sum {h} {s : Finset ℕ} {x y : ℕ → ℝ} (a : ∀ i ∈ s, Rel h (x i) (y i)) : Rel h (∑ i ∈ s, x i) (∑ i ∈ s, y i) := by
  unfold Rel at *; /-> a : ∀ i ∈ s, if h = 0 then x i ≤ y i else y i ≤ x i  ⊢ if h = 0 then ∑ i ∈ s, x i ≤ ∑ i ∈ s, y i else ∑ i ∈ s, y i ≤ ∑ i ∈ s, x i -/ split_ifs at * <;> exact sum_le_sum a
lemma Rel.eq {h x y x' y'} (a : Rel h x y) (p : x = x') (q : y = y') : Rel h x' y' := p ▸ q ▸ a
lemma perturb (h : ℕ) {e m d D : ℝ} (m0 : 0 < m) (md : m ≤ d) (D0 : 0 < D) (he : 2 * e ≤ m) (k : |d - D| ≤ e) : Rel h ((if h = 0 then 1 - 2 * e / m else 1 + 2 * e / m) / d) (1 / D) := by
  have e0 := (abs_nonneg _).trans k; rw [abs_le] at k
  --> k : -e ≤ d - D ∧ d - D ≤ e;  e0 : 0 ≤ e
  have : e ≤ 2 * e / m * D := by rw [div_mul_eq_mul_div, le_div_iff₀ m0]; /-> ⊢ e * m ≤ 2 * e * D -/ linear_combination e * (2 * k.2 + 2 * md + he)
  unfold Rel; /-> ⊢ if h = 0 then … / d ≤ 1 / D else 1 / D ≤ (if h = 0 then 1 - 2 * e / m else 1 + 2 * e / m) / d -/ split_ifs <;> rw [div_le_div_iff₀ (by linarith) (by linarith)] <;> linarith

/-- The trial functions. -/
def phi (j : ℕ) : E6 → ℝ := ssum (bN j) fun a X => tC j a * gg (tM j a) X

variable (F : Facts)
include F
lemma dist_pos (y) : 0 < dist y := by unfold dist; split_ifs; /-> h✝ : y = 0  ⊢ 0 < reg -/ exacts [(fact% 0 F).2.2.1, (fact% 0 F).2.1]
lemma mom_is (y) {i} (hi : i < ngrid) (n) : mom y i n 0 ≤ MM (dist y) (grid i) n ∧ MM (dist y) (grid i) n ≤ mom y i n 1 := by
  have d := dist_pos F y; have g := (fact% 13 F) i hi
  --> d : 0 < dist y;  g : 0 < grid i
  unfold mom; split_ifs with z
  --> z : zz y i < 1
  --> ⊢ fwd y i (n + 1) - fwd y i n ≤ MM (dist y) (grid i) n ∧ MM (dist y) (grid i) n ≤ fwd y i (n + 1) - fwd y i n
  · have k (n) : fwd y i n = 1 / dist y - II (dist y) (grid i) n := by
      induction n using Nat.twoStepInduction with
      --> ⊢ fwd y i 0 = 1 / dist y - II (dist y) (grid i) 0
      | zero => rw [fwd, if_pos rfl, II_zero d, sub_self]
      --> ⊢ fwd y i 1 = 1 / dist y - II (dist y) (grid i) 1
      | one => rw [fwd, if_neg one_ne_zero, if_neg z.not_ge, if_pos rfl, ← II_zero d (grid i)]; /-> ⊢ √(π / grid i) * rexp (zz y i) * (1 - erf √(zz y i)) = II (dist y) (grid i) 0 - II (dist y) (grid i) 1 -/ exact (ff_erf d g).symm.trans (ff_eq d g.le)
      | more n a b =>
        --> a : fwd y i n = 1 / dist y - II (dist y) (grid i) n
        --> b : fwd y i (n + 1) = 1 / dist y - II (dist y) (grid i) (n + 1)
        --> ⊢ fwd y i (n + 2) = 1 / dist y - II (dist y) (grid i) (n + 2)
        rw [fwd, if_neg (by omega), if_neg z.not_ge, if_neg (by omega), Nat.add_sub_cancel, show n + 2 - 1 = n + 1 from rfl, a, b, ← eq_sub_iff_add_eq', div_eq_iff (by push_cast; /-> ⊢ 2 * (↑n + 2) - 2 ≠ 0 -/ linarith [n.cast_nonneg (α := ℝ)])]
        --> ⊢ (2 * ↑(n + 2) - 3) * (1 / dist y - II (dist y) (grid i) (n + 1) - (1 / dist y - II (dist y) (grid i) n)) - 2 * zz y i * (1 / dist y - (1 / dist y - II (dist y) (grid i) (n + 1))) = (… - (1 / dist y - II (dist y) (grid i) (n + 1))) * (2 * ↑(n + 2) - 2)
        have := MM_rec d g n; simp only [MM, zz] at this ⊢; push_cast; /-> this : (2 * ↑n + 1) * (II (dist y) (grid i) n - II (dist y) (grid i) (n + 1)) - (2 * ↑n + 2) * (II (dist y) (grid i) (n + 1) - II (dist y) (grid i) (n + 1 + 1)) - 2 * (dist y * dist y / grid i) * II (dist y) (grid i) (n + 1) = 0  ⊢ (2 * (↑n + 2) - 3) * … - 2 * (dist y * dist y / grid i) * … = … * (2 * (↑n + 2) - 2) -/ linear_combination this
    simp [k, MM]
  --> z : ¬zz y i < 1
  --> ⊢ (1 / dist y * ∏ j ∈ range n, (1 - rat y i j (1 - 0))) * rat y i n 0 ≤ MM (dist y) (grid i) n ∧ MM (dist y) (grid i) n ≤ (1 / dist y * ∏ j ∈ range n, (1 - rat y i j (1 - 1))) * rat y i n 1
  · exact MM_frac d g (ratio (zz y i)) (fun h n => by rw [ratio, if_pos rfl]) (fun h n k => by rw [ratio, if_neg (by omega)]; rfl) _ n

lemma rule_is {r} (hr : r < nrule) {x : ℝ} (x0 : 0 ≤ x) (lo : uLo r ≤ x) (hi : x ≤ uHi r) :
    factor 0 r * value r x ≤ ff (dist (uY r)) x ∧ ff (dist (uY r)) x ≤ factor 1 r * value r x := by
  obtain ⟨e0, n, w, cl, z⟩ := (fact% 14 F) r hr
  --> e0 : 0 ≤ uE r;  n : stop r (2 * (uC r + 1)) < ngrid;  w : ∀ k < uN r, 0 ≤ uW r k ∧ 0 < uP r k
  --> cl : ∀ j < uC r + 1, close r j = 1
  --> z : grid (stop r 0) ≤ uLo r ∨ grid (stop r 0) ≤ uHi r ∧ 1 / dist (uY r) ≤ factor 1 r * value r (grid (stop r 0)) ∧ factor 0 r * value r 0 ≤ max (1 - uE r) 0 * value r (grid (stop r 0))
  have d := dist_pos F (uY r)
  --> d : 0 < dist (uY r)
  have lt {j} (h : j ≤ 2 * (uC r + 1)) : stop r j < ngrid := lt_of_le_of_lt (by unfold stop; gcongr) n
  have key {x : ℝ} (lo : grid (stop r 0) ≤ x) (hi : x ≤ uHi r) {e} (he : uE r ≤ e) : max (1 - e) 0 * value r x ≤ ff (dist (uY r)) x ∧ ff (dist (uY r)) x ≤ (1 + e) * value r x := by
    have x0 := ((fact% 13 F) _ (lt (Nat.zero_le _))).le.trans lo
    --> x0 : 0 ≤ x
    obtain ⟨j, hj, a, b⟩ := chain (fun j => grid (stop r (2 * j))) (uC r) lo hi
    --> j : ℕ;  hj : j < uC r + 1;  a : grid (stop r (2 * j)) ≤ x;  b : x ≤ grid (stop r (2 * (j + 1)))
    obtain ⟨p, q⟩ := (Ne.ite_eq_left_iff (one_ne_zero (α := ℕ))).1 (cl j hj)
    --> p : max (1 - grid (stop r (2 * j)) / grid (stop r (2 * j + 1))) (grid (stop r (2 * (j + 1))) / grid (stop r (2 * j + 1)) - 1) < 1
    have i := lt (j := 2 * j + 1) (by omega); have c := (fact% 13 F) _ i
    --> i : stop r (2 * j + 1) < ngrid;  c : 0 < grid (stop r (2 * j + 1))
    have := ((rule_close d w c x0 p (abs_sub_le_iff.2 ⟨le_max_of_le_left (by gcongr), le_max_of_le_right (by gcongr)⟩) (mom_is F (uY r) i) _ (fun _ => rfl) (uT r)).trans q).trans
      (mul_le_mul he (rval_anti w x0 b) (rval_nonneg w (x0.trans b)) (e0.trans he))
    --> this : |ff (dist (uY r)) x - rval (uN r) (uW r) (uP r) x| ≤ e * rval (uN r) (uW r) (uP r) x
    rw [abs_le] at this; change _ * rval _ _ _ x ≤ _ ∧ _ ≤ _ * rval _ _ _ x
    --> this : -(e * rval (uN r) (uW r) (uP r) x) ≤ … ∧ ff (dist (uY r)) x - rval (uN r) (uW r) (uP r) x ≤ e * rval (uN r) (uW r) (uP r) x
    --> ⊢ max (1 - e) 0 * rval (uN r) (uW r) (uP r) x ≤ ff (dist (uY r)) x ∧ ff (dist (uY r)) x ≤ (1 + e) * rval (uN r) (uW r) (uP r) x
    rw [max_mul_of_nonneg _ _ (rval_nonneg w x0), zero_mul]
    --> ⊢ max ((1 - e) * rval (uN r) (uW r) (uP r) x) 0 ≤ ff (dist (uY r)) x ∧ …
    exact ⟨max_le (by linarith) ((ff_i d x0).nonneg fun _ => by positivity), by linarith⟩
  rcases le_or_gt (grid (stop r 0)) x with h | h
  --> h : grid (stop r 0) ≤ x
  · exact key h hi (by split_ifs <;> linarith)
  --> h : x < grid (stop r 0)
  obtain ⟨a, b, c⟩ := z.resolve_left (by linarith)
  --> a : grid (stop r 0) ≤ uHi r;  b : 1 / dist (uY r) ≤ factor 1 r * value r (grid (stop r 0))
  --> c : factor 0 r * value r 0 ≤ max (1 - uE r) 0 * value r (grid (stop r 0))
  exact ⟨((mul_le_mul_of_nonneg_left (rval_anti w le_rfl x0) (le_max_right _ _)).trans c).trans ((key le_rfl a le_rfl).1.trans (ff_anti d x0 h.le)),
    ((ff_le d x0).trans b).trans (mul_le_mul_of_nonneg_left (rval_anti w x0 h.le) (by unfold factor; /-> ⊢ 0 ≤ have e := if grid (stop r 0) ≤ uLo r then uE r else 2 * uE r; if 1 = 0 then max (1 - e) 0 else 1 + e -/ positivity))⟩

lemma find_is {t} (ht : t < 3) (x : ℝ) : find t x 0 99 < nodes t ∧ (0 ≤ x → bot t (find t x 0 99) ≤ x) ∧ (x ≤ top t 0 → x ≤ top t (find t x 0 99)) := by
  obtain ⟨n0, b0, h⟩ := (fact% 15 F) t ht
  --> n0 : 0 < nodes t;  b0 : bot t 0 = 0
  --> h : ∀ n < nodes t, 0 ≤ bot t n ∧ (kid t n = 0 ∨ kid t n + 1 < nodes t ∧ bot t (kid t n) = bot t n ∧ bot t (kid t n + 1) = top t (kid t n) ∧ top t (kid t n + 1) = top t n)
  have aux (k : ℕ) : ∀ n < nodes t, find t x n k < nodes t ∧ (bot t n ≤ x → bot t (find t x n k) ≤ x) ∧ (x ≤ top t n → x ≤ top t (find t x n k)) := by
    induction k with
    --> ⊢ ∀ n < nodes t, find t x n 0 < nodes t ∧ (bot t n ≤ x → bot t (find t x n 0) ≤ x) ∧ (x ≤ top t n → x ≤ top t (find t x n 0))
    | zero => intro n hn; rw [find, if_pos rfl]; /-> n : ℕ;  hn : n < nodes t  ⊢ n < nodes t ∧ (bot t n ≤ x → bot t n ≤ x) ∧ (x ≤ top t n → x ≤ top t n) -/ exact ⟨hn, id, id⟩
    | succ k ih =>
      --> ih : ∀ n < nodes t, find t x n k < nodes t ∧ (bot t n ≤ x → bot t (find t x n k) ≤ x) ∧ (x ≤ top t n → x ≤ top t (find t x n k))
      --> ⊢ ∀ n < nodes t, find t x n (k + 1) < nodes t ∧ (bot t n ≤ x → bot t (find t x n (k + 1)) ≤ x) ∧ (x ≤ top t n → x ≤ top t (find t x n (k + 1)))
      intro n hn; rw [find, if_neg (by omega), Nat.add_sub_cancel]
      --> n : ℕ;  hn : n < nodes t
      --> ⊢ (if kid t n = 0 then n else find t x (if x < top t (kid t n) then kid t n else kid t n + 1) k) < nodes t ∧ (bot t n ≤ x → bot t (if kid t n = 0 then n else find t x (if x < top t (kid t n) then kid t n else kid t n + 1) k) ≤ x) ∧ (x ≤ top t n → x ≤ top t (if kid t n = 0 then n else find t x (if x < top t (kid t n) then kid t n else kid t n + 1) k))
      by_cases z : kid t n = 0; /-> z : kid t n = 0 -/ · rw [if_pos z]; /-> ⊢ n < nodes t ∧ (bot t n ≤ x → bot t n ≤ x) ∧ (x ≤ top t n → x ≤ top t n) -/ exact ⟨hn, id, id⟩
      --> z : ¬kid t n = 0
      obtain ⟨a, b, c, d⟩ := (h n hn).2.resolve_left z
      --> a : kid t n + 1 < nodes t;  b : bot t (kid t n) = bot t n;  c : bot t (kid t n + 1) = top t (kid t n)
      --> d : top t (kid t n + 1) = top t n
      rw [if_neg z]; split_ifs with l
      --> l : x < top t (kid t n)
      --> ⊢ find t x (kid t n) k < nodes t ∧ (bot t n ≤ x → bot t (find t x (kid t n) k) ≤ x) ∧ (x ≤ top t n → x ≤ top t (find t x (kid t n) k))
      · obtain ⟨p, q, r⟩ := ih (kid t n) (by omega); /-> p : find t x (kid t n) k < nodes t;  q : bot t (kid t n) ≤ x → bot t (find t x (kid t n) k) ≤ x;  r : x ≤ top t (kid t n) → x ≤ top t (find t x (kid t n) k) -/ exact ⟨p, b ▸ q, fun _ => r l.le⟩
      --> l : ¬x < top t (kid t n)
      --> ⊢ find t x (kid t n + 1) k < nodes t ∧ (bot t n ≤ x → bot t (find t x (kid t n + 1) k) ≤ x) ∧ (x ≤ top t n → x ≤ top t (find t x (kid t n + 1) k))
      · obtain ⟨p, q, r⟩ := ih _ a; /-> p : find t x (kid t n + 1) k < nodes t;  q : bot t (kid t n + 1) ≤ x → bot t (find t x (kid t n + 1) k) ≤ x;  r : x ≤ top t (kid t n + 1) → x ≤ top t (find t x (kid t n + 1) k) -/ exact ⟨p, fun _ => q (by linarith), d ▸ r⟩
  exact b0 ▸ aux 99 0 n0

lemma pick_is {y w g h : ℕ} (hy : y < 2) (hw : w < nodes 2) (hg : g < nodes 1) {a c : ℝ} (a0 : 0 < a) (a1 : a ≤ top 0 0) (hc : h = 0 ∧ c ≤ 0 ∨ h = 1 ∧ 0 ≤ c) :
    Rule c (dist y) (uN (pick y w (find 0 a 0 99) g)) (wt h (pick y w (find 0 a 0 99) g)) (uP (pick y w (find 0 a 0 99) g)) (a * (1 - top 1 g)) a := by
  obtain ⟨n, b, t⟩ := find_is F (t := 0) (by omega) a
  --> n : find 0 a 0 99 < nodes 0;  b : 0 ≤ a → bot 0 (find 0 a 0 99) ≤ a
  --> t : a ≤ top 0 0 → a ≤ top 0 (find 0 a 0 99)
  obtain ⟨hr, ey, lo, hi⟩ := (fact% 17 F) y hy w hw _ n g hg
  --> hr : pick y w (find 0 a 0 99) g < nrule;  ey : uY (pick y w (find 0 a 0 99) g) = y
  --> lo : uLo (pick y w (find 0 a 0 99) g) ≤ bot 0 (find 0 a 0 99) * (1 - top 1 g)
  --> hi : top 0 (find 0 a 0 99) ≤ uHi (pick y w (find 0 a 0 99) g)
  generalize pick y w _ g = r at *
  --> r : ℕ;  hr : r < nrule;  ey : uY r = y;  lo : uLo r ≤ bot 0 (find 0 a 0 99) * (1 - top 1 g)
  --> hi : top 0 (find 0 a 0 99) ≤ uHi r  ⊢ Rule c (dist y) (uN r) (wt h r) (uP r) (a * (1 - top 1 g)) a
  obtain ⟨e0, -, p, -⟩ := (fact% 14 F) r hr
  --> e0 : 0 ≤ uE r;  p : ∀ k < uN r, 0 ≤ uW r k ∧ 0 < uP r k
  refine ⟨fun k hk => ⟨mul_nonneg (by unfold factor; positivity) (p k hk).1, (p k hk).2⟩, fun x x0 l u => ?_⟩
  --> x : ℝ;  x0 : 0 ≤ x;  l : a * (1 - top 1 g) ≤ x;  u : x ≤ a
  --> ⊢ c * ff (dist y) x ≤ c * rval (uN r) (wt h r) (uP r) x
  have := rule_is F hr x0 ((lo.trans (mul_le_mul_of_nonneg_right (b a0.le) (sub_nonneg.2 ((fact% 16 F).2.2.2.2 g hg)))).trans l) ((u.trans (t a1)).trans hi)
  --> this : factor 0 r * value r x ≤ ff (dist (uY r)) x ∧ ff (dist (uY r)) x ≤ factor 1 r * value r x
  rw [show rval (uN r) (wt h r) (uP r) x = factor h r * value r x by simp only [rval, wt, value, mul_sum, mul_div_assoc], ← ey]
  --> ⊢ c * ff (dist (uY r)) x ≤ c * (factor h r * value r x)
  rcases hc with ⟨rfl, k⟩ | ⟨rfl, k⟩; /-> k : c ≤ 0  ⊢ c * ff (dist (uY r)) x ≤ c * (factor 0 r * value r x) -/ exacts [mul_le_mul_of_nonpos_left this.1 k, mul_le_mul_of_nonneg_left this.2 k]
lemma single_is {y : ℕ} (hy : y < 2) {a : ℝ} (ha : 0 < a ∧ a ≤ top 0 0) (c : ℝ) : c * ff (dist y) a ≤ single y (find 0 a 0 99) a c := by
  obtain ⟨-, p, q, r, -⟩ := fact% 16 F
  --> p : plain < nodes 1;  q : 0 ≤ top 1 plain;  r : exact < nodes 2
  exact (pick_is F (h := if 0 < c then 1 else 0) hy r p ha.1 ha.2 (by split_ifs with h; exacts [.inr ⟨rfl, h.le⟩, .inl ⟨rfl, not_lt.1 h⟩])).2 a ha.1.le
    (mul_le_of_le_one_right ha.1.le (by linarith)) le_rfl
lemma double_is {y y' h : ℕ} (hy : y < 2) (hy' : y' < 2) {a b v c I : ℝ} (ha : 0 < a ∧ a ≤ top 0 0) (hb : 0 < b ∧ b ≤ top 0 0) (cs : v * v ≤ a * b)
    (i : IsFF (dist y) (dist y') a b v I) (hc : h = 0 ∧ c ≤ 0 ∨ h = 1 ∧ 0 ≤ c) (x k dd m) (hk : k = 0 → a * b - v * v = dd) :
    c * I ≤ c * double h (find 2 x 0 99) y y' (find 0 a 0 99) (find 0 b 0 99) a b v k dd m := by
  have cor (x : ℝ) : correlation x m < nodes 1 ∧ (x ≤ top 1 0 → x ≤ top 1 (correlation x m)) := by
    obtain ⟨n, -, t⟩ := find_is F (t := 1) (by omega) x
    --> n : find 1 x 0 99 < nodes 1;  t : x ≤ top 1 0 → x ≤ top 1 (find 1 x 0 99)
    simp only [correlation]; split_ifs with h; /-> hc : h✝ = 0 ∧ c ≤ 0 ∨ h✝ = 1 ∧ 0 ≤ c;  h : find 1 x 0 99 = last ∧ 0 < m ∧ m < nodes 1 ∧ x < top 1 m  ⊢ m < nodes 1 ∧ (x ≤ top 1 0 → x ≤ top 1 m) -/ exacts [⟨h.2.2.1, fun _ => h.2.2.2.le⟩, ⟨n, t⟩]
  obtain ⟨n, t⟩ := cor (v * v / (a * b))
  --> n : correlation (v * v / (a * b)) m < nodes 1
  --> t : v * v / (a * b) ≤ top 1 0 → v * v / (a * b) ≤ top 1 (correlation (v * v / (a * b)) m)
  have w := (find_is F (t := 2) (by omega) x).1; have ab := mul_pos ha.1 hb.1
  --> w : find 2 x 0 99 < nodes 2;  ab : 0 < a * b
  have A := pick_is F hy w n ha.1 ha.2 hc; have B := pick_is F hy' w n hb.1 hb.2 hc
  --> A : Rule c (dist y) (uN (pick y (find 2 x 0 99) (find 0 a 0 99) (correlation (v * v / (a * b)) m))) (wt h (pick y (find 2 x 0 99) (find 0 a 0 99) (correlation (v * v / (a * b)) m))) (uP (pick y (find 2 x 0 99) (find 0 a 0 99) (correlation (v * v / (a * b)) m))) (a * (1 - top 1 (correlation (v * v / (a * b)) m))) a
  --> B : Rule c (dist y') (uN (pick y' (find 2 x 0 99) (find 0 b 0 99) (correlation (v * v / (a * b)) m))) (wt h (pick y' (find 2 x 0 99) (find 0 b 0 99) (correlation (v * v / (a * b)) m))) (uP (pick y' (find 2 x 0 99) (find 0 b 0 99) (correlation (v * v / (a * b)) m))) (b * (1 - top 1 (correlation (v * v / (a * b)) m))) b
  have R := rule_double (dist_pos F y) (dist_pos F y') ha.1 hb.1 (mul_self_nonneg v) ((div_le_iff₀ ab).1 (t (by rwa [(fact% 16 F).1, div_le_one ab]))) ((fact% 16 F).2.2.2.2 _ n) A B i
  simp only [double, ite_eq_right_iff.2 fun h => (hk h).symm, sub_div, div_self ab.ne', sub_sub_cancel]
  exact R

lemma fix_is {r h k : ℕ} (hr : r < nrule) (hn : uNode r < nodes 0) (hh : h < 2) (T0 : 0 < top 0 (uNode r)) (hk : k ∈ range (uN r)) :
    let η := top 0 (uNode r) / (top 0 (uNode r) + uP r k); let Ω := wt h r k / (top 0 (uNode r) + uP r k) / size (uY r) (uNode r)
    (Ap (uFix (uOff r + k) 2) η 1 ∧ uFix (uOff r + k) 2 ≤ 4503599627370496 ∧ 0 ≤ η ∧ η ≤ 1) ∧ η ≤ uMax r / 4503599627370496 ∧ 0 < uP r k ∧ (0 < size (uY r) (uNode r) → 0 ≤ Ω) ∧
      Rel h (uFix (uOff r + k) h) (4611686018427387904 * Ω) := by
  obtain ⟨a, b, c, d, e⟩ := (((fact% 26 F).2.2.2 r hr).resolve_left hn.not_ge).2 k (mem_range.1 hk)
  --> a : uFix (uOff r + k) 2 ≤ 4503599627370496;  b : |↑(uFix (uOff r + k) 2) - pole r k| ≤ 1
  --> c : pole r k ≤ ↑(uMax r);  d : ↑(uFix (uOff r + k) 0) ≤ scaled 0 r k
  --> e : scaled 1 r k ≤ ↑(uFix (uOff r + k) 1)
  obtain ⟨e0, -, p, -⟩ := (fact% 14 F) r hr; obtain ⟨w0, p0⟩ := p k (mem_range.1 hk)
  --> e0 : 0 ≤ uE r;  p : ∀ k < uN r, 0 ≤ uW r k ∧ 0 < uP r k;  w0 : 0 ≤ uW r k;  p0 : 0 < uP r k
  exact ⟨⟨b, a, by positivity, div_le_one_of_le₀ (by linarith) (by positivity)⟩, (le_div_iff₀' (by norm_num)).2 c, p0, fun _ => by simp only [wt, factor]; positivity, by interval_cases h; /-> hh : 0 < 2  ⊢ Rel 0 (↑(uFix (uOff r + k) 0)) (4611686018427387904 * (wt 0 r k / (top 0 (uNode r) + uP r k) / size (uY r) (uNode r))) -/ exacts [d, e]⟩

set_option maxHeartbeats 1600000 in
lemma quick_is {y y' h : ℕ} (hy : y < 2) (hy' : y' < 2) {a b v c I : ℝ} (ha : 0 < a ∧ a ≤ top 0 0) (hb : 0 < b ∧ b ≤ top 0 0) (cs : v * v ≤ a * b)
    (i : IsFF (dist y) (dist y') a b v I) (hc : h = 0 ∧ c ≤ 0 ∨ h = 1 ∧ 0 ≤ c) (x k dd hint go xa xb xc) (hk : k = 0 → a * b - v * v = dd) :
    c * I ≤ c * (size y (find 0 a 0 99) * size y' (find 0 b 0 99) / 2251799813685248 * quick' h (find 2 x 0 99) y y' a b v k dd hint go xa xb xc) := by
  obtain ⟨na, -, ta⟩ := find_is F (t := 0) (by omega) a; obtain ⟨nb, -, tb⟩ := find_is F (t := 0) (by omega) b
  --> na : find 0 a 0 99 < nodes 0;  ta : a ≤ top 0 0 → a ≤ top 0 (find 0 a 0 99)
  --> nb : find 0 b 0 99 < nodes 0;  tb : b ≤ top 0 0 → b ≤ top 0 (find 0 b 0 99)
  replace ta := ta ha.2; replace tb := tb hb.2
  --> ta : a ≤ top 0 (find 0 a 0 99);  tb : b ≤ top 0 (find 0 b 0 99)
  have a0 := ha.1; have b0 := hb.1; have A0 := a0.trans_le ta; have B0 := b0.trans_le tb
  --> a0 : 0 < a;  b0 : 0 < b;  A0 : 0 < top 0 (find 0 a 0 99);  B0 : 0 < top 0 (find 0 b 0 99)
  obtain ⟨tl, ft, sz, rl⟩ := fact% 26 F
  --> tl : top 1 last = 1;  ft : ∀ g < nodes 1, ↑(fixTop g) ≤ 4503599627370496 * top 1 g
  --> sz : ∀ y < 2, ∀ n < nodes 0, 0 < size y n
  --> rl : ∀ r < nrule, nodes 0 ≤ uNode r ∨ uMax r ≤ 4503599627370496 ∧ ∀ k < uN r, uFix (uOff r + k) 2 ≤ 4503599627370496 ∧ |↑(uFix (uOff r + k) 2) - pole r k| ≤ 1 ∧ pole r k ≤ ↑(uMax r) ∧ ↑(uFix (uOff r + k) 0) ≤ scaled 0 r k ∧ scaled 1 r k ≤ ↑(uFix (uOff r + k) 1)
  have sa := sz y hy _ na; have sb := sz y' hy' _ nb; have w := (find_is F (t := 2) (by omega) x).1
  --> sa : 0 < size y (find 0 a 0 99);  sb : 0 < size y' (find 0 b 0 99);  w : find 2 x 0 99 < nodes 2
  have xa1 := min_le_right xa 4503599627370496
  --> xa1 : min xa 4503599627370496 ≤ 4503599627370496
  unfold quick'; generalize min xa _ = xa at *; generalize min xb _ = xb
  --> xa1 : xa ≤ 4503599627370496
  --> ⊢ c * I ≤ c * (… * quick h (find 2 x 0 99) y y' (find 0 a 0 99) (find 0 b 0 99) a b v k dd hint go xa xb xc (2 * |a * «over» (find 0 a 0 99) * 67108864 - ↑xa| + 14) |b * «over» (find 0 b 0 99) * 67108864 - ↑xb|)
  unfold quick; extract_lets ab g0 g ra rb m err bound rows; clear_value g
  --> ab g0 g ra rb m : ℕ;  err : ℝ;  bound : ℕ → ℝ;  rows : ℕ → ℕ  ⊢ (long)
  refine iteInduction (motive := fun t => c * I ≤ c * (_ * t)) ?_ fun _ => (double_is F hy hy' ha hb cs i hc x k dd hint hk).trans_eq (by field_simp)
  --> ⊢ (go % 100 < limit (max y y') g ∧ (go < 100 ∨ 4294967296 ≤ m ∧ (g = last ∨ 268435456 ≤ times (fixTop g) ab - xc)) ∧ (g = last ∨ 262144 ≤ times (fixTop g) ab - xc)) ∧ g < nodes 1 ∧ uNode ra = find 0 a 0 99 ∧ uNode rb = find 0 b 0 99 ∧ 1048576 ≤ m ∧ err < ↑(if g = last then m / 2 else min (m / 2) (times (fixTop g) ab - xc)) → c * I ≤ c * (… * bound (if 4398046511104 ≤ m then rows 512 else 32 * rows 16))
  rintro ⟨-, hg, ea, eb, m0, er⟩
  --> hg : g < nodes 1;  ea : uNode ra = find 0 a 0 99;  eb : uNode rb = find 0 b 0 99;  m0 : 1048576 ≤ m
  --> er : err < ↑(if g = last then m / 2 else min (m / 2) (times (fixTop g) ab - xc))
  obtain ⟨ra1, ra2, -⟩ : ra < nrule ∧ uY ra = y ∧ _ := (fact% 17 F) y hy _ w _ na g hg
  --> ra1 : ra < nrule;  ra2 : uY ra = y
  obtain ⟨rb1, rb2, -⟩ : rb < nrule ∧ uY rb = y' ∧ _ := (fact% 17 F) y' hy' _ w _ nb g hg
  --> rb1 : rb < nrule;  rb2 : uY rb = y'
  have hh : h < 2 := by omega
  have FA (k hk) := fix_is F (k := k) ra1 (ea ▸ na) hh (ea ▸ A0) hk; have FB (k hk) := fix_is F (k := k) rb1 (eb ▸ nb) hh (eb ▸ B0) hk
  --> FA : ∀ k ∈ range (uN ra), have η := top 0 (uNode ra) / (top 0 (uNode ra) + uP ra k); have Ω := wt h ra k / (top 0 (uNode ra) + uP ra k) / size (uY ra) (uNode ra); (Ap (uFix (uOff ra + k) 2) η 1 ∧ uFix (uOff ra + k) 2 ≤ 4503599627370496 ∧ 0 ≤ η ∧ η ≤ 1) ∧ η ≤ ↑(uMax ra) / 4503599627370496 ∧ 0 < uP ra k ∧ (0 < size (uY ra) (uNode ra) → 0 ≤ Ω) ∧ Rel h (↑(uFix (uOff ra + k) h)) (4611686018427387904 * Ω)
  --> FB : ∀ k ∈ range (uN rb), have η := top 0 (uNode rb) / (top 0 (uNode rb) + uP rb k); have Ω := wt h rb k / (top 0 (uNode rb) + uP rb k) / size (uY rb) (uNode rb); (Ap (uFix (uOff rb + k) 2) η 1 ∧ uFix (uOff rb + k) 2 ≤ 4503599627370496 ∧ 0 ≤ η ∧ η ≤ 1) ∧ η ≤ ↑(uMax rb) / 4503599627370496 ∧ 0 < uP rb k ∧ (0 < size (uY rb) (uNode rb) → 0 ≤ Ω) ∧ Rel h (↑(uFix (uOff rb + k) h)) (4611686018427387904 * Ω)
  simp only [ea, eb, ra2, rb2] at FA FB
  have mx {r} (h : r < nrule) (k : uNode r < nodes 0) : Ap (uMax r) (uMax r / 4503599627370496) 1 ∧ uMax r ≤ 4503599627370496 ∧ (0 : ℝ) ≤ uMax r / 4503599627370496 ∧ (uMax r : ℝ) / 4503599627370496 ≤ 1 :=
    have := ((rl r h).resolve_left k.not_ge).1
    ⟨by rw [Ap, mul_div_cancel₀ _ (by norm_num)]; simp, this, by positivity, div_le_one_of_le₀ (by exact_mod_cast this) (by norm_num)⟩
  have RA := pick_is F hy w hg a0 ha.2 hc; have RB := pick_is F hy' w hg b0 hb.2 hc
  --> RA : Rule c (dist y) (uN (pick y (find 2 x 0 99) (find 0 a 0 99) g)) (wt h (pick y (find 2 x 0 99) (find 0 a 0 99) g)) (uP (pick y (find 2 x 0 99) (find 0 a 0 99) g)) (a * (1 - top 1 g)) a
  --> RB : Rule c (dist y') (uN (pick y' (find 2 x 0 99) (find 0 b 0 99) g)) (wt h (pick y' (find 2 x 0 99) (find 0 b 0 99) g)) (uP (pick y' (find 2 x 0 99) (find 0 b 0 99) g)) (b * (1 - top 1 g)) b
  have ee : err = _ := show err = |v * v * «over» _ * «over» _ - xc| + (2 * |a * «over» _ * 67108864 - xa| + 14) + |b * «over» _ * 67108864 - xb| from rfl
  --> ee : err = |v * v * «over» (find 0 a 0 99) * «over» (find 0 b 0 99) - ↑xc| + (2 * |a * «over» (find 0 a 0 99) * 67108864 - ↑xa| + 14) + |b * «over» (find 0 b 0 99) * 67108864 - ↑xb|
  unfold «over» at ee
  --> ee : err = |v * v * (67108864 / top 0 (find 0 a 0 99)) * (67108864 / top 0 (find 0 b 0 99)) - ↑xc| + (2 * |a * (67108864 / top 0 (find 0 a 0 99)) * 67108864 - ↑xa| + 14) + |b * (67108864 / top 0 (find 0 b 0 99)) * 67108864 - ↑xb|
  generalize top 0 (find 0 a 0 99) = A at *; generalize top 0 (find 0 b 0 99) = B at *
  --> A : ℝ;  ta : a ≤ A;  A0 : 0 < A
  --> FA : ∀ k ∈ range (uN ra), (Ap (uFix (uOff ra + k) 2) (A / (A + uP ra k)) 1 ∧ … ∧ 0 ≤ A / (A + uP ra k) ∧ A / (A + uP ra k) ≤ 1) ∧ A / (A + uP ra k) ≤ ↑(uMax ra) / 4503599627370496 ∧ 0 < uP ra k ∧ (0 < size y (find 0 a 0 99) → 0 ≤ wt h ra k / (A + uP ra k) / size y (find 0 a 0 99)) ∧ Rel h (↑(uFix (uOff ra + k) h)) (4611686018427387904 * (wt h ra k / (A + uP ra k) / size y (find 0 a 0 99)))
  --> B : ℝ;  tb : b ≤ B;  B0 : 0 < B
  --> FB : ∀ k ∈ range (uN rb), (Ap (uFix (uOff rb + k) 2) (B / (B + uP rb k)) 1 ∧ … ∧ 0 ≤ B / (B + uP rb k) ∧ B / (B + uP rb k) ≤ 1) ∧ B / (B + uP rb k) ≤ ↑(uMax rb) / 4503599627370496 ∧ 0 < uP rb k ∧ (0 < size y' (find 0 b 0 99) → 0 ≤ wt h rb k / (B + uP rb k) / size y' (find 0 b 0 99)) ∧ Rel h (↑(uFix (uOff rb + k) h)) (4611686018427387904 * (wt h rb k / (B + uP rb k) / size y' (find 0 b 0 99)))
  --> ee : err = |v * v * (67108864 / A) * (67108864 / B) - ↑xc| + (2 * |a * (67108864 / A) * 67108864 - ↑xa| + 14) + |b * (67108864 / B) * 67108864 - ↑xb|
  generalize size y (find 0 a 0 99) = α at *; generalize size y' (find 0 b 0 99) = β at *
  --> α : ℝ;  sa : 0 < α
  --> FA : ∀ k ∈ range (uN ra), … ∧ … ∧ 0 < uP ra k ∧ (0 < α → 0 ≤ wt h ra k / (A + uP ra k) / α) ∧ Rel h (↑(uFix (uOff ra + k) h)) (4611686018427387904 * (wt h ra k / (A + uP ra k) / α))
  --> β : ℝ;  sb : 0 < β
  --> FB : ∀ k ∈ range (uN rb), … ∧ … ∧ 0 < uP rb k ∧ (0 < β → 0 ≤ wt h rb k / (B + uP rb k) / β) ∧ Rel h (↑(uFix (uOff rb + k) h)) (4611686018427387904 * (wt h rb k / (B + uP rb k) / β))
  --> ⊢ c * I ≤ c * (α * β / 2251799813685248 * bound (if 4398046511104 ≤ m then rows 512 else 32 * rows 16))
  have pa : Ap xa (a / A) |a * (67108864 / A) * 67108864 - xa| := by rw [abs_sub_comm]; /-> ⊢ Ap xa (a / A) |↑xa - a * (67108864 / A) * 67108864| -/ exact le_of_eq (by congr 2; /-> ⊢ 4503599627370496 * (a / A) = a * (67108864 / A) * 67108864 -/ ring)
  have pb : Ap xb (b / B) |b * (67108864 / B) * 67108864 - xb| := by rw [abs_sub_comm]; /-> ⊢ Ap xb (b / B) |↑xb - b * (67108864 / B) * 67108864| -/ exact le_of_eq (by congr 2; /-> ⊢ 4503599627370496 * (b / B) = b * (67108864 / B) * 67108864 -/ ring)
  have pc : Ap xc (v * v / (A * B)) |v * v * (67108864 / A) * (67108864 / B) - xc| := by rw [abs_sub_comm]; /-> ⊢ Ap xc (v * v / (A * B)) |↑xc - v * v * (67108864 / A) * (67108864 / B)| -/ exact le_of_eq (by congr 2; /-> ⊢ 4503599627370496 * (v * v / (A * B)) = v * v * (67108864 / A) * (67108864 / B) -/ ring)
  have g1 := (fact% 16 F).2.2.2.2 g hg; have v0 := mul_self_nonneg v
  --> g1 : top 1 g ≤ 1;  v0 : 0 ≤ v * v
  have DD {E T η θ} := den_is (E := E) (T := T) (η := η) (θ := θ) ⟨by positivity, (div_le_one A0).2 ta⟩ ⟨by positivity, (div_le_one B0).2 tb⟩ ⟨by positivity, by rw [div_mul_div_comm]; gcongr⟩ pa pb pc
  rw [← ee] at DD
  --> DD : ∀ {E T : ℕ} {η θ : ℝ}, Ap E η 1 ∧ E ≤ 4503599627370496 ∧ 0 ≤ η ∧ η ≤ 1 → Ap T θ 1 ∧ T ≤ 4503599627370496 ∧ 0 ≤ θ ∧ θ ≤ 1 → Ap (fixG E xa - times T (fixU E (fixG E xa) xb xc)) (den (a / A) (b / B) (v * v / (A * B)) η θ) err ∧ ∀ η' ≤ η, ∀ (θ' : ℝ), 0 ≤ θ' → θ' ≤ θ → den (a / A) (b / B) (v * v / (A * B)) η θ ≤ den (a / A) (b / B) (v * v / (A * B)) η' θ'
  have m1 : (0 : ℝ) < m := Nat.cast_pos.2 (by omega)
  have e2 : 2 * err ≤ m := (mul_le_mul_of_nonneg_left er.le zero_le_two).trans (by norm_cast; /-> ⊢ (2 * if g = last then m / 2 else min (m / 2) (times (fixTop g) ab - xc)) ≤ m -/ split_ifs <;> omega)
  have e0 : 0 ≤ err := by rw [ee]; /-> ⊢ 0 ≤ |v * v * (67108864 / A) * (67108864 / B) - ↑xc| + (2 * |a * (67108864 / A) * 67108864 - ↑xa| + 14) + |b * (67108864 / B) * 67108864 - ↑xb| -/ positivity
  refine (rule_double (dist_pos F y) (dist_pos F y') a0 b0 v0 ?_ g1 RA RB i).trans ?_
  --> ⊢ v * v ≤ top 1 g * (a * b)
  · split_ifs at er with l
    --> l : g = last;  er : err < ↑(m / 2)
    · rwa [l, tl, one_mul]
    --> l : ¬g = last;  er : err < ↑(min (m / 2) (times (fixTop g) ab - xc))
    have p : err < (times (fixTop g) ab - xc : ℕ) := er.trans_le (Nat.cast_le.2 (min_le_right _ _))
    rw [Nat.cast_sub (Nat.lt_of_sub_pos (Nat.cast_pos.1 (e0.trans_lt p))).le] at p
    --> p : err < ↑(times (fixTop g) ab) - ↑xc
    have q : (ab : ℝ) - _ ≤ _ := (abs_le.1 (pa.mul pb xa1 (by positivity) ((div_le_one B0).2 tb))).2
    --> q : ↑ab - 4503599627370496 * (a / A * (b / B)) ≤ |a * (67108864 / A) * 67108864 - ↑xa| + |b * (67108864 / B) * 67108864 - ↑xb| + 2
    have t0 : 0 ≤ top 1 g := by linarith [ft g hg, (fixTop g).cast_nonneg (α := ℝ)]
    rw [← div_le_div_iff_of_pos_right (mul_pos A0 B0), mul_div_assoc (top 1 g), ← div_mul_div_comm a]
    --> ⊢ v * v / (A * B) ≤ top 1 g * (a / A * (b / B))
    linarith [(times_is (fixTop g) ab).1, (abs_le.1 pc).1, mul_le_mul_of_nonneg_right (ft g hg) ab.cast_nonneg, (mul_le_mul_of_nonneg_left q t0).trans (mul_le_of_le_one_left (by positivity) g1),
      abs_nonneg (a * (67108864 / A) * 67108864 - xa)]
  --> ⊢ c * ∑ k ∈ range (uN (pick y (find 2 x 0 99) (find 0 a 0 99) g)), wt h (pick y (find 2 x 0 99) (find 0 a 0 99) g) k * ∑ l ∈ range (uN (pick y' (find 2 x 0 99) (find 0 b 0 99) g)), wt h (pick y' (find 2 x 0 99) (find 0 b 0 99) g) l / (a * b - v * v + uP (pick y (find 2 x 0 99) (find 0 a 0 99) g) k * b + (a + uP (pick y (find 2 x 0 99) (find 0 a 0 99) g) k) * uP (pick y' (find 2 x 0 99) (find 0 b 0 99) g) l) ≤ …
  change c * ∑ k ∈ range (uN ra), wt h ra k * ∑ l ∈ range (uN rb), wt h rb l / (a * b - v * v + uP ra k * b + (a + uP ra k) * uP rb l) ≤ _
  --> ⊢ c * ∑ k ∈ range (uN ra), wt h ra k * ∑ l ∈ range (uN rb), wt h rb l / (a * b - v * v + uP ra k * b + (a + uP ra k) * uP rb l) ≤ …
  obtain ⟨κ, hκ⟩ : ∃ κ, κ = if h = 0 then 1 - 2 * err / m else 1 + 2 * err / m := ⟨_, rfl⟩
  have κ0 : 0 ≤ κ := by have := sub_nonneg.2 ((div_le_one m1).2 e2); rw [hκ]; /-> this : 0 ≤ 1 - 2 * err / ↑m  ⊢ 0 ≤ if h = 0 then 1 - 2 * err / ↑m else 1 + 2 * err / ↑m -/ positivity
  have bd (t : ℕ) : Rel h (bound t) (κ * t) := by
    have := (cast_div t (d := m) (by omega)).2
    --> this : ↑t / ↑m ≤ ↑(t / m) + 1
    simp only [bound, hκ, Rel]; generalize t / m = u at this; /-> u : ℕ;  this : ↑t / ↑m ≤ ↑u + 1  ⊢ if h = 0 then (if h = 0 then ↑t - err * ↑(2 * (u + 1)) else ↑t + err * ↑(2 * (u + 1))) ≤ (if h = 0 then 1 - 2 * err / ↑m else 1 + 2 * err / ↑m) * ↑t else (if h = 0 then 1 - 2 * err / ↑m else 1 + 2 * err / ↑m) * ↑t ≤ if h = 0 then ↑t - err * ↑(2 * (u + 1)) else ↑t + err * ↑(2 * (u + 1)) -/ split_ifs <;> push_cast <;> linear_combination 2 * err * this
  obtain ⟨u, sh, hu, e⟩ : ∃ u sh : ℕ, (u : ℝ) * sh = 512 ∧ (if 4398046511104 ≤ m then rows 512 else 32 * rows 16) = u * rows sh := by
    split_ifs; /-> h✝ : 4398046511104 ≤ m  ⊢ ∃ u sh, ↑u * ↑sh = 512 ∧ rows 512 = u * rows sh -/ exacts [⟨1, 512, by norm_num, (one_mul _).symm⟩, ⟨32, 16, by norm_num, rfl⟩]
  have fin {X x : ℝ} (r : Rel h X x) : c * x ≤ c * X := by rcases hc with ⟨rfl, k⟩ | ⟨rfl, k⟩; exacts [mul_le_mul_of_nonpos_left r k, mul_le_mul_of_nonneg_left r k]
  rw [e]; refine fin (((bd _).mul (by positivity)).trans ?_)
  --> ⊢ Rel h (α * β / 2251799813685248 * (κ * ↑(u * rows sh))) (∑ k ∈ range (uN ra), …)
  simp only [rows, Nat.cast_mul, Nat.cast_sum]; rw [← mul_assoc κ, ← mul_assoc, mul_sum]
  --> ⊢ Rel h (∑ i ∈ range (uN ra), α * β / 2251799813685248 * (κ * ↑u) * ↑(fixRow h (uOff ra + i) (uOff rb) (uN rb) xa xb xc m sh)) …
  refine Rel.sum fun k hk => ((row_is sh hh (by omega) ((FA k hk).2.2.2.1 sa) (fun l hl => (FB l hl).2.2.2.1 sb) (FA k hk).2.2.2.2 fun l hl => (FB l hl).2.2.2.2).mul (by positivity)).trans ?_
  --> hk✝ : k✝ = 0 → a * b - v * v = dd;  hk : k ∈ range (uN ra)
  --> ⊢ Rel h (α * β / 2251799813685248 * (κ * ↑u) * (wt h ra k / (A + uP ra k) / α * ∑ l ∈ range (uN rb), 4611686018427387904 * (wt h rb l / (B + uP rb l) / β) * 4294967296 * ↑sh / ↑(max (fixG (uFix (uOff ra + k) 2) xa - times (uFix (uOff rb + l) 2) (fixU (uFix (uOff ra + k) 2) (fixG (uFix (uOff ra + k) 2) xa) xb xc)) m))) (wt h ra k * …)
  simp only [mul_sum]; refine Rel.sum fun l hl => ?_
  --> l : ℕ;  hl : l ∈ range (uN rb)
  --> ⊢ Rel h (α * β / 2251799813685248 * (κ * ↑u) * (wt h ra k / (A + uP ra k) / α * (… / …))) (wt h ra k * (wt h rb l / …))
  obtain ⟨η, η1, p0, -⟩ := FA k hk; obtain ⟨θ, θ1, q0, -⟩ := FB l hl
  --> η : Ap (uFix (uOff ra + k) 2) (A / (A + uP ra k)) 1 ∧ uFix (uOff ra + k) 2 ≤ 4503599627370496 ∧ 0 ≤ A / (A + uP ra k) ∧ A / (A + uP ra k) ≤ 1
  --> η1 : A / (A + uP ra k) ≤ ↑(uMax ra) / 4503599627370496;  p0 : 0 < uP ra k
  --> θ : Ap (uFix (uOff rb + l) 2) (B / (B + uP rb l)) 1 ∧ uFix (uOff rb + l) 2 ≤ 4503599627370496 ∧ 0 ≤ B / (B + uP rb l) ∧ B / (B + uP rb l) ≤ 1
  --> θ1 : B / (B + uP rb l) ≤ ↑(uMax rb) / 4503599627370496;  q0 : 0 < uP rb l
  obtain ⟨M1, M2⟩ := DD (mx ra1 (ea ▸ na)) (mx rb1 (eb ▸ nb))
  --> M1 : Ap (fixG (uMax ra) xa - times (uMax rb) (fixU (uMax ra) (fixG (uMax ra) xa) xb xc)) (den (a / A) (b / B) (v * v / (A * B)) (↑(uMax ra) / 4503599627370496) (↑(uMax rb) / 4503599627370496)) err
  --> M2 : ∀ η' ≤ ↑(uMax ra) / 4503599627370496, ∀ (θ' : ℝ), 0 ≤ θ' → θ' ≤ ↑(uMax rb) / 4503599627370496 → den (a / A) (b / B) (v * v / (A * B)) (↑(uMax ra) / 4503599627370496) (↑(uMax rb) / 4503599627370496) ≤ den (a / A) (b / B) (v * v / (A * B)) η' θ'
  replace M1 : |(m : ℝ) - _| ≤ _ := M1; replace M2 := M2 _ η1 _ θ.2.2.1 θ1
  --> M1 : |↑m - 4503599627370496 * den (a / A) (b / B) (v * v / (A * B)) (↑(uMax ra) / 4503599627370496) (↑(uMax rb) / 4503599627370496)| ≤ err
  --> M2 : … ≤ den (a / A) (b / B) (v * v / (A * B)) (A / (A + uP ra k)) (B / (B + uP rb l))
  have M3 := (DD η θ).1; have s0 := sub_nonneg.2 cs
  --> M3 : Ap (fixG (uFix (uOff ra + k) 2) xa - times (uFix (uOff rb + l) 2) (fixU (uFix (uOff ra + k) 2) (fixG (uFix (uOff ra + k) 2) xa) xb xc)) (den (a / A) (b / B) (v * v / (A * B)) (A / (A + uP ra k)) (B / (B + uP rb l))) err
  --> s0 : 0 ≤ a * b - v * v
  have ed : a * b - v * v + uP ra k * b + (a + uP ra k) * uP rb l = (A + uP ra k) * (B + uP rb l) * den (a / A) (b / B) (v * v / (A * B)) (A / (A + uP ra k)) (B / (B + uP rb l)) := by
    unfold den; field_simp; /-> ⊢ a * b - v ^ 2 + b * uP ra k + (a + uP ra k) * uP rb l = (B + uP rb l) * (A + uP ra k - (A - a)) - ((A + uP ra k - (A - a)) * (B - b) + v ^ 2) -/ ring
  have D0 := pos_of_mul_pos_right (lt_of_lt_of_eq (by positivity) ed) (by positivity)
  --> D0 : 0 < den (a / A) (b / B) (v * v / (A * B)) (A / (A + uP ra k)) (B / (B + uP rb l))
  rw [ed]; generalize den _ _ _ (A / _) _ = D at M2 M3 D0; generalize fixG (uFix _ 2) xa - _ = d at M3
  --> D : ℝ
  --> M2 : den (a / A) (b / B) (v * v / (A * B)) (↑(uMax ra) / 4503599627370496) (↑(uMax rb) / 4503599627370496) ≤ D
  --> D0 : 0 < D;  d : ℕ;  M3 : Ap d D err
  --> ⊢ Rel h (α * β / 2251799813685248 * (κ * ↑u) * (wt h ra k / (A + uP ra k) / α * (… / ↑(max d m)))) (wt h ra k * (wt h rb l / ((A + uP ra k) * (B + uP rb l) * D)))
  have md : (m : ℝ) ≤ (max d m : ℕ) := Nat.cast_le.2 (le_max_right _ _)
  have P := perturb h (D := 4503599627370496 * D) m1 md (by positivity) e2 (by
    --> ⊢ |↑(max d m) - 4503599627370496 * D| ≤ err
    rw [Ap, abs_le] at M3; rw [abs_le] at M1 ⊢; rw [Nat.cast_max]; /-> M1 : -err ≤ … ∧ ↑m - 4503599627370496 * den (a / A) (b / B) (v * v / (A * B)) (↑(uMax ra) / 4503599627370496) (↑(uMax rb) / 4503599627370496) ≤ err;  M3 : -err ≤ ↑d - 4503599627370496 * D ∧ ↑d - 4503599627370496 * D ≤ err  ⊢ -err ≤ max ↑d ↑m - 4503599627370496 * D ∧ max ↑d ↑m - 4503599627370496 * D ≤ err -/ rcases max_cases (d : ℝ) m with k | k <;> rw [k.1] <;> constructor <;> linarith [k.2])
  --> P : Rel h ((if h = 0 then 1 - 2 * err / ↑m else 1 + 2 * err / ↑m) / ↑(max d m)) (1 / (4503599627370496 * D))
  rw [← hκ] at P
  --> P : Rel h (κ / ↑(max d m)) (1 / (4503599627370496 * D))
  refine (P.mul (c := 4503599627370496 * wt h ra k * wt h rb l / ((A + uP ra k) * (B + uP rb l))) (by
    --> ⊢ 0 ≤ 4503599627370496 * wt h ra k * wt h rb l / ((A + uP ra k) * (B + uP rb l))
    have : 0 ≤ wt h ra k := (RA.1 k (mem_range.1 hk)).1
    have : 0 ≤ wt h rb l := (RB.1 l (mem_range.1 hl)).1
    positivity)).eq ?_ (by field_simp)
  --> ⊢ 4503599627370496 * wt h ra k * wt h rb l / ((A + uP ra k) * (B + uP rb l)) * (κ / ↑(max d m)) = α * β / 2251799813685248 * (κ * ↑u) * …
  have := m1.trans_le md; have s1 : (sh : ℝ) ≠ 0 := right_ne_zero_of_mul (hu.trans_ne (by norm_num))
  --> this : 0 < ↑(max d m)
  rw [eq_div_of_mul_eq s1 hu]; field_simp; /-> ⊢ … * κ * 2251799813685248 = wt h ra k * wt h rb l * κ * 512 * 4611686018427387904 * 4294967296 -/ ring

lemma wv_pos (q) : 0 < dotv (wv q) (wv q) := by
  obtain ⟨s, t, -⟩ := scales F
  --> s : 0 < sH;  t : 0 < sC
  by_contra n; obtain ⟨a, b, c⟩ := dot_zero n
  --> n : ¬0 < dotv (wv q) (wv q);  a : wv q 0 = 0;  b : wv q 1 = 0;  c : wv q 2 = 0  ⊢ False
  rcases q with _ | _ | q <;> simp [wv, s.ne', t.ne'] at a b c
lemma tM_pd {j a} (hj : j < nfun) (ha : a < tN j) : PD (tM j a) := let ⟨p, q, r, _⟩ := (fact% 18 F) j hj a ha; .of_minors ⟨p, q, r⟩
lemma va_mem {j a s p} (hj : j < nfun) (ha : a < tN j) (hs : s < 4) (hp : p ∈ range 6) {B} (b : PD B) {τ : ℝ} (h : 0 ≤ τ) :
    0 < va (add3 (mat j a s) B τ) (mat j a s) B τ (wv p) ∧ va (add3 (mat j a s) B τ) (mat j a s) B τ (wv p) ≤ top 0 0 :=
  ⟨va_pos ((tM_pd F hj ha).fm s) b h (wv_pos F p), (va_le ((tM_pd F hj ha).fm s) b h _).trans (((fact% 18 F) j hj a ha).2.2.2 s hs p (mem_range.1 hp))⟩

lemma entry_is {j t a b s} (hj : j < nfun) (ht : 0 ≤ lT t) (ha : a < tN j) (hb : b < tN j) (hs : s < 4) :
    ∫ p, Et (lT t) p * (Hh charge (fun q => dist (kind q)) wv (tC j a) (tE j a) (mat j a 0) p * Hh charge (fun q => dist (kind q)) wv (tC j b) (tE j b) (mat j b s) p) ≤
      (π ^ 3)⁻¹ * entry j t a b s := by
  have A : PD (mat j a 0) := (tM_pd F hj ha).fm 0
  have B : PD (mat j b s) := (tM_pd F hj hb).fm s
  have τ : 0 ≤ 4 * lT t := by positivity
  obtain ⟨I, hI, e⟩ := int_HH charge (fun q => dist_pos F (kind q)) (wv_pos F) A B ht (tC j a) (tE j a) (tC j b) (tE j b) rfl
  --> I : ℕ → ℕ → ℝ
  --> hI : ∀ (p q : ℕ), IsFF (dist (kind p)) (dist (kind q)) (va (add3 (mat j a 0) (mat j b s) (4 * lT t)) (mat j a 0) (mat j b s) (4 * lT t) (wv p)) (va (add3 (mat j a 0) (mat j b s) (4 * lT t)) (mat j b s) (mat j a 0) (4 * lT t) (wv q)) (dotv (zv (add3 (mat j a 0) (mat j b s) (4 * lT t)) (mat j a 0) (wv p)) (mulv (mat j b s) (wv q))) (I p q)
  have ma (p hp) := va_mem F hj ha (s := 0) (p := p) (by omega) hp B τ
  --> ma : ∀ p ∈ range 6, 0 < va (add3 (mat j a 0) (mat j b s) (4 * lT t)) (mat j a 0) (mat j b s) (4 * lT t) (wv p) ∧ va (add3 (mat j a 0) (mat j b s) (4 * lT t)) (mat j a 0) (mat j b s) (4 * lT t) (wv p) ≤ top 0 0
  have mb (p hp) := va_mem F hj hb hs (p := p) hp A τ
  --> mb : ∀ p ∈ range 6, 0 < va (add3 (mat j b s) (mat j a 0) (4 * lT t)) (mat j b s) (mat j a 0) (4 * lT t) (wv p) ∧ va (add3 (mat j b s) (mat j a 0) (4 * lT t)) (mat j b s) (mat j a 0) (4 * lT t) (wv p) ≤ top 0 0
  rw [add3_comm] at mb
  --> mb : ∀ p ∈ range 6, 0 < va (add3 (mat j a 0) (mat j b s) (4 * lT t)) (mat j b s) (mat j a 0) (4 * lT t) (wv p) ∧ va (add3 (mat j a 0) (mat j b s) (4 * lT t)) (mat j b s) (mat j a 0) (4 * lT t) (wv p) ≤ top 0 0
  have mix (p) {v : ℝ} (hv : 0 < v ∧ v ≤ top 0 0) (z c4 c : ℝ) : charge p * TV (dist (kind p)) v z c4 c ≤ mixed p v z c4 c := by
    rw [TV, mul_sub, ← mul_assoc]; /-> ⊢ charge p * (c + c4 * z / v * 0.5 + c4 * z / v * dist (kind p) / v * dist (kind p)) * ff (dist (kind p)) v - charge p * (c4 * z / v * dist (kind p) / v) ≤ mixed p v z c4 c -/ exact sub_le_sub_right (single_is F (kind_lt p) hv _) _
  obtain ⟨X, Y, go, hn, eq⟩ := entry_eq j t a b s
  --> X : ℕ → ℕ;  Y : ℕ → ℕ → ℕ;  go : ℕ;  hn : ℕ → ℕ
  --> eq : entry j t a b s = entry' X Y go hn (mat j a 0) (mat j b s) (add3 (mat j a 0) (mat j b s) (4 * lT t)) j t (tC j a) (tE j a) (tC j b) (tE j b)
  have move {c p q I α β Q : ℝ} (h : c * p * q * I ≤ c * p * q * (α * β / 2251799813685248 * Q)) : c * p * (q * I) ≤ c / 2251799813685248 * p * α * (q * β * Q) := by linarith
  rw [e, SS, mul_assoc (π ^ 3)⁻¹, eq, entry']
  refine mul_le_mul_of_nonneg_left (mul_le_mul_of_nonneg_left (add_le_add (add_le_add (add_le_add le_rfl (sum_le_sum fun p hp => mix p (ma p hp) _ _ _))
    (sum_le_sum fun p hp => mix p (mb p hp) _ _ _)) (sum_le_sum fun p hp => ?_)) (one_div_pos.2 (A.add B τ).det).le) (by positivity)
  --> p : ℕ;  hp : p ∈ range 6  ⊢ (long)
  refine (mul_sum ..).trans_le (le_of_le_of_eq (sum_le_sum fun q hq => ?_) (mul_sum ..).symm)
  --> q : ℕ;  hq : q ∈ range 6  ⊢ (long)
  refine move (quick_is F (kind_lt p) (kind_lt q) (ma p hp) (mb q hq) (va_cov A B τ _ _) (hI p q) ?_ _ _ _ _ _ _ _ _ fun h => ?_); swap
  --> h : p - q + (q - p) = 0  ⊢ (long)
  · obtain rfl : p = q := by omega
    simp only [va, zv, if_true]; generalize inv3 _ = Z, mulv (mat j a 0) _ = α, mulv (mat j b s) _ = β; m3; /-> Z α β : ℕ → ℝ  ⊢ (long) -/ ring
  --> ⊢ (if kind p = kind q then if 0 < tC j a * tC j b then 1 else 0 else 1 - if 0 < tC j a * tC j b then 1 else 0) = 0 ∧ tC j a * tC j b * charge p * charge q ≤ 0 ∨ (if kind p = kind q then if 0 < tC j a * tC j b then 1 else 0 else 1 - if 0 < tC j a * tC j b then 1 else 0) = 1 ∧ 0 ≤ tC j a * tC j b * charge p * charge q
  generalize tC j a * tC j b = c; unfold kind charge
  --> c : ℝ
  --> ⊢ (if (if p < 2 then 0 else 1) = if q < 2 then 0 else 1 then if 0 < c then 1 else 0 else 1 - if 0 < c then 1 else 0) = 0 ∧ ((c * if p < 2 then 1 else -1) * if q < 2 then 1 else -1) ≤ 0 ∨ (if (if p < 2 then 0 else 1) = if q < 2 then 0 else 1 then if 0 < c then 1 else 0 else 1 - if 0 < c then 1 else 0) = 1 ∧ 0 ≤ (c * if p < 2 then 1 else -1) * if q < 2 then 1 else -1
  by_cases x : p < 2 <;> by_cases y : q < 2 <;> by_cases z : 0 < c <;> simp only [x, y, z, if_true, if_false] <;> norm_num <;> linarith

lemma energy_is {i j a b s} (hi : i < nfun) (hj : j < nfun) (ha : a < tN i) (hb : b < tN j) (e : ℝ) {bare : ℕ} {ε : ℝ} (hε : bare = 0 ∧ ε = reg ∨ bare = 1 ∧ ε = 0) :
    ∃ I, HasInt volume (fun X => 1 * (tC i a * Ham (fun X => VV ε sep sH sC X - e) (gg (tM i a)) X * (tC j b * gg (tM j b) (BX.flip s X)))) I ∧
      (s < 4 → ∀ sg, sg * I ≤ (π ^ 3)⁻¹ * energy i j a b s sg e bare) := by
  have A : PD (mat i a 0) := (tM_pd F hi ha).fm 0
  have B : PD (mat j b s) := (tM_pd F hj hb).fm s
  obtain ⟨-, sep0, reg0, -⟩ := fact% 0 F
  --> sep0 : 0 < sep;  reg0 : 0 < reg
  refine ⟨_, ((int_hg charge (dd := fun q => if q < 2 then ε else sep) (fun q => by rcases hε with ⟨-, rfl⟩ | ⟨-, rfl⟩ <;> positivity) (wv_pos F) A B e).mul (tC i a * tC j b)).congr
    (fun X => by simp only [hh, Ham, VV_is, mat_is, fm_zero, gg_flip]; ring) rfl, fun hs sg => ?_⟩
  --> hs : s < 4;  sg : ℝ
  --> ⊢ sg * (tC i a * tC j b * (SS (add3 (mat i a 0) (mat j b s) 0) * (kin (add3 (mat i a 0) (mat j b s) 0) - e + ∑ q ∈ range 6, charge q * ff (if q < 2 then ε else sep) (va (add3 (mat i a 0) (mat j b s) 0) (mat i a 0) (mat j b s) 0 (wv q))))) ≤ …
  rw [SS, show ∀ c p S k x : ℝ, sg * (c * (p * S * (k + x))) = p * (S * (sg * c * k + sg * c * x)) by intros; ring, mul_sum]
  --> ⊢ (π ^ 3)⁻¹ * (1 / det3 (add3 (mat i a 0) (mat j b s) 0) * (sg * (tC i a * tC j b) * (… - e) + ∑ i_1 ∈ range 6, sg * (tC i a * tC j b) * (charge i_1 * ff (if i_1 < 2 then ε else sep) (va (add3 (mat i a 0) (mat j b s) 0) (mat i a 0) (mat j b s) 0 (wv i_1))))) ≤ …
  refine mul_le_mul_of_nonneg_left (mul_le_mul_of_nonneg_left (add_le_add le_rfl (sum_le_sum fun p hp => ?_)) (one_div_pos.2 (A.add B le_rfl).det).le) (by positivity)
  --> p : ℕ;  hp : p ∈ range 6  ⊢ (long)
  have k {v : ℝ} (hv : 0 < v ∧ v ≤ top 0 0) (c : ℝ) : c * (charge p * ff (if p < 2 then ε else sep) v) ≤ if p < 2 * bare then c * √(π / v) else single (kind p) (find 0 v 0 99) v (c * charge p) := by
    have := single_is F (kind_lt p) hv (c * charge p); rw [congrFun dist_kind p, mul_assoc] at this
    --> this : c * (charge p * ff (if p < 2 then reg else sep) v) ≤ single (kind p) (find 0 v 0 99) v (c * charge p)
    rcases hε with ⟨rfl, rfl⟩ | ⟨rfl, rfl⟩; /-> ⊢ c * (charge p * ff (if p < 2 then reg else sep) v) ≤ if p < 2 * 0 then c * √(π / v) else … -/ exact this
    --> ⊢ c * (charge p * ff (if p < 2 then 0 else sep) v) ≤ if p < 2 * 1 then c * √(π / v) else …
    by_cases h : p < 2 <;> simp only [mul_one, h, if_true, if_false] at this ⊢
    --> h : p < 2;  this : c * (charge p * ff reg v) ≤ single (kind p) (find 0 v 0 99) v (c * charge p)
    --> ⊢ c * (charge p * ff 0 v) ≤ c * √(π / v)
    exacts [by rw [ff_bare hv.1, charge, if_pos h, one_mul], this]
  have := k (va_mem F hi ha (s := 0) (by omega) hp B le_rfl) (sg * (tC i a * tC j b))
  refine this.trans_eq ?_
  conv_lhs => simp only [va, zero_mul, add_zero]
  rfl

lemma phi_eq {j} (hj : j < nfun) : IsS (phi j) ∧ ∀ V : E6 → ℝ, (∀ s X, V (BX.flip s X) = V X) → Ham V (phi j) = ssum (bN j) fun a X => tC j a * Ham V (gg (tM j a)) X := by
  have P (a) (ha : a < bN j) := tM_pd F hj (ha.trans_le (Nat.le_add_right ..))
  --> P : ∀ a < bN j, PD (tM j a)
  have S (a ha s) (_ : s < 4) := (gg_ft ((P a ha).fm s)).s
  --> S : ∀ a < bN j, ∀ s < 4, IsS (gg (fm s (tM j a)))
  have e : phi j = comb (bN j) (fun _ => 1) fun a => comb 4 (fun _ => tC j a) fun s => gg (fm s (tM j a)) := by ext X; /-> X : E6  ⊢ phi j X = comb (bN j) (fun x => 1) (fun a => comb 4 (fun x => tC j a) fun s => gg (fm s (tM j a))) X -/ simp only [phi, ssum, comb, one_mul, gg_flip]
  --> e : phi j = comb (bN j) (fun x => 1) fun a => comb 4 (fun x => tC j a) fun s => gg (fm s (tM j a))
  rw [e]; refine ⟨IsS.comb (fun a ha => IsS.comb (S a ha) _) _, fun V hV => ?_⟩
  --> V : E6 → ℝ;  hV : ∀ (s : ℕ) (X : E6), V (BX.flip s X) = V X
  --> ⊢ Ham V (comb (bN j) (fun x => 1) fun a => comb 4 (fun x => tC j a) fun s => gg (fm s (tM j a))) = …
  rw [Ham_comb V fun a ha => IsS.comb (S a ha) _]; ext X; refine sum_congr rfl fun a ha => ?_
  --> X : E6;  a : ℕ;  ha : a ∈ range (bN j)
  --> ⊢ (fun x => 1) a * (fun i => Ham V (comb 4 (fun x => tC j i) fun i_1 => gg (fm i_1 (tM j i)))) a X = ∑ s ∈ range 4, (fun a X => tC j a * Ham V (gg (tM j a)) X) a (BX.flip s X)
  simp only [Ham_comb V (S a (mem_range.1 ha)), one_mul]; /-> ⊢ comb 4 (fun x => tC j a) (fun i => Ham V (gg (fm i (tM j a)))) X = ∑ x ∈ range 4, tC j a * Ham V (gg (tM j a)) (BX.flip x X) -/ simp only [comb, Ham, hV, ← Lap_flip (gg_ft (P a (mem_range.1 ha))).s, gg_flip]

lemma form_is {i j} (hi : i < nfun) (hj : j < nfun) (e : ℝ) {bare : ℕ} {ε : ℝ} (hε : bare = 0 ∧ ε = reg ∨ bare = 1 ∧ ε = 0) :
    ∃ I, HasInt volume (fun X => Ham (fun X => VV ε sep sH sC X - e) (phi i) X * phi j X) (4 * (π ^ 3)⁻¹ * I) ∧ ∀ sg,
      sg * I ≤ ∑ a ∈ range (bN i), ∑ b ∈ range (bN j), ∑ s ∈ range 4, energy i j a b s sg e bare ∧ (i = j → sg * I ≤ total j sg e bare) := by
  have le {j a} (h : a < bN j) : a < tN j := h.trans_le (Nat.le_add_right ..)
  choose! I h1 h2 using fun a (ha : a < bN i) b (hb : b < bN j) s => energy_is F (s := s) hi hj (le ha) (le hb) e hε
  --> I : ℕ → ℕ → ℕ → ℝ
  --> h1 : ∀ a < bN i, ∀ b < bN j, ∀ (s : ℕ), HasInt volume (fun X => 1 * (tC i a * Ham (fun X => VV ε sep sH sC X - e) (gg (tM i a)) X * (tC j b * gg (tM j b) (BX.flip s X)))) (I a b s)
  --> h2 : ∀ a < bN i, ∀ b < bN j, ∀ s < 4, ∀ (sg : ℝ), sg * I a b s ≤ (π ^ 3)⁻¹ * energy i j a b s sg e bare
  have p : 0 < π ^ 3 := by positivity
  have k (sg a) (ha : a < bN i) (b) (hb : b < bN j) : sg * ∑ s ∈ range 4, I a b s ≤ (π ^ 3)⁻¹ * ∑ s ∈ range 4, energy i j a b s sg e bare := by
    simp only [mul_sum]; /-> ⊢ ∑ i ∈ range 4, sg * I a b i ≤ ∑ i_1 ∈ range 4, (π ^ 3)⁻¹ * energy i j a b i_1 sg e bare -/ exact sum_le_sum fun s hs => h2 a ha b hb s (mem_range.1 hs) sg
  refine ⟨π ^ 3 * ∑ a ∈ range (bN i), ∑ b ∈ range (bN j), ∑ s ∈ range 4, I a b s, (int_ssum (G := fun _ => 1) (g := fun b X => tC j b * gg (tM j b) X) (fun _ _ => rfl)
    fun a ha b hb => h1 a (mem_range.1 ha) b (mem_range.1 hb)).congr (fun X => by rw [(phi_eq F hi).2 _ (by simp [VV_flip]), one_mul, phi]) (by field_simp), fun sg => ?_⟩
  --> sg : ℝ
  --> ⊢ sg * (π ^ 3 * ∑ a ∈ range (bN i), ∑ b ∈ range (bN j), ∑ s ∈ range 4, I a b s) ≤ … ∧ (i = j → sg * (π ^ 3 * ∑ a ∈ range (bN i), ∑ b ∈ range (bN j), ∑ s ∈ range 4, I a b s) ≤ total j sg e bare)
  rw [mul_left_comm sg, ← le_inv_mul_iff₀ p, ← le_inv_mul_iff₀ p]; simp only [mul_sum (range (bN _))]
  --> ⊢ ∑ x ∈ range (bN i), ∑ i ∈ range (bN j), sg * ∑ s ∈ range 4, I x i s ≤ ∑ x ∈ range (bN i), ∑ i_1 ∈ range (bN j), (π ^ 3)⁻¹ * ∑ s ∈ range 4, energy i j x i_1 s sg e bare ∧ (i = j → ∑ x ∈ range (bN i), ∑ i ∈ range (bN j), sg * ∑ s ∈ range 4, I x i s ≤ (π ^ 3)⁻¹ * total j sg e bare)
  refine ⟨sum_le_sum fun a ha => sum_le_sum fun b hb => k sg a (mem_range.1 ha) b (mem_range.1 hb), ?_⟩
  --> ⊢ i = j → ∑ x ∈ range (bN i), ∑ i ∈ range (bN j), sg * ∑ s ∈ range 4, I x i s ≤ (π ^ 3)⁻¹ * total j sg e bare
  rintro rfl
  --> hj : i < nfun
  --> h1 : ∀ a < bN i, ∀ b < bN i, ∀ (s : ℕ), HasInt volume (fun X => 1 * (… * (tC i b * gg (tM i b) (BX.flip s X)))) (I a b s)
  --> h2 : ∀ a < bN i, ∀ b < bN i, ∀ s < 4, ∀ (sg : ℝ), sg * I a b s ≤ (π ^ 3)⁻¹ * energy i i a b s sg e bare
  --> k : ∀ (sg : ℝ), ∀ a < bN i, ∀ b < bN i, sg * ∑ s ∈ range 4, I a b s ≤ (π ^ 3)⁻¹ * ∑ s ∈ range 4, energy i i a b s sg e bare
  --> ⊢ ∑ x ∈ range (bN i), ∑ i ∈ range (bN i), sg * ∑ s ∈ range 4, I x i s ≤ (π ^ 3)⁻¹ * total i sg e bare
  refine tri_le (fun a ha b hb => congrArg _ (sum_congr rfl fun s _ => ?_)) (k sg)
  --> a : ℕ;  ha : a < bN i;  b : ℕ;  hb : b < bN i;  s : ℕ;  x✝ : s ∈ range 4  ⊢ I a b s = I b a s
  have A := tM_pd F hi (le ha); have B := tM_pd F hi (le hb)
  --> A : PD (tM i a);  B : PD (tM i b)
  refine ((h1 a ha b hb s).2.symm.trans ((((h1 b hb a ha s).flip s).add (((green (gg_ft (B.fm s)).s (gg_ft A).s.sm).sub (green (gg_ft A).s (gg_ft (B.fm s)).s.sm)).mul (tC i a * tC i b))).val
    fun X => ?_)).trans (by ring)
  --> X : E6  ⊢ (long)
  rw [BX.flip_flip]; simp only [Ham, VV_flip, ← Lap_flip (gg_ft B).s, gg_flip, mul_comm (D (gg (tM i a)) _ _)]; ring

omit F in
def GG (j : ℕ) (x : ℝ) : ℝ := ∑ t ∈ range nlev, lC j t * exp (-lT t * x)
lemma GG_is {j} (hf : j < nfun) : (Tame fun p => GG j (KK p)) ∧ (∀ x, 0 ≤ GG j x) ∧ ∀ x, 0 ≤ x → 1 ≤ GG j x * reserve x := by
  obtain ⟨n0, t0, x0, p, q⟩ := fact% 19 F
  --> n0 : 0 < nlev;  t0 : lT 0 = 0;  x0 : lX 0 = 0;  p : ∀ j < nfun, ∀ t < nlev, 0 ≤ lC j t ∧ 0 ≤ lT t
  --> q : ∀ i < nx + 1, 0 ≤ lX i
  replace p := p j hf
  --> p : ∀ t < nlev, 0 ≤ lC j t ∧ 0 ≤ lT t
  obtain ⟨-, -, -, L, H, U, -, -, -, -, lt, -⟩ := fact% 0 F
  --> L : 0 ≤ bL;  H : 0 < bH;  U : 0 < kU;  lt : low < rho
  have V : 0 < kV := by unfold kV; /-> ⊢ 0 < 2.000001 * kU -/ positivity
  have pos (x t) (ht : t ∈ range nlev) : 0 ≤ lC j t * exp (-lT t * x) := mul_nonneg (p t (mem_range.1 ht)).1 (exp_pos _).le
  refine ⟨Tame.sum fun t ht => (Tame.const _).mul (Et_tame (p t (mem_range.1 ht)).2), fun x => sum_nonneg (pos x), fun x hx => ?_⟩
  --> x : ℝ;  hx : 0 ≤ x
  have mono {y c : ℝ} (hy : 0 ≤ y) (h : y ≤ x) (k : c ≤ GG j x) : c * reserve y ≤ GG j x * reserve x := by
    refine mul_le_mul k (add_le_add (by gcongr) ?_) (by have := sub_pos.2 lt; unfold reserve; positivity) (sum_nonneg (pos x))
    --> ⊢ bH * y * (bH * y) / (bH * y + kV) ≤ bH * x * (bH * x) / (bH * x + kV)
    rw [div_le_div_iff₀ (by positivity) (by positivity)]; /-> ⊢ bH * y * (bH * y) * (bH * x + kV) ≤ bH * x * (bH * x) * (bH * y + kV) -/ linear_combination bH ^ 2 * (bH * x * y + kV * (x + y)) * h
  rcases lt_or_ge x (lX nx) with h | h
  --> h : x < lX nx
  · obtain ⟨n, hn⟩ : ∃ n, nx = n + 1 := Nat.exists_eq_succ_of_ne_zero fun k => by rw [k] at h; /-> h : x < lX 0;  k : nx = 0  ⊢ False -/ linarith
    obtain ⟨i, hi, a, b⟩ := chain lX n (x0.trans_le hx) (hn ▸ h.le)
    --> i : ℕ;  hi : i < n + 1;  a : lX i ≤ x;  b : x ≤ lX (i + 1)
    exact (((fact% 20 F) j hf).2 i (by omega)).trans (mono (q i (by omega)) a (sum_le_sum fun t ht => by obtain ⟨u, v⟩ := p t (mem_range.1 ht); simp only [neg_mul]; /-> t : ℕ;  ht : t ∈ range nlev;  u : 0 ≤ lC j t;  v : 0 ≤ lT t  ⊢ lC j t * rexp (-(lT t * lX (i + 1))) ≤ lC j t * rexp (-(lT t * x)) -/ gcongr))
  --> h : lX nx ≤ x
  · exact ((fact% 20 F) j hf).1.trans (mono (q _ (by omega)) h (le_trans (by simp [t0]) (single_le_sum (pos x) (mem_range.2 n0))))

lemma kk_is : ∃ c : ℝ, 0 < c ∧ ∀ j l s X, ∑ a ∈ range (oN 0 0 1), oC (oO 0 0 1 + l) a / oA 0 0 1 a * gg (tM j (bN j + a)) (BX.flip s X) = c * kk l X := by
  obtain ⟨s0, t0, -⟩ := scales F
  --> s0 : 0 < sH;  t0 : 0 < sC
  obtain ⟨-, -, -, -, -, -, -, b0, b1, k0, -⟩ := fact% 0 F
  --> b0 : 0 ≤ bW;  b1 : bW < 2 * kP;  k0 : 0 < kS
  have kp : 0 < kP := by linarith
  obtain ⟨-, -, -, -, o, -, -, X0, -⟩ := fact% 11 F
  --> o : one 0 0 = 1;  X0 : ∀ w < 2, ∀ a < oN 0 0 w, oX 0 0 w a = 0
  refine ⟨kP * kS * sH ^ 2 * sC ^ 2 / π ^ 3, by positivity, fun j l s X => ?_⟩
  --> j l s : ℕ;  X : E6  ⊢ … = kP * kS * sH ^ 2 * sC ^ 2 / π ^ 3 * kk l X
  simp only [comb, kk, OO, orb, eN, o, one_ne_zero, if_false, sum_mul, mul_sum]
  --> ⊢ … = ∑ i ∈ range (oN 0 0 1), kP * kS * sH ^ 2 * sC ^ 2 / π ^ 3 * (eC 0 0 1 l i * term 0 1 (eA 0 0 1 i) (eX 0 0 1 i • 1) (sH • X.ofLp 1) * (rexp (-kP * ‖X.ofLp 0‖ ^ 2) * rexp (-(kS * sC ^ 2) * ‖X.ofLp 2‖ ^ 2)))
  refine sum_congr rfl fun a ha => ?_; rw [mem_range] at ha
  --> a : ℕ;  ha : a < oN 0 0 1
  --> ⊢ … = kP * kS * sH ^ 2 * sC ^ 2 / π ^ 3 * (eC 0 0 1 l a * term 0 1 (eA 0 0 1 a) (eX 0 0 1 a • 1) (sH • X.ofLp 1) * …)
  have a0 := ((fact% 4 F) 0 (by have := (fact% 8 F).1; omega) 0 (by simp [used])).2.2.2.1 1 (by omega) a ha
  --> a0 : 0 < oA 0 0 1 a
  have sr : src j (bN j + a) = a := by unfold src; /-> ⊢ min (bN j + a - bN j) (oN 0 0 1 - 1) = a -/ omega
  have g (X) : gg (tM j (bN j + a)) X = oA 0 0 1 a * kP * kS * sH ^ 2 * sC ^ 2 / π ^ 3 *
      (exp (-oA 0 0 1 a * (sH * ‖X 1‖) ^ 2) * (exp (-kP * ‖X 0‖ ^ 2) * exp (-(kS * sC ^ 2) * ‖X 2‖ ^ 2))) := by
    simp only [gg, Q6_inv, ← exp_add, mul_pow, nsq]; m3; simp only [tM, sr, not_lt.2 (Nat.le_add_right (bN j) a), Nat.reduceEqDiff, ↓reduceIte, mul_zero, zero_mul, sub_zero, add_zero]
    congr 1; field_simp; congr 1; field_simp; ring
  rw [show gg (tM j (bN j + a)) (BX.flip s X) = gg (tM j (bN j + a)) X by simp [g, BX.flip, rot], g]
  --> ⊢ oC (oO 0 0 1 + l) a / oA 0 0 1 a * (oA 0 0 1 a * kP * kS * sH ^ 2 * sC ^ 2 / π ^ 3 * (rexp (-oA 0 0 1 a * (sH * ‖X.ofLp 1‖) ^ 2) * …)) = kP * kS * sH ^ 2 * sC ^ 2 / π ^ 3 * (eC 0 0 1 l a * term 0 1 (eA 0 0 1 a) (eX 0 0 1 a • 1) (sH • X.ofLp 1) * (rexp (-kP * ‖X.ofLp 0‖ ^ 2) * rexp (-(kS * sC ^ 2) * ‖X.ofLp 2‖ ^ 2)))
  simp only [eC, eA, eX, ha, if_true, X0 1 (by omega) a ha, term, zero_smul, sub_zero, norm_smul, norm_of_nonneg s0.le]; field_simp; /-> ⊢ oC (oO 0 0 1 + l) a = oC (oO 0 0 1 + l) a * (sH ^ 2 * ‖X.ofLp 1‖ ^ 2 * 0 + 1) -/ ring
lemma source_is (j) : ∃ y, ∀ X, ∑ a ∈ range (oN 0 0 1), ∑ s ∈ range 4, tE j (bN j + a) * gg (tM j (bN j + a)) (BX.flip s X) = comb (cN 0) y kk X := by
  obtain ⟨c, -, h⟩ := kk_is F
  --> c : ℝ
  --> h : ∀ (j l s : ℕ) (X : E6), ∑ a ∈ range (oN 0 0 1), oC (oO 0 0 1 + l) a / oA 0 0 1 a * gg (tM j (bN j + a)) (BX.flip s X) = c * kk l X
  refine ⟨fun l => 4 * c * bY j l, fun X => ?_⟩
  --> X : E6  ⊢ … = comb (cN 0) (fun l => 4 * c * bY j l) kk X
  trans ∑ s ∈ range 4, ∑ l ∈ range (cN 0), bY j l * (c * kk l X)
  --> ⊢ … = ∑ s ∈ range 4, ∑ l ∈ range (cN 0), bY j l * (c * kk l X)
  · rw [sum_comm]; refine sum_congr rfl fun s _ => ?_
    --> s : ℕ;  x✝ : s ∈ range 4
    --> ⊢ ∑ x ∈ range (oN 0 0 1), tE j (bN j + x) * gg (tM j (bN j + x)) (BX.flip s X) = …
    simp only [← h j _ s, mul_sum]; rw [sum_comm]; refine sum_congr rfl fun a ha => ?_; rw [mem_range] at ha
    --> a : ℕ;  ha : a < oN 0 0 1
    --> ⊢ tE j (bN j + a) * gg (tM j (bN j + a)) (BX.flip s X) = ∑ x ∈ range (cN 0), bY j x * (oC (oO 0 0 1 + x) a / oA 0 0 1 a * gg (tM j (bN j + a)) (BX.flip s X))
    rw [tE, if_neg (by omega), show src j (bN j + a) = a by unfold src; omega, sum_div, sum_mul]; /-> ⊢ ∑ i ∈ range (cN 0), bY j i * oC (oO 0 0 1 + i) a / oA 0 0 1 a * gg (tM j (bN j + a)) (BX.flip s X) = … -/ exact sum_congr rfl fun _ _ => by ring
  --> ⊢ ∑ s ∈ range 4, ∑ l ∈ range (cN 0), bY j l * (c * kk l X) = comb (cN 0) (fun l => 4 * c * bY j l) kk X
  · simp only [sum_const, card_range, nsmul_eq_mul, comb, mul_sum]; /-> ⊢ ∑ i ∈ range (cN 0), ↑4 * (bY j i * (c * kk i X)) = ∑ x ∈ range (cN 0), 4 * c * bY j x * kk x X -/ exact sum_congr rfl fun _ _ => by ring

lemma separates (x : ℕ → ℝ) (h : ∀ j < rank, ∑ i ∈ range rank, x i * ∫ X, kk j X * phi i X = 0) : ∑ i ∈ range rank, x i ^ 2 ≤ 0 := by
  obtain ⟨c, c0, hk⟩ := kk_is F
  --> c : ℝ;  c0 : 0 < c
  --> hk : ∀ (j l s : ℕ) (X : E6), ∑ a ∈ range (oN 0 0 1), oC (oO 0 0 1 + l) a / oA 0 0 1 a * gg (tM j (bN j + a)) (BX.flip s X) = c * kk l X
  have key (l i) (hi : i ∈ range rank) : overlap l i = c * π ^ 3 / 4 * ∫ X, kk l X * phi i X := by
    have hi := (mem_range.1 hi).trans_le (fact% 22 F).1
    --> hi : i < nfun
    have I {A B} (a : PD A) (b : PD B) : HasInt volume (fun X => gg A X * gg B X) ((π ^ 3)⁻¹ / det3 fun k => A k + B k) := ((gg_ft a).parseval (gg_ft b)).congr (fun _ => rfl)
      (((int_GG a b le_rfl 0 1 0 1).val (by simp [Et, mul_comm])).trans (by simp [SS, add3, det3, adj3, plus, div_eq_mul_inv]))
    rw [(HasInt.sum (s := range (bN i)) fun b hb => HasInt.sum (s := range 4) fun s _ => HasInt.sum (s := range (oN 0 0 1)) fun a ha =>
      ((I (tM_pd F hi (a := bN i + a) (by simpa [tN] using ha)) (tM_pd F hi ((mem_range.1 hb).trans_le (Nat.le_add_right ..)))).flip s).mul
      (tC i b * (oC (oO 0 0 1 + l) a / oA 0 0 1 a) / c)).val fun X => ?_]
    --> ⊢ overlap l i = c * π ^ 3 / 4 * ∑ i_1 ∈ range (bN i), ∑ i_2 ∈ range 4, ∑ i_3 ∈ range (oN 0 0 1), tC i i_1 * (oC (oO 0 0 1 + l) i_3 / oA 0 0 1 i_3) / c * ((π ^ 3)⁻¹ / det3 fun k => tM i (bN i + i_3) k + tM i i_1 k)
    · simp only [overlap, sum_const, card_range, nsmul_eq_mul, mul_sum]; refine sum_congr rfl fun b _ => sum_congr rfl fun a _ => ?_
      --> b : ℕ;  x✝¹ : b ∈ range (bN i);  a : ℕ;  x✝ : a ∈ range (oN 0 0 1)  ⊢ (long)
      change _ / det3 (fun k => tM i (bN i + a) k + tM i b k) = _
      --> ⊢ (tC i b * (oC (oO 0 0 1 + l) a / oA 0 0 1 a) / det3 fun k => tM i (bN i + a) k + tM i b k) = c * π ^ 3 / 4 * (↑4 * (tC i b * (oC (oO 0 0 1 + l) a / oA 0 0 1 a) / c * ((π ^ 3)⁻¹ / det3 fun k => tM i (bN i + a) k + tM i b k)))
      generalize tC i b * _ = u; field_simp; /-> u : ℝ  ⊢ (u * 4 / det3 fun k => tM i (bN i + a) k + tM i b k) = u * ↑4 / det3 fun k => tM i (bN i + a) k + tM i b k -/ ring
    --> X : E6
    --> ⊢ ∑ i_1 ∈ range (bN i), ∑ i_2 ∈ range 4, ∑ i_3 ∈ range (oN 0 0 1), tC i i_1 * (oC (oO 0 0 1 + l) i_3 / oA 0 0 1 i_3) / c * (gg (tM i (bN i + i_3)) (BX.flip i_2 X) * gg (tM i i_1) (BX.flip i_2 X)) = kk l X * phi i X
    · simp only [phi, ssum, mul_sum]; refine sum_congr rfl fun b _ => sum_congr rfl fun s _ => ?_
      --> b : ℕ;  x✝¹ : b ∈ range (bN i);  s : ℕ;  x✝ : s ∈ range 4
      --> ⊢ ∑ i_1 ∈ range (oN 0 0 1), tC i b * (oC (oO 0 0 1 + l) i_1 / oA 0 0 1 i_1) / c * (gg (tM i (bN i + i_1)) (BX.flip s X) * gg (tM i b) (BX.flip s X)) = kk l X * (tC i b * gg (tM i b) (BX.flip s X))
      rw [(eq_inv_mul_iff_mul_eq₀ c0.ne').2 (hk i l s X).symm, mul_sum, sum_mul]; /-> ⊢ … = ∑ i_1 ∈ range (oN 0 0 1), c⁻¹ * (oC (oO 0 0 1 + l) i_1 / oA 0 0 1 i_1 * gg (tM i (bN i + i_1)) (BX.flip s X)) * … -/ exact sum_congr rfl fun _ _ => by ring
  have z (l) (hl : l ∈ range rank) : ∑ i ∈ range rank, x i * overlap l i = 0 := by
    rw [sum_congr rfl fun i hi => (congrArg _ (key l i hi)).trans (mul_left_comm (x i) ..), ← mul_sum, h l (mem_range.1 hl), mul_zero]
  have p := (fact% 25 F).2 x
  have e : ∑ i ∈ range rank, ∑ j ∈ range rank, x i * (∑ l ∈ range rank, overlap l i * overlap l j) * x j = 0 := sum_eq_zero fun i _ => by
    --> i : ℕ;  x✝ : i ∈ range rank
    --> ⊢ ∑ j ∈ range rank, (x i * ∑ l ∈ range rank, overlap l i * overlap l j) * x j = 0
    simp only [mul_sum, sum_mul]; rw [sum_comm]; refine sum_eq_zero fun l hl => Eq.trans ?_ (mul_eq_zero_of_right (x i * overlap l i) (z l hl))
    --> l : ℕ;  hl : l ∈ range rank
    --> ⊢ ∑ x_1 ∈ range rank, x i * (overlap l i * overlap l x_1) * x x_1 = x i * overlap l i * ∑ i ∈ range rank, x i * overlap l i
    rw [mul_sum]; /-> ⊢ … = ∑ i_1 ∈ range rank, x i * overlap l i * (x i_1 * overlap l i_1) -/ exact sum_congr rfl fun _ _ => by ring
  simp only [mul_sub, sub_mul, sum_sub_distrib, e, mul_ite, ite_mul, mul_zero, zero_mul, sum_ite_eq, sum_ite_mem, inter_self] at p
  --> p : 0 ≤ 0 - ∑ x_1 ∈ range rank, x x_1 * tiny * x x_1
  simp only [mul_right_comm _ tiny, ← pow_two, ← sum_mul] at p
  --> p : 0 ≤ 0 - (∑ i ∈ range rank, x i ^ 2) * tiny
  exact nonpos_of_mul_nonpos_left (by linarith) (fact% 25 F).1

lemma residual_is {j} (hj : j < nfun) : ∃ y R, HasFT (fun X => Ham (fun X => VV reg sep sH sC X - low) (phi j) X + comb (cN 0) y kk X) R ∧
    ∫ p, GG j (KK p) * R p ^ 2 ≤ 4 * (π ^ 3)⁻¹ * residual j := by
  obtain ⟨y, hy⟩ := source_is F j
  --> y : ℕ → ℝ
  --> hy : ∀ (X : E6), ∑ a ∈ range (oN 0 0 1), ∑ s ∈ range 4, tE j (bN j + a) * gg (tM j (bN j + a)) (BX.flip s X) = comb (cN 0) y kk X
  let H (a s) := Hh charge (fun q => dist (kind q)) wv (tC j a) (tE j a) (mat j a s)
  have ft (a) (ha : a < tN j) (s) : HasFT _ (H a s) := hh_ft charge (W := wv) (fun q => dist_pos F (kind q)) ((tM_pd F hj ha).fm s) (tC j a) (tE j a)
  --> ft : ∀ a < tN j, ∀ (s : ℕ), HasFT (hh charge (fun q => dist (kind q)) wv (tC j a) (tE j a) (fm s (tM j a))) (H a s)
  have Kf (s p) : KK (BX.flip s p) = KK p := by obtain ⟨U, e⟩ := flip_iso s; /-> U : E6 ≃ₗᵢ[ℝ] E6;  e : ⇑U = BX.flip s -/ simp [KK, ← e]
  have hf (a) (ha : a < tN j) (s p) : H a 0 (BX.flip s p) = H a s p := by
    have := ((ft a ha 0).flip s).2 p
    --> this : FourierTransform.fourier (fun X => ↑(hh charge (fun q => dist (kind q)) wv (tC j a) (tE j a) (fm 0 (tM j a)) (BX.flip s X))) p = ↑(H a 0 (BX.flip s p))
    simp only [fm_zero, hh_flip charge (dd := fun q => dist (kind q)) (W := wv) (by simp only [dist_kind, VV_is, VV_flip, implies_true]) (tM_pd F hj ha)] at this
    --> this : FourierTransform.fourier (fun X => ↑(hh charge (fun q => dist (kind q)) wv (tC j a) (tE j a) (fm s (tM j a)) X)) p = ↑(H a 0 (BX.flip s p))
    exact_mod_cast this.symm.trans ((ft a ha s).2 p)
  refine ⟨y, ssum (tN j) fun a => H a 0, (HasFT.sum fun a ha => HasFT.sum (s := range 4) fun s _ => (ft a (mem_range.1 ha) 0).flip s).congr (fun X => ?_) fun _ => rfl, ?_⟩
  --> X : E6
  --> ⊢ ∑ i ∈ range (tN j), ∑ i_1 ∈ range 4, hh charge (fun q => dist (kind q)) wv (tC j i) (tE j i) (fm 0 (tM j i)) (BX.flip i_1 X) = …
  · rw [tN, sum_range_add, ← hy, (phi_eq F hj).2 _ (by simp [VV_flip]), ssum, dist_kind]
    congr 1 <;> refine sum_congr rfl fun a ha => sum_congr rfl fun s _ => ?_
    --> a : ℕ;  ha : a ∈ range (bN j);  s : ℕ;  x✝ : s ∈ range 4
    --> ⊢ hh charge (fun q => if q < 2 then reg else sep) wv (tC j a) (tE j a) (fm 0 (tM j a)) (BX.flip s X) = tC j a * Ham (fun X => VV reg sep sH sC X - low) (gg (tM j a)) (BX.flip s X)
    · simp only [hh, Ham, VV_is, fm_zero, tC, tE, mem_range.1 ha, if_true]; /-> ⊢ bC j a * (-Lap (gg (tM j a)) (BX.flip s X) + VV reg sep sH sC (BX.flip s X) * gg (tM j a) (BX.flip s X)) + -low * bC j a * gg (tM j a) (BX.flip s X) = bC j a * (-Lap (gg (tM j a)) (BX.flip s X) + (VV reg sep sH sC (BX.flip s X) - low) * gg (tM j a) (BX.flip s X)) -/ ring
    --> a : ℕ;  ha : a ∈ range (oN 0 0 1);  s : ℕ;  x✝ : s ∈ range 4
    --> ⊢ hh charge (fun q => if q < 2 then reg else sep) wv (tC j (bN j + a)) (tE j (bN j + a)) (fm 0 (tM j (bN j + a))) (BX.flip s X) = tE j (bN j + a) * gg (tM j (bN j + a)) (BX.flip s X)
    · simp [hh, tC, fm_zero]
  --> ⊢ ∫ (p : E6), GG j (KK p) * ssum (tN j) (fun a => H a 0) p ^ 2 ≤ 4 * (π ^ 3)⁻¹ * residual j
  have i (a ha b hb s) := ((GG_is F hj).1.dec ((ft a ha 0).dec.mul ((ft b hb 0).flip s).dec)).i
  --> i : ∀ a < tN j, ∀ b < tN j, ∀ (s : ℕ), HasInt volume (fun x => GG j (KK x) * (H a 0 x * H b 0 (BX.flip s x))) (∫ (x : E6), GG j (KK x) * (H a 0 x * H b 0 (BX.flip s x)))
  simp only [pow_two]
  --> ⊢ ∫ (p : E6), GG j (KK p) * (ssum (tN j) (fun a => H a 0) p * ssum (tN j) (fun a => H a 0) p) ≤ 4 * (π ^ 3)⁻¹ * residual j
  rw [(int_ssum (G := fun p => GG j (KK p)) (g := fun a => H a 0) (by simp [Kf]) fun a ha b hb => i a (mem_range.1 ha) b (mem_range.1 hb)).2, mul_assoc]
  --> ⊢ 4 * ∑ a ∈ range (tN j), ∑ b ∈ range (tN j), ∑ s ∈ range 4, ∫ (x : E6), GG j (KK x) * (H a 0 x * H b 0 (BX.flip s x)) ≤ 4 * ((π ^ 3)⁻¹ * residual j)
  refine mul_le_mul_of_nonneg_left (tri_le (fun a ha b hb => sum_congr rfl fun s _ => ((i b hb a ha s).flip s).val fun p => by rw [Kf, BX.flip_flip]; ring) fun a ha b hb => ?_) (by simp)
  --> a : ℕ;  ha : a < tN j;  b : ℕ;  hb : b < tN j
  --> ⊢ … ≤ (π ^ 3)⁻¹ * ∑ s ∈ range 4, ∑ t ∈ range nlev, if lC j t = 0 then 0 else lC j t * entry j t a b s
  rw [mul_sum]; refine sum_le_sum fun s hs => ?_
  --> s : ℕ;  hs : s ∈ range 4  ⊢ … ≤ (π ^ 3)⁻¹ * …
  have p (t) (ht : t ∈ range nlev) := (fact% 19 F).2.2.2.1 j hj t (mem_range.1 ht)
  --> p : ∀ t ∈ range nlev, 0 ≤ lC j t ∧ 0 ≤ lT t
  rw [(HasInt.sum fun t ht => ((Et_tame (p t ht).2).dec ((ft a ha 0).dec.mul (ft b hb s).dec)).i.mul (lC j t)).val fun p => by simp only [GG, Et, sum_mul, mul_assoc, hf b hb], mul_sum]
  --> ⊢ ∑ i ∈ range nlev, lC j i * ∫ (x : E6), Et (lT i) x * (H a 0 x * H b s x) ≤ ∑ i ∈ range nlev, (π ^ 3)⁻¹ * if lC j i = 0 then 0 else lC j i * entry j i a b s
  exact sum_le_sum fun t ht => (mul_le_mul_of_nonneg_left (entry_is F hj (p t ht).2 ha hb (mem_range.1 hs)) (p t ht).1).trans_eq (by split_ifs with h; /-> t : ℕ;  ht : t ∈ range nlev;  h : lC j t = 0  ⊢ lC j t * ((π ^ 3)⁻¹ * entry j t a b s) = (π ^ 3)⁻¹ * 0 -/ exacts [by simp [h], mul_left_comm ..])

lemma kk_dec (j) : Dec (kk j) := by
  obtain ⟨s0, t0, -⟩ := scales F
  --> s0 : 0 < sH;  t0 : 0 < sC
  obtain ⟨-, -, -, -, -, -, -, b0, b1, k0, -⟩ := fact% 0 F
  --> b0 : 0 ≤ bW;  b1 : bW < 2 * kP;  k0 : 0 < kS
  obtain ⟨L, hL⟩ := exists_equiv (fun X : E6 => (sH • X 1, X 0, X 2)) (by rw [dim6]; simp) (by simp [mul_add]) (by simp [mul_left_comm]) fun X h => by
    --> X : E6;  h : (sH • X.ofLp 1, X.ofLp 0, X.ofLp 2) = 0  ⊢ X = 0
    simp [s0.ne'] at h; /-> h : X.ofLp 1 = 0 ∧ X.ofLp 0 = 0 ∧ X.ofLp 2 = 0 -/ exact ext3 h.2.1 h.1 h.2.2
  --> L : E6 ≃L[ℝ] (fun x => ℂ) 1 × (fun x => ℂ) 0 × (fun x => ℂ) 2
  --> hL : ∀ (x : E6), L x = (sH • x.ofLp 1, x.ofLp 0, x.ofLp 2)
  have d : Dec (OO 1 0 0 1 j) := (orb_S _ _ _ (eA_pos' F (by have := (fact% 8 F).1; omega) (by simp [used]) (by omega))).dec
  exact ((d.prod ((term_S (a := kP) (by linarith) 0 1 0).dec.prod (term_S (a := kS * sC ^ 2) (by positivity) 0 1 0).dec)).equiv L).congr fun X => by simp [hL, kk, term]

lemma matrix_is (x : ℕ → ℝ) : ∑ j ∈ range rank, x j ^ 2 / eta j * (4 * (π ^ 3)⁻¹ * residual j) ≤
    ∑ i ∈ range rank, ∑ j ∈ range rank, x i * x j * ∫ X, Ham (fun X => VV reg sep sH sC X - low) (phi i) X * phi j X := by
  obtain ⟨n, p, -, ps⟩ := fact% 22 F
  --> n : rank ≤ nfun;  p : ∀ j < rank, 0 < eta j ∧ 0 ≤ off j;  ps : psd rank fun i j => mid i j
  choose! I h1 h2 using fun i (hi : i < rank) j (hj : j < rank) => form_is F (hi.trans_le n) (hj.trans_le n) low (.inl ⟨rfl, rfl⟩)
  --> I : ℕ → ℕ → ℝ
  --> h1 : ∀ i < rank, ∀ j < rank, HasInt volume (fun X => Ham (fun X => VV reg sep sH sC X - low) (phi i) X * phi j X) (4 * (π ^ 3)⁻¹ * I i j)
  --> h2 : ∀ i < rank, ∀ j < rank, ∀ (sg : ℝ), sg * I i j ≤ ∑ a ∈ range (bN i), ∑ b ∈ range (bN j), ∑ s ∈ range 4, energy i j a b s sg low 0 ∧ (i = j → sg * I i j ≤ total j sg low 0)
  have c0 : 0 < 4 * (π ^ 3)⁻¹ := by positivity
  have sym (i hi j hj) : I i j = I j i := mul_left_cancel₀ c0.ne' ((Ham_symm (phi_eq F (hi.trans_le n)).1 (phi_eq F (hj.trans_le n)).1 (h1 i hi j hj)).2.symm.trans (h1 j hj i hi).2)
  have od (i) (hi : i < rank) (j) (hj : j < i) : |I j i - mid i j| ≤ off i * off j := by
    have k (h hh) := (h2 j (hj.trans hi) i hi (sign h)).1.trans (((fact% 23 F) i hi j hj).2 h hh)
    --> k : ∀ h < 2, sign h * I j i ≤ sign h * mid i j + off i * off j
    have a := k 0 (by omega); have b := k 1 (by omega); simp only [sign, if_true, one_ne_zero, if_false] at a b
    --> a : 1 * I j i ≤ 1 * mid i j + off i * off j;  b : -1 * I j i ≤ -1 * mid i j + off i * off j
    exact abs_le.2 ⟨by linarith, by linarith⟩
  have key (i) (hi : i < rank) (j) (hj : j < rank) : x i * mid i j * x j - ((x i * off i) ^ 2 / 2 + (x j * off j) ^ 2 / 2) +
      (if i = j then x i ^ 2 / eta i * residual i + rank * (x i * off i) ^ 2 else 0) ≤ x i * x j * I i j := by
    split_ifs with h
    --> h : i = j  ⊢ … + (x i ^ 2 / eta i * residual i + ↑rank * (x i * off i) ^ 2) ≤ x i * x j * I i j
    · subst h; /-> hj : i < rank  ⊢ x i * mid i i * x i - ((x i * off i) ^ 2 / 2 + (x i * off i) ^ 2 / 2) + … ≤ x i * x i * I i i -/ linear_combination x i ^ 2 * (fact% 24 F) i hi + x i ^ 2 * (h2 i hi i hi (-1)).2 rfl + sq_nonneg (x i * off i)
    --> h : ¬i = j
    --> ⊢ x i * mid i j * x j - ((x i * off i) ^ 2 / 2 + (x j * off j) ^ 2 / 2) + 0 ≤ x i * x j * I i j
    have : |I i j - mid i j| ≤ off i * off j := by
      rcases lt_or_gt_of_ne h with h | h
      --> h : i < j
      · rw [← ((fact% 23 F) j hj i h).1, mul_comm]; /-> ⊢ |I i j - mid j i| ≤ off j * off i -/ exact od j hj i h
      --> h : j < i
      · rw [sym i hi j hj]; /-> ⊢ |I j i - mid i j| ≤ off i * off j -/ exact od i hi j h
    rw [abs_le] at this
    --> this : -(off i * off j) ≤ I i j - mid i j ∧ I i j - mid i j ≤ off i * off j
    rcases le_total 0 (x i * x j) with k | k
    --> k : 0 ≤ x i * x j
    · linarith [mul_le_mul_of_nonneg_left this.1 k, sq_nonneg (x i * off i - x j * off j)]
    --> k : x i * x j ≤ 0
    · linarith [mul_le_mul_of_nonpos_left this.2 k, sq_nonneg (x i * off i + x j * off j)]
  have s := sum_le_sum fun i hi => sum_le_sum fun j hj => key i (mem_range.1 hi) j (mem_range.1 hj)
  --> s : ∑ i ∈ range rank, ∑ i_1 ∈ range rank, (x i * mid i i_1 * x i_1 - ((x i * off i) ^ 2 / 2 + (x i_1 * off i_1) ^ 2 / 2) + if i = i_1 then x i ^ 2 / eta i * residual i + ↑rank * (x i * off i) ^ 2 else 0) ≤ ∑ i ∈ range rank, ∑ i_1 ∈ range rank, x i * x i_1 * I i i_1
  simp only [sum_add_distrib, sum_sub_distrib, sum_ite_eq, sum_ite_mem, inter_self, sum_const, card_range, nsmul_eq_mul, ← mul_sum, ← sum_div] at s
  --> s : ∑ x_1 ∈ range rank, ∑ x_2 ∈ range rank, x x_1 * mid x_1 x_2 * x x_2 - (↑rank * ((∑ i ∈ range rank, (x i * off i) ^ 2) / 2) + ↑rank * ((∑ i ∈ range rank, (x i * off i) ^ 2) / 2)) + (∑ x_1 ∈ range rank, x x_1 ^ 2 / eta x_1 * residual x_1 + ↑rank * ∑ i ∈ range rank, (x i * off i) ^ 2) ≤ …
  rw [sum_congr rfl fun i hi => sum_congr rfl fun j hj => congrArg _ (h1 i (mem_range.1 hi) j (mem_range.1 hj)).2]
  --> ⊢ … ≤ ∑ i ∈ range rank, ∑ j ∈ range rank, x i * x j * (4 * (π ^ 3)⁻¹ * I i j)
  simp only [mul_left_comm _ (4 * (π ^ 3)⁻¹), ← mul_sum]; /-> ⊢ 4 * (π ^ 3)⁻¹ * ∑ i ∈ range rank, x i ^ 2 / eta i * residual i ≤ 4 * (π ^ 3)⁻¹ * ∑ i ∈ range rank, ∑ i_1 ∈ range rank, x i * x i_1 * I i i_1 -/ exact mul_le_mul_of_nonneg_left (by linarith [ps x]) c0.le

/-- The lower bound for the softened Hamiltonian in the relative coordinates. -/
theorem lower {f : E6 → ℝ} (hf : ContDiff ℝ (⊤ : ℕ∞) f) (cf : HasCompactSupport f) : 0 ≤ QQ (fun X => VV reg sep sH sC X - low) f := by
  obtain ⟨-, sep0, reg0, L, H, U, -, -, -, -, lt, -⟩ := fact% 0 F
  --> sep0 : 0 < sep;  reg0 : 0 < reg;  L : 0 ≤ bL;  H : 0 < bH;  U : 0 < kU;  lt : low < rho
  obtain ⟨n, p, η1, ps⟩ := fact% 22 F
  --> n : rank ≤ nfun;  p : ∀ j < rank, 0 < eta j ∧ 0 ≤ off j;  η1 : ∑ j ∈ range rank, eta j ≤ 1
  --> ps : psd rank fun i j => mid i j
  have r0 := sub_pos.2 lt
  --> r0 : 0 < rho - low
  have r1 {x : ℝ} (h : 0 ≤ x) : rho - low ≤ reserve x := by rw [reserve, add_assoc, le_add_iff_nonneg_right, kV]; /-> ⊢ 0 ≤ bL * x + bH * x * (bH * x) / (bH * x + 2.000001 * kU) -/ positivity
  have r2 (p) := r0.trans_le (r1 (KK_nonneg p))
  --> r2 : ∀ (p : E6), 0 < reserve (KK p)
  have tG : Tame fun p => (reserve (KK p))⁻¹ := .bdd (by unfold reserve KK; fun_prop) (rho - low)⁻¹ fun p => by
    --> p : E6  ⊢ |(reserve (KK p))⁻¹| ≤ (rho - low)⁻¹
    rw [abs_of_pos (inv_pos.2 (r2 p))]; /-> ⊢ (reserve (KK p))⁻¹ ≤ (rho - low)⁻¹ -/ exact inv_anti₀ r0 (r1 (KK_nonneg p))
  have tV := VV_tame reg0 sep0 sH sC
  --> tV : Tame (VV reg sep sH sC)
  have sφ (j) : BX.Sym (cM 0) (phi j) := by
    refine ⟨fun s hs X => ?_, fun X => ?_⟩ <;> simp only [phi, ssum] <;> refine sum_congr rfl fun a _ => ?_
    --> s : ℕ;  hs : s < 4;  X : E6;  a : ℕ;  x✝ : a ∈ range (bN j)
    --> ⊢ ∑ x ∈ range 4, tC j a * gg (tM j a) (BX.flip x (BX.flip s X)) = ∑ x ∈ range 4, tC j a * gg (tM j a) (BX.flip x X)
    · exact flip_sum (fun X => tC j a * gg (tM j a) X) hs X
    --> X : E6;  a : ℕ;  x✝ : a ∈ range (bN j)
    --> ⊢ ∑ x ∈ range 4, tC j a * gg (tM j a) (BX.flip x (rot (cis (2 * π / ↑(cM 0))) (cis (2 * π / ↑(cM 0))) (cis (2 * π / ↑(cM 0))) X)) = ∑ x ∈ range 4, tC j a * gg (tM j a) (BX.flip x X)
    refine sum_congr rfl fun s _ => ?_
    --> s : ℕ;  x✝ : s ∈ range 4  ⊢ tC j a * gg (tM j a) (BX.flip s …) = tC j a * gg (tM j a) (BX.flip s X)
    have := nsq (cis (2 * π / cM 0)); rw [norm_cis] at this; generalize cis _ = c at this
    --> c : ℂ;  this : 1 ^ 2 = c.re ^ 2 + c.im ^ 2
    --> ⊢ tC j a * gg (tM j a) (BX.flip s (rot c c c X)) = tC j a * gg (tM j a) (BX.flip s X)
    simp only [gg_flip]; simp only [gg]; generalize inv3 _ = A; congr 4
    --> A : ℕ → ℝ  ⊢ Q6 A (rot c c c X) = Q6 A X
    trans (c.re ^ 2 + c.im ^ 2) * Q6 A X; m3; simp [rot]; ring; rw [← this]; /-> ⊢ 1 ^ 2 * Q6 A X = Q6 A X -/ ring
  refine symmetrise (tV.sub (.const _)) (by simp [VV_flip]) (by simp [VV_rot]) ((fact% 2 F) 0 (by have := (fact% 8 F).1; omega)).2.2
    (lehmann (n := rank) (tV.sub (.const _)) (fun j _ => kk_dec F j) (fun j hj => (phi_eq F (hj.trans_le n)).1) sφ tG (fun p => (inv_pos.2 (r2 p)).le)
      (fun χ r R hχ sym ker ft => reserve_bound (G := fun x => (reserve x)⁻¹) tV hχ ft L H (by unfold kV; positivity) lt tG (fun x h => (inv_mul_cancel₀ (r0.trans_le (r1 h)).ne').ge) (part1 F hχ.sm sym ker))
      (fun j hj => ?_) (fun j hj => (p j hj).1) η1 (separates F) (matrix_is F)) hf cf
  --> j : ℕ;  hj : j < rank
  --> ⊢ ∃ y R, HasFT (fun X => Ham (fun x => VV reg sep sH sC x - low) (phi j) X + comb rank y kk X) R ∧ ∫ (p : E6), (reserve (KK p))⁻¹ * R p ^ 2 ≤ 4 * (π ^ 3)⁻¹ * residual j
  obtain ⟨y, R, ft, bd⟩ := residual_is F (hj.trans_le n)
  --> y : ℕ → ℝ;  R : E6 → ℝ
  --> ft : HasFT (fun X => Ham (fun X => VV reg sep sH sC X - low) (phi j) X + comb (cN 0) y kk X) R
  --> bd : ∫ (p : E6), GG j (KK p) * R p ^ 2 ≤ 4 * (π ^ 3)⁻¹ * residual j
  obtain ⟨t, -, g⟩ := GG_is F (hj.trans_le n)
  --> t : Tame fun p => GG j (KK p);  g : ∀ (x : ℝ), 0 ≤ x → 1 ≤ GG j x * reserve x
  exact ⟨y, R, ft, le_trans ((tG.dec ft.dec.sq).i.le (t.dec ft.dec.sq).i fun p => mul_le_mul_of_nonneg_right ((inv_le_iff_one_le_mul₀ (r2 p)).2 (g _ (KK_nonneg p))) (sq_nonneg _)) bd⟩

theorem upper : ∃ f a, IsS f ∧ HasInt volume (fun X => TT f X + (VV 0 sep sH sC X - upp) * f X ^ 2) a ∧ a < 0 := by
  obtain ⟨b, neg⟩ := fact% 21 F
  --> b : best < nfun;  neg : total best 1 upp 1 < 0
  obtain ⟨I, h, k⟩ := form_is F b b upp (.inr ⟨rfl, rfl⟩)
  --> I : ℝ
  --> h : HasInt volume (fun X => Ham (fun X => VV 0 sep sH sC X - upp) (phi best) X * phi best X) (4 * (π ^ 3)⁻¹ * I)
  --> k : ∀ (sg : ℝ), sg * I ≤ ∑ a ∈ range (bN best), ∑ b ∈ range (bN best), ∑ s ∈ range 4, energy best best a b s sg upp 1 ∧ (best = best → sg * I ≤ total best sg upp 1)
  exact ⟨_, _, (phi_eq F b).1, Ham_form (phi_eq F b).1 h, mul_neg_of_pos_of_neg (by positivity) (by linarith [(k 1).2 rfl])⟩

theorem both (hm : mass = holeMass) (hd : sep = separation) : Claim low ∧ ¬Claim upp := by
  obtain ⟨m0, sep0, reg0, -, -, -, -, -, -, -, -, neg⟩ := fact% 0 F
  --> m0 : 0 < mass;  sep0 : 0 < sep;  reg0 : 0 < reg;  neg : low < 0
  obtain ⟨s, t, es, et⟩ := scales F
  --> s : 0 < sH;  t : 0 < sC;  es : sH ^ 2 = 1 / mass;  et : sC ^ 2 = (1 + 1 / mass) / 2 / 2
  obtain ⟨f, a, hf, h, k⟩ := upper F
  --> f : E6 → ℝ;  a : ℝ;  hf : IsS f
  --> h : HasInt volume (fun X => TT f X + (VV 0 sep sH sC X - upp) * f X ^ 2) a;  k : a < 0
  rw [hm] at m0 es et
  --> m0 : 0 < holeMass;  es : sH ^ 2 = 1 / holeMass;  et : sC ^ 2 = (1 + 1 / holeMass) / 2 / 2
  refine ⟨claim_of m0 s t es et neg fun f hf cf a h => (lower F hf cf).trans ?_, not_claim m0 s t es et hf (hd ▸ h) k⟩
  --> hf✝ : IsS f✝;  h✝ : HasInt volume (fun X => TT f✝ X + (VV 0 sep sH sC X - upp) * f✝ X ^ 2) a✝
  --> k : a✝ < 0;  hf : ContDiff ℝ (↑⊤) f;  cf : HasCompactSupport f
  --> h : HasInt volume (fun X => TT f X + (VV 0 separation sH sC X - low) * f X ^ 2) a
  --> ⊢ QQ (fun X => VV reg sep sH sC X - low) f ≤ a
  rw [← hd] at h; rw [← h.2]
  --> h : HasInt volume (fun X => TT f X + (VV 0 sep sH sC X - low) * f X ^ 2) a
  --> ⊢ QQ (fun X => VV reg sep sH sC X - low) f ≤ ∫ (x : E6), TT f x + (VV 0 sep sH sC x - low) * f x ^ 2
  exact integral_mono_ae (QQ_i ((VV_tame reg0 sep0 sH sC).sub (.const _)) (IsS.compact hf cf).sm).1 h.1 ((VV_le reg0 sep sH sC s).mono fun X h => by simp only []; /-> X : E6;  h : VV reg sep sH sC X ≤ VV 0 sep sH sC X  ⊢ TT f X + (VV reg sep sH sC X - low) * f X ^ 2 ≤ TT f X + (VV 0 sep sH sC X - low) * f X ^ 2 -/ gcongr)
end Numerics
end

theorem main : Facts → Claim (-1.36527756800) ∧ ¬Claim (-1.36527755518) :=
  fun F => Numerics.both F (by norm_num [Numerics.mass, holeMass]) (by norm_num [Numerics.sep, separation])
```
